# One positive pion, two negative kaons and one triton: energy: bounds proved in Lean

## Problem

I want rigorous lower and upper bounds on the ground-state energy of one positive pion, two negative kaons and one triton, in hartree. The Hamiltonian is the nonrelativistic Coulomb one for point charges, with no other interaction. All the particles move, and the Lean file below gives their masses in electron masses. Each negative kaon is a boson of spin 0.

## Result

The exact value is between -539.214709594 and -539.214193403. The bounds differ by 9.6e-7 of the size of the lower one.

## The claim in Lean 4

```lean
import Mathlib

open MeasureTheory

abbrev Space := EuclideanSpace ℝ (Fin 3)

/-- `N` quantum particles: their masses, their potential energy, and a condition on their wave function. -/
structure Particles (N : ℕ) where
  mass : Fin N → ℝ
  potential : (Fin N → Space) → ℝ
  Allowed : ((Fin N → Space) → ℝ) → Prop

def Particles.IsState {N : ℕ} (S : Particles N) (ψ : (Fin N → Space) → ℝ) : Prop :=
  ContDiff ℝ (⊤ : ℕ∞) ψ ∧ HasCompactSupport ψ ∧ S.Allowed ψ ∧ ∫ x, ψ x ^ 2 = 1

noncomputable def kinetic {N : ℕ} (mass : Fin N → ℝ) (ψ : (Fin N → Space) → ℝ)
    (x : Fin N → Space) : ℝ :=
  ∑ i, ∑ k, fderiv ℝ ψ x (Pi.single i (EuclideanSpace.single k 1)) ^ 2 / (2 * mass i)

noncomputable def Particles.energy {N : ℕ} (S : Particles N) (ψ : (Fin N → Space) → ℝ) : ℝ :=
  ∫ x, (kinetic S.mass ψ x + S.potential x * ψ x ^ 2)

noncomputable def Particles.groundEnergy {N : ℕ} (S : Particles N) : ℝ :=
  sInf (S.energy '' {ψ | S.IsState ψ})

/-- The Pauli principle for electrons, of which the first `up` have spin up and the rest spin down. -/
def Pauli {N : ℕ} (up : ℕ) (ψ : (Fin N → Space) → ℝ) : Prop :=
  ∀ i j : Fin N, i ≠ j → (i.val < up ↔ j.val < up) → ∀ x, ψ (x ∘ Equiv.swap i j) = -ψ x

/-- The Coulomb energy of electrons at `x`, among nuclei given as (charge, position). -/
noncomputable def coulomb {N : ℕ} (nuclei : List (ℝ × Space)) (x : Fin N → Space) : ℝ :=
  ∑ i, ((∑ j ∈ Finset.Iio i, 1 / ‖x i - x j‖) - (nuclei.map fun n => n.1 / ‖x i - n.2‖).sum)

/-- The Coulomb repulsion of the nuclei, with each pair counted once. -/
noncomputable def nuclearRepulsion : List (ℝ × Space) → ℝ
  | [] => 0
  | n :: rest => (rest.map fun m => n.1 * m.1 / ‖n.2 - m.2‖).sum + nuclearRepulsion rest

/-- `N` electrons, `up` of them with spin up, among fixed nuclei. -/
noncomputable def molecule (N up : ℕ) (nuclei : List (ℝ × Space)) : Particles N where
  mass _ := 1
  potential x := coulomb nuclei x + nuclearRepulsion nuclei
  Allowed := Pauli up

/-- The same particles, with a further condition on their wave function. -/
def Particles.restrict {N : ℕ} (S : Particles N) (P : ((Fin N → Space) → ℝ) → Prop) : Particles N :=
  { S with Allowed := fun ψ => S.Allowed ψ ∧ P ψ }

/-- The same particles, with `V` added to their potential energy. -/
def Particles.perturb {N : ℕ} (S : Particles N) (V : (Fin N → Space) → ℝ) : Particles N :=
  { S with potential := fun x => S.potential x + V x }

/-- The energy levels, by the min-max principle. They are counted from 0, with multiplicity. -/
noncomputable def Particles.level {N : ℕ} (S : Particles N) (k : ℕ) : ℝ :=
  sInf {E | ∃ ψ : Fin (k + 1) → (Fin N → Space) → ℝ, ∀ c : Fin (k + 1) → ℝ, ∑ a, c a ^ 2 = 1 →
    S.IsState (∑ a, c a • ψ a) ∧ S.energy (∑ a, c a • ψ a) ≤ E}

noncomputable def mean {N : ℕ} (f ψ : (Fin N → Space) → ℝ) : ℝ :=
  ∫ x, f x * ψ x ^ 2

/-- The value of `A` in the ground state, or its least value if there are several: the lower limit of
`A ψ` as the energy of `ψ` tends to the lowest. -/
noncomputable def Particles.groundValue {N : ℕ} (S : Particles N) (A : ((Fin N → Space) → ℝ) → ℝ) : ℝ :=
  sSup {a | ∃ ε > 0, ∀ ψ, S.IsState ψ → S.energy ψ ≤ S.groundEnergy + ε → a ≤ A ψ}

/-- Moving point charges, among any fixed nuclei. Particles with the same label are identical and have
the same spin projection. They are bosons if that label is in `bosons`, and otherwise fermions. -/
noncomputable def moving (N : ℕ) (mass charge : Fin N → ℝ) (label : Fin N → ℕ) (bosons : List ℕ)
    (fixed : List (ℝ × Space)) : Particles N where
  mass := mass
  potential x := (∑ i, ((∑ j ∈ Finset.Iio i, charge i * charge j / ‖x i - x j‖) +
    (fixed.map fun n => charge i * n.1 / ‖x i - n.2‖).sum)) + nuclearRepulsion fixed
  Allowed ψ := ∀ i j, i ≠ j → label i = label j →
    ∀ x, ψ (x ∘ Equiv.swap i j) = if label i ∈ bosons then ψ x else -ψ x

noncomputable def particles : Particles 4 :=
  moving 4
    (mass := ![273.132, 966.1, 966.1, 5496.92154])
    (charge := ![1, -1, -1, 1])
    (label := ![0, 1, 1, 2])
    (bosons := [1]) (fixed := [])

noncomputable def quantity : ℝ :=
  particles.groundEnergy

def Claim (bound : ℝ) : Prop :=
  bound ≤ quantity
```

## Numerical facts

These assertions were checked in ball arithmetic. The proof assumes them, as the proposition `Facts` about exact real numbers, with their definitions in the namespace `Numerics`. A body of `...` stands for an array in the certificate.

```python
bits = 64
def size(k: Nat) -> Nat: ...
def par(k: Nat) -> Real: ...
mp = 273.132 / 966.1
tp = 1 / (2 * mp)
mu = 5496.92154 / (5496.92154 + 966.1)
p32 = pi * sqrt(pi)
rho = par(0)

# ---- Radial certificates
nr = size(0)
nc = size(1)
def rg(i: Nat) -> Real: ...
def rp(c: Nat, k: Nat) -> Real: ...  # t Z X a gamma w e p q b
def ral(c: Nat, k: Nat) -> Real: ...
def rL(c: Nat, k: Nat) -> Real: ...
def rG(c: Nat, k: Nat, i: Nat) -> Real: ...
@table(nr)
def rh(i: Nat) -> Real:
    return rg(i + 1) - rg(i)
def cond(i: Nat) -> Real:
    return 2 / (rh(i) + (0 if i == 0 else rh(i - 1)))
def stiff(i: Nat, j: Nat) -> Real:
    return (cond(i) + (cond(i + 1) if i + 1 < nr else 0) if i == j else 0) - (2 * cond(i) if i == j + 1 else 0)
def NN(c: Nat, r: Real) -> Real:
    return rp(c, 1) + rp(c, 2) / (r + rp(c, 3)) + rp(c, 4) / (r + rp(c, 5))
def UU(c: Nat, i: Nat, r: Real) -> Real:
    return 25000 * NN(c, 0) ** 2 if i == 0 else NN(c, r) / r
def rmat(c: Nat, S: Real, i: Nat, j: Nat) -> Real:
    return (rp(c, 0) - 0.00024) * stiff(i, j) + ((S - 0.525 * UU(c, i, rg(i)) - 0.475 * UU(c, i, rg(i + 1))) * rh(i) if i == j else 0)
def Smin(c: Nat, i: Nat) -> Real:
    return 11 * UU(c, i, rg(i)) - 10 * UU(c, i, rg(i + 1)) - 0.0002 / rh(i) ** 2 if i < nr else NN(c, rg(i)) / rg(i)
def oddA(c: Nat, r: Real) -> Real:
    return (rp(c, 0) - 0.00004) * (rp(c, 8) / (r + rp(c, 9)) ** 2 + (rp(c, 7) + rp(c, 8) / (r + rp(c, 9))) ** 2) - rp(c, 6)
def oddB(c: Nat, i: Nat) -> Real:
    return 4 * (rp(c, 0) - 0.00004) * (rp(c, 7) + (rp(c, 8) / (rg(i + 1) + rp(c, 9)) if i < nr else 0)) - NN(c, rg(i))
def vol(a: Real) -> Real:
    return p32 * (1 / a * sqrt(1 / a))
@table(nc, 2)
def gerr(c: Nat, k: Nat) -> Real:
    return vol(2 * ral(c, k)) - 2 * (4 * pi * sum(rG(c, k, i) * ((exp(-ral(c, k) * rg(i) ** 2) - exp(-ral(c, k) * rg(i + 1) ** 2)) / (2 * ral(c, k))) for i in range(nr))) + 4 * pi * sum(rG(c, k, i) ** 2 * rh(i) for i in range(nr))
assert rg(0) == 0 and rg(nr) == 4000 and all(0 < rh(i) for i in range(nr))
assert all(all(0 <= rp(c, k) for k in range(10)) and 0.001 < rp(c, 0) and 0 < rp(c, 3) and 0 < rp(c, 5) and 0 < rp(c, 9)
    and all(0 < ral(c, k) and 0 <= rL(c, k) and rG(c, k, 0) == 0 for k in range(2))
    and all(Smin(c, i) <= rp(c, 6) and oddA(c, rg(i)) * rg(i) <= oddB(c, i) and (oddA(c, rg(i)) * rg(i + 1) - oddB(c, i) if i < nr else oddA(c, rg(i))) <= 0 for i in range(nr + 1))
    and psd(nr, lambda i, j: rmat(c, rp(c, 6), i, j) + sum(4 * pi * rL(c, k) * (rG(c, k, i) * rh(i)) * (rG(c, k, j) * rh(j)) for k in range(2))) for c in range(nc))

# ---- Gaussian envelopes of the Coulomb potential
ne = size(2)
nE = size(3)
def eg(i: Nat) -> Real: ...
def ep(e: Nat, k: Nat) -> Real: ...  # h Delta gamma w eps beta sign
def fa(e: Nat, k: Nat) -> Real: ...
def fc(e: Nat, k: Nat) -> Real: ...
def Fa(e: Nat, k: Nat) -> Real: ...
def Fc(e: Nat, k: Nat) -> Real: ...
def ecl(e: Nat) -> Nat: ...
def jlo(e: Nat, i: Nat) -> Nat: ...
def jn(e: Nat, i: Nat) -> Nat: ...
def glo(c: Real, a: Real, i: Nat) -> Real:
    return c * (exp(-a * eg(i) ** 2) if c < 0 else exp(-a * eg(i + 1) ** 2) if i < ne else 0)
@table(nE, ne + 1)
def flo(e: Nat, i: Nat) -> Real:
    return sum(glo(fc(e, k), fa(e, k), i) for k in range(7))
@table(nE, ne + 1)
def fhi(e: Nat, i: Nat) -> Real:
    return -sum(glo(-fc(e, k), fa(e, k), i) for k in range(7))
@table(nE, ne + 1)
def Flo(e: Nat, i: Nat) -> Real:
    return sum(glo(Fc(e, k), Fa(e, k), i) for k in range(48)) + 0.00001
@table(nE, ne + 1)
def Glo(e: Nat, i: Nat) -> Real:
    return glo(ep(e, 4), 2 * ep(e, 5), i)
@table(ne + 1)
def ulo(j: Nat) -> Real:
    return 1 / eg(j + 1) if j < ne else 0
@table(nE, ne + 1)
def Wlo(e: Nat, j: Nat) -> Real:
    return ep(e, 1) + (ep(e, 2) / (eg(j + 1) * (eg(j + 1) + ep(e, 3))) if j < ne else 0)
def ecell(e: Nat, i: Nat, j: Nat) -> Real:
    a = ep(e, 6) * ulo(j)
    b = ep(e, 6) / eg(j)
    s = max(a, b)
    return s - Glo(e, i) * ulo(j) ** 2 + max(s - flo(e, i), fhi(e, i) - min(a, b)) ** 2 / Wlo(e, j) - Flo(e, i)
def ezero(e: Nat, i: Nat) -> Real:
    return eg(1) - Glo(e, i) + (1 + max(-flo(e, i), fhi(e, i)) * eg(1)) ** 2 / Wlo(e, 0) + abs(Flo(e, i)) * eg(1) ** 2
assert eg(0) == 0 and 0 < ne and all(0 < eg(i + 1) for i in range(ne))
assert all(all(0 <= ep(e, k) for k in range(6)) and 0 < ep(e, 1) and abs(ep(e, 6)) <= 1 and all(0 < fa(e, k) for k in range(7)) and all(0 < Fa(e, k) for k in range(48))
    and all(jlo(ecl(e), i) + jn(ecl(e), i) <= ne and (jlo(ecl(e), i) == 0 or eg(jlo(ecl(e), i)) + ep(e, 0) <= eg(i))
        and (jlo(ecl(e), i) + jn(ecl(e), i) == ne or i < ne and eg(i + 1) + ep(e, 0) <= eg(jlo(ecl(e), i) + jn(ecl(e), i) + 1))
        and all((ezero(e, i) if jlo(ecl(e), i) + k == 0 else ecell(e, i, jlo(ecl(e), i) + k)) <= 0 for k in range(jn(ecl(e), i) + 1)) for i in range(ne + 1)) for e in range(nE))

# ---- The pion among fixed charges
nv = size(4)
def RN(k: Nat) -> Real: ...
def vi(v: Nat, k: Nat) -> Nat: ...  # three envelopes, two radial certificates, node, basis size
def vr(v: Nat, k: Nat) -> Real: ...  # r theta b lambda radius
def vB(k: Nat, i: Nat, v: Nat) -> Real: ...
def vC(k: Nat, i: Nat, v: Nat) -> Real: ...
def vM(k: Nat, i: Nat, v: Nat) -> Real: ...
def pre(a: Real, x: Real, y: Real, b: Real, u: Real, w: Real) -> Real:
    return exp(-(a * b / (a + b)) * ((x - u) ** 2 + (y - w) ** 2))
def mid(a: Real, x: Real, b: Real, u: Real) -> Real:
    return (a * x + b * u) / (a + b)
def ov(a: Real, x: Real, y: Real, b: Real, u: Real, w: Real) -> Real:
    r = 1 / (a + b)
    d = x - u
    e = y - w
    return exp(-(a * b * r) * (d * d + e * e)) * (r * sqrt(r))
# The mean of (K g) / g, for g of exponent a at (x, y), under a Gaussian of mean (u, w) and variance s.
def EQ(t: Real, ka: Real, a: Real, x: Real, y: Real, u: Real, w: Real, s: Real) -> Real:
    c = x * x + y * y
    d = u - x
    e = w - y
    m = d * x + e * y
    return a * (6 * t + 4 * (ka * (c + m + a * (m * m + s * c)) - a * (t + ka * c) * (d * d + e * e + 3 * s)))
def DQ(t: Real, ka: Real, a: Real, x: Real, y: Real, u: Real, w: Real) -> Real:
    return 4 * a * (ka * x * (1 + 2 * a * ((u - x) * x + (w - y) * y)) - 2 * a * (t + ka * (x * x + y * y)) * (u - x))
def CQ(t: Real, ka: Real, a: Real, x: Real, y: Real, b: Real, X: Real, Y: Real, u: Real, w: Real, s: Real) -> Real:
    c = x * x + y * y
    C = X * X + Y * Y
    return s * (DQ(t, ka, a, x, y, u, w) * DQ(t, ka, b, X, Y, u, w) + DQ(t, ka, a, y, x, w, u) * DQ(t, ka, b, Y, X, w, u)) + 32 * (s * a * b) ** 2 * (3 * t * t + 2 * t * ka * (c + C) + ka * ka * (c * C + (x * X + y * Y) ** 2))
@table(nv, 3)
def cx(v: Nat, r: Nat) -> Real:
    return vr(v, 0) * cos(vr(v, 1)) if r == 0 else RN(vi(v, 5)) if r == 1 else 0
@table(nv, 3)
def cy(v: Nat, r: Nat) -> Real:
    return vr(v, 0) * sin(vr(v, 1)) if r == 0 else 0
def ba(v: Nat, i: Nat) -> Real:
    return vB(0, i - 4, v) if 3 < i else 1 / 64 if i == 0 else ral(vi(v, 4), 0) if i == 3 else ral(vi(v, 3), i - 1)
def bx(v: Nat, i: Nat) -> Real:
    return vB(1, i - 4, v) if 3 < i else cx(v, 2 if i == 0 else i // 3)
def bw(v: Nat, i: Nat) -> Real:
    return vB(2, i - 4, v) if 3 < i else cy(v, 2 if i == 0 else i // 3)
@table(nv)
def vt(v: Nat) -> Real:
    return tp - 0.91 * vr(v, 4)
def vrad(v: Nat) -> Real:
    return max(ep(vi(v, 0), 0), vr(v, 4))
@table(nv)
def kap(v: Nat) -> Real:
    return 1 / (2 * (min(vr(v, 0) + vrad(v), RN(vi(v, 5))) ** 2 + RN(vi(v, 5)) ** 2))
def ebase(c: Nat) -> Real:
    return rp(c, 6) + 22 * sum(rL(c, k) * gerr(c, k) for k in range(2))
def tbase(c: Nat, h: Real) -> Real:
    return rp(c, 0) + 1.1 * h ** 2 * sum(rL(c, k) * vol(2 * ral(c, k)) for k in range(2))
def Del(v: Nat) -> Real: ...
def Delmax(v: Nat) -> Real:
    return -vr(v, 2) - ebase(vi(v, 3)) - ebase(vi(v, 4)) - sum(ep(vi(v, r), 1) for r in range(3))
def La(v: Nat, q: Nat) -> Real:
    return 0 if q == 0 else 22 * rL(vi(v, 4), 0) if q == 3 else 22 * rL(vi(v, 3), q - 1)
# Positivity of the quadratic forms with these coefficients.
def pd2(a: Real, b: Real, c: Real) -> Real:
    return min(a, c - b * b / (4 * a))
def pd3(a: Real, b: Real, c: Real, d: Real, e: Real, f: Real) -> Real:
    return min(a, pd2(d - b * b / (4 * a), e - b * c / (2 * a), f - c * c / (4 * a)))
def pd4(a: Real, b: Real, c: Real, d: Real, e: Real, f: Real, g: Real, h: Real, i: Real, j: Real) -> Real:
    return min(a, pd3(e - b * b / (4 * a), f - b * c / (2 * a), g - b * d / (2 * a), h - c * c / (4 * a), i - c * d / (2 * a), j - d * d / (4 * a)))
def ta(v: Nat, t: Nat) -> Real:
    return fa(vi(v, t // 7), t % 7)
def tc(v: Nat, t: Nat) -> Real:
    return fc(vi(v, t // 7), t % 7)
def pS(v: Nat, i: Nat, j: Nat) -> Real:
    return pre(ba(v, i), bx(v, i), bw(v, i), ba(v, j), bx(v, j), bw(v, j))
def pX(v: Nat, i: Nat, j: Nat) -> Real:
    return mid(ba(v, i), bx(v, i), ba(v, j), bx(v, j))
def pY(v: Nat, i: Nat, j: Nat) -> Real:
    return mid(ba(v, i), bw(v, i), ba(v, j), bw(v, j))
def vQ(v: Nat, i: Nat, p: Real, x: Real, y: Real) -> Real:
    return EQ(vt(v), kap(v), ba(v, i), bx(v, i), bw(v, i), x, y, 1 / (2 * p)) - vr(v, 2)
def gsden(d: Real, s: Real) -> Real:
    return exp(d / s) * (s * sqrt(s))
def dsq2(d: Real, e: Real) -> Real:
    return d * d + e * e
def ivol(a: Real) -> Real:
    return 1 / a * sqrt(1 / a)
def qsum(v: Nat, i: Nat, j: Nat, x: Real, y: Real, s: Real) -> Real:
    return EQ(vt(v), kap(v), ba(v, i), bx(v, i), bw(v, i), x, y, s) + EQ(vt(v), kap(v), ba(v, j), bx(v, j), bw(v, j), x, y, s) - vr(v, 2) - vr(v, 2)
def quadr(a: Real, b: Real, c: Real, t: Real) -> Real:
    return a + t * (b + t * c)
def ent(v: Nat, i: Nat, j: Nat, p: Real, x: Real, y: Real, q: Real, r: Real, F: Real, fq: Real, ff: Real) -> Real:
    return vol(p) * ((q + r) / 2 - 0.00003 - F - (q * r + CQ(vt(v), kap(v), ba(v, i), bx(v, i), bw(v, i), ba(v, j), bx(v, j), bw(v, j), x, y, 1 / (2 * p)) - fq + ff) / Del(v))
def mS(v: Nat, i: Nat, j: Nat) -> Real:
    return pS(v, i, j) * vol(ba(v, i) + ba(v, j))
def mA(v: Nat, i: Nat, j: Nat) -> Real:
    p = ba(v, i) + ba(v, j)
    x = pX(v, i, j)
    y = pY(v, i, j)
    return pS(v, i, j) * (vol(p) * vQ(v, j, p, x, y) - p32 * sum(0 if tc(v, t) == 0 else tc(v, t) * ov(p, x, y, ta(v, t), cx(v, t // 7), cy(v, t // 7)) for t in range(21)))
def kin(a: Real, x: Real, y: Real, b: Real, u: Real, w: Real) -> Real:
    k = a * b / (a + b)
    return p32 * ov(a, x, y, b, u, w) * (k * (6 - 4 * k * ((x - u) ** 2 + (y - w) ** 2)))
def vert(v: Nat) -> Real:
    n = vi(v, 6)
    @table(21, 21)
    def sc(s: Nat, t: Nat) -> Real:
        return (1 if t == s else 2) * (tc(v, s) * tc(v, t) * pre(ta(v, s), cx(v, s // 7), cy(v, s // 7), ta(v, t), cx(v, t // 7), cy(v, t // 7)))
    @table(21, 21)
    def sa(s: Nat, t: Nat) -> Real:
        return ta(v, s) + ta(v, t)
    @table(21, 21)
    def sx(s: Nat, t: Nat) -> Real:
        return mid(ta(v, s), cx(v, s // 7), ta(v, t), cx(v, t // 7))
    @table(21, 21)
    def sy(s: Nat, t: Nat) -> Real:
        return mid(ta(v, s), cy(v, s // 7), ta(v, t), cy(v, t // 7))
    @table(21, 21)
    def sk(s: Nat, t: Nat) -> Real:
        return sc(s, t) * ivol(sa(s, t))
    @table(21, 21)
    def si(s: Nat, t: Nat) -> Real:
        return 1 / sa(s, t)
    @table(3, 48)
    def Fk(r: Nat, k: Nat) -> Real:
        return Fc(vi(v, r), k) * ivol(Fa(vi(v, r), k))
    @table(3, 48)
    def Fi(r: Nat, k: Nat) -> Real:
        return 1 / Fa(vi(v, r), k)
    @table(21)
    def tk(t: Nat) -> Real:
        return tc(v, t) * ivol(ta(v, t))
    @table(21)
    def ti(t: Nat) -> Real:
        return 1 / ta(v, t)
    def en(i: Nat, j: Nat, p: Real, x: Real, y: Real) -> Real:
        ip = 1 / p
        qi = vQ(v, i, p, x, y)
        qj = vQ(v, j, p, x, y)
        @table(3)
        def dd(r: Nat) -> Real:
            return dsq2(x - cx(v, r), y - cy(v, r))
        @table(3)
        def q0(r: Nat) -> Real:
            return qsum(v, i, j, cx(v, r), cy(v, r), 0)
        @table(3)
        def q1(r: Nat) -> Real:
            return (qi + qj - qsum(v, i, j, 2 * cx(v, r) - x, 2 * cy(v, r) - y, -ip / 2)) / 2
        @table(3)
        def q2(r: Nat) -> Real:
            return qi + qj - q0(r) - q1(r)
        sF = sum(0 if Fk(r, k) == 0 else Fk(r, k) / gsden(dd(r), ip + Fi(r, k)) for r in range(3) for k in range(48))
        sQ = sum(0 if tk(t) == 0 else tk(t) * (quadr(q0(t // 7), q1(t // 7), q2(t // 7), p / (p + ta(v, t))) / gsden(dd(t // 7), ip + ti(t))) for t in range(21))
        sf = sum(0 if sk(s, t) == 0 else sk(s, t) / gsden(dd(s // 7) if t // 7 == s // 7 else dsq2(x - sx(s, t), y - sy(s, t)), ip + si(s, t)) for s in range(21) for t in range(s + 1))
        return pS(v, i, j) * ent(v, i, j, p, x, y, qi, qj, sF, sQ, sf)
    @table(3, n)
    def hc(r: Nat, i: Nat) -> Real:
        return pre(ba(v, i), bx(v, i), bw(v, i), ep(vi(v, r), 5), cx(v, r), cy(v, r))
    @table(3, n)
    def ha(r: Nat, i: Nat) -> Real:
        return ba(v, i) + ep(vi(v, r), 5)
    @table(3, n)
    def hx(r: Nat, i: Nat) -> Real:
        return mid(ba(v, i), bx(v, i), ep(vi(v, r), 5), cx(v, r))
    @table(3, n)
    def hy(r: Nat, i: Nat) -> Real:
        return mid(ba(v, i), bw(v, i), ep(vi(v, r), 5), cy(v, r))
    @table(n, n)
    def T(i: Nat, j: Nat) -> Real:
        return 0 if i < j else (1 if j == i else 2) * (en(i, j, ba(v, i) + ba(v, j), pX(v, i, j), pY(v, i, j)) - sum(4 * ep(vi(v, r), 4) * (hc(r, i) * hc(r, j) * kin(ha(r, i), hx(r, i), hy(r, i), ha(r, j), hx(r, j), hy(r, j))) for r in range(3)))
    @table(n, 4)
    def TC(i: Nat, k: Nat) -> Real:
        return sum(T(i, j) * vC(k, j, v) for j in range(n))
    @table(4, n)
    def A(q: Nat, j: Nat) -> Real:
        return mA(v, q, j)
    @table(4, n)
    def S(q: Nat, j: Nat) -> Real:
        return mS(v, q, j)
    @table(4, 4)
    def D(q: Nat, k: Nat) -> Real:
        return real(1 if q == k else 0) - sum(S(q, j) * vC(k, j, v) for j in range(n))
    @table(4, 4)
    def U(q: Nat, k: Nat) -> Real:
        return 2 / Del(v) * sum(A(q, j) * vC(k, j, v) for j in range(n)) - 1 / Del(v) * sum(S(q, j) * vM(k, j, v) for j in range(4)) + 2 * D(q, k)
    def M(k: Nat, l: Nat) -> Real:
        return sum(vC(k, i, v) * TC(i, l) for i in range(n)) + sum(vM(k, q, v) * U(q, l) for q in range(4)) - sum(D(q, k) * (La(v, q) * D(q, l)) for q in range(4))
    return pd4(M(0, 0) + vr(v, 3) / vol(1 / 32), M(0, 1) + M(1, 0), M(0, 2) + M(2, 0), M(0, 3) + M(3, 0), M(1, 1), M(1, 2) + M(2, 1), M(1, 3) + M(3, 1), M(2, 2), M(2, 3) + M(3, 2), M(3, 3))
assert all(all(vi(v, r) < nE for r in range(3)) and all(vi(v, r + 3) < nc and ep(vi(v, r), 2) == rp(vi(v, r + 3), 4) and ep(vi(v, r), 3) == rp(vi(v, r + 3), 5) for r in range(2))
    and rp(vi(v, 3), 2) == rp(vi(v, 3), 3) and rp(vi(v, 4), 1) == 1 and rL(vi(v, 4), 1) == 0 and ep(vi(v, 2), 3) == 0 and ep(vi(v, 0), 6) == 1 and ep(vi(v, 1), 6) == 1 and ep(vi(v, 2), 6) == -1
    and tbase(vi(v, 3), ep(vi(v, 0), 0)) + tbase(vi(v, 4), 0) + 4 * ep(vi(v, 2), 2) <= vt(v)
    and 4 <= vi(v, 6) and all(0 < ba(v, i) for i in range(vi(v, 6))) and 0 < min(Del(v), Delmax(v) - Del(v)) and 0 < vert(v) for v in range(nv))

# ---- Cells in (r1, r2, angle)
nR = size(5)
def rk(q: Nat) -> Nat: ...
def rlo(q: Nat) -> Real: ...
def rhi(q: Nat) -> Real: ...
def vid(q: Nat, l: Nat) -> Nat: ...
def ring(s: Nat, i: Nat, j: Nat) -> Nat: ...
def nd(j: Nat) -> Nat: ...
def wt(j: Nat) -> Real: ...
assert all(vid(q, l) < nv and vi(vid(q, l), 5) == rk(q) and 0 <= vr(vid(q, l), 0) and vr(vid(q, l), 2) <= 0 and 0 <= vr(vid(q, l), 3) and rhi(q) <= rp(vi(vid(q, l), 3), 3)
    and max(rhi(q) - vr(vid(q, l), 0), vr(vid(q, l), 0) - rlo(q)) ** 2 + rhi(q) * vr(vid(q, l), 0) * max((l + 1) * pi / 96 - vr(vid(q, l), 1), vr(vid(q, l), 1) - l * pi / 96) ** 2 <= vrad(vid(q, l)) ** 2 and vr(vid(q, l), 0) <= rhi(q) and 0 <= vr(vid(q, l), 4) for q in range(nR) for l in range(96))
assert all(nR <= ring(0, i, j) or 0 <= wt(j) and wt(j) <= 1 and wt(j) * (rg(j + 1) / RN(nd(j))) + (1 - wt(j)) * (rg(j + 1) / RN(nd(j) + 1)) <= 1
    and all(ring(s, i, j) < nR and rk(ring(s, i, j)) == nd(j) + s and 0 < RN(nd(j) + s) and rlo(ring(s, i, j)) <= RN(nd(j) + s) / rg(j + 1) * rg(i)
        and (RN(nd(j) + s) <= rhi(ring(s, i, j)) or RN(nd(j) + s) / rg(j) * rg(i + 1) <= rhi(ring(s, i, j))) for s in range(2)) for j in range(nr) for i in range(j + 1))
@table(97)
def cs(l: Nat) -> Real:
    return cos(l * pi / 96)
@table(96)
def wl(l: Nat) -> Real:
    return (cs(l) - cs(l + 1)) / 2
@table(2, nr)
def sb(s: Nat, j: Nat) -> Real:
    return (wt(j) if s == 0 else 1 - wt(j)) * (RN(nd(j) + s) / rg(j)) if 0 < j else 0
@table(2, nr, 2)
def lg(s: Nat, j: Nat, e: Nat) -> Real:
    return log(rg(j + e) / RN(nd(j) + s)) if 0 < j else 0
@table(2, nr)
def lm(s: Nat, j: Nat) -> Real:
    return 1.5 * max(lg(s, j, 1), -lg(s, j, 0)) ** 2
@table(nr)
def lq(j: Nat) -> Real:
    return 1.5 * log(RN(nd(j) + 1) / RN(nd(j))) ** 2 - 2 + 2 * sqrt((2 * RN(nd(j)) * RN(nd(j) + 1) / (RN(nd(j)) ** 2 + RN(nd(j) + 1) ** 2)) ** 3)
def pen(c: Nat, j: Nat, a: Real, b: Real) -> Real:
    return 0 if a == 0 and b == 0 else (a + b) * c + a * lm(0, j) + b * lm(1, j) + (2 * real(c) + 0.5) * sqrt(1.5 * max(a * lg(0, j, 1) + b * lg(1, j, 1), -(a * lg(0, j, 0) + b * lg(1, j, 0))) ** 2 + a * b * lq(j))
def pio(c: Nat, j: Nat, v: Nat, w: Nat) -> Real:
    return sb(0, j) * vr(v, 2) + sb(1, j) * vr(w, 2) - pen(c, j, sb(0, j) * vr(v, 3), sb(1, j) * vr(w, 3))
CC = -2 * rp(0, 6) - rho
crude = -0.75 * mp
def hyp(i: Nat, j: Nat) -> Real:
    return sqrt(rg(i) ** 2 + rg(j) ** 2)
def wC(i: Nat, j: Nat) -> Real:
    return rg(i + 1) * rg(j) / hyp(i + 1, j) ** 2 if i < j else 0.5
def wA(i: Nat, j: Nat) -> Real:
    return mu * (rg(i) * rg(j + 1) / hyp(i, j + 1) ** 2) - 2 / (hyp(i, j) + rg(i) + rg(j)) - (wC(i, j) + 0.5) / hyp(i, j) - mu / 2
def wE(i: Nat, j: Nat) -> Real:
    return mp / 2 + 2 / (rg(j) - rg(i + 1)) if 5 < rg(j) - rg(i + 1) else 2 * mp
def Wlow(c: Nat, i: Nat, j: Nat, l: Nat, A: Real, B: Real, C: Real, P: Real, Q: Real, E: Real) -> Real:
    u = 1 / sqrt(P + Q * (1 - cs(l + 1)))
    return A + B * (1 + cs(l + 1)) - C * (1 + cs(l)) + (max(u - E, crude) if nR <= ring(0, i, j) else u + min(C + C, u * u * u * Q) * wl(l) + pio(c, j, vid(ring(0, i, j), l), vid(ring(1, i, j), l)))
def Ksum(c: Nat, i: Nat, j: Nat, A: Real, B: Real, C: Real, P: Real, Q: Real, E: Real) -> Real:
    return sum(wl(l) / max(Wlow(c, i, j, l, A, B, C, P, Q, E) + CC, 0.000000001) for l in range(96))
@table(nr + 1, nr + 1, 2)
def K0(i: Nat, j: Nat, c: Nat) -> Real:
    return 0 if j < i else 1 / (CC - (0.186 if i < nr and rg(i + 1) <= 5 else 0.281 if i < nr and rg(i + 1) <= 100 else 0.341)) if j == nr else 1 / CC if rg(j + 1) <= 0.3 else Ksum(c, i, j, (1 - mu) * wA(i, j), (1 - mu) / (2 * hyp(i + 1, j + 1)), (1 - mu) * mu * wC(i, j), (rg(j + 1) - rg(i)) ** 2, 2 * rg(i + 1) * rg(j + 1), wE(i, j))
def KK(c: Nat, i: Nat, j: Nat) -> Real:
    return K0(i, j, c) if i <= j else K0(j, i, c)
assert 0.35 < CC and rg(1) <= 0.3 and all(0.0001 <= wl(l) for l in range(96)) and all(K0(i, j, c) < 10000 for i in range(nr + 1) for j in range(nr + 1) for c in range(2))

# ---- Hill's reduction of the two kaons to one radial problem
def hB(c: Nat, i: Nat, r: Nat) -> Real: ...
def hC(c: Nat, r: Nat, i: Nat) -> Real: ...
def hX(i: Nat) -> Real: ...
PP = 4 * pi * sum(rG(0, 0, i) ** 2 * rh(i) for i in range(nr))
DD = rL(0, 0) * PP
@table(nr)
def ph(i: Nat) -> Real:
    return rG(0, 0, i) / sqrt(PP)
@table(nr)
def pp(i: Nat) -> Real:
    return 4 * pi * (ph(i) ** 2 * rh(i))
@table(nr)
def pn(i: Nat) -> Real:
    return 4 * pi * (ph(i) * rh(i))
@table(2, nr + 1)
def hf(c: Nat, j: Nat) -> Real:
    return sum(pp(i) * KK(c, i, j) for i in range(nr))
def hS(c: Nat, j: Nat) -> Real:
    return 1 / hf(c, j) + rp(0, 6) - DD
@table(2, nr, 6)
def KB(c: Nat, i: Nat, r: Nat) -> Real:
    return sum(KK(c, i, j) * (pp(j) * hB(c, j, r)) for j in range(nr))
@table(2, 6, 6)
def hG(c: Nat, r: Nat, s: Nat) -> Real:
    return sum(hB(c, i, r) * (pp(i) * (KB(c, i, s) + hf(c, i) * hB(c, i, s))) for i in range(nr))
@table(2, 6, nr)
def hH(c: Nat, r: Nat, j: Nat) -> Real:
    return 2 * (pn(j) / hf(c, j) * KB(c, j, r)) + sum(hG(c, r, s) * hC(c, s, j) for s in range(6))
assert 0 < nc and 0 < PP and rp(0, 0) == 0.5 and mu <= rp(0, 1) and rL(0, 1) == 0 and hX(0) == 0 and all(all(0 < hf(c, j) and Smin(0, j) <= hS(c, j) for j in range(nr + 1))
    and psd(nr, lambda i, j: 4 * pi * rmat(0, hS(c, i), i, j) + DD * pn(i) * pn(j) + c * (4 * pi * (hX(i) * rh(i))) * (4 * pi * (hX(j) * rh(j))) - pn(i) / hf(c, i) * KK(c, i, j) * (pn(j) / hf(c, j)) - sum(hC(c, r, i) * hH(c, r, j) for r in range(6))) for c in range(2))

# ---- Correlated Gaussians in momentum space. Trial function 0 is for the lower bound, and 1 for the upper.
def gn(z: Nat) -> Nat: ...
def gK(z: Nat) -> Nat: ...
def gA(i: Nat, k: Nat, l: Nat) -> Real: ...
def gc(i: Nat) -> Real: ...
def gE(z: Nat) -> Real: ...
def tau(k: Nat) -> Real: ...
def kw(z: Nat, k: Nat) -> Real: ...
iM = 966.1 / 5496.92154
j1 = sqrt(1 + 2 * iM)
j2 = 2 * iM / j1
j3 = sqrt(2 / mp + 2 * iM - j2 ** 2)
ng = 2 * (gn(0) + gn(1))
def JM(p: Nat, k: Nat) -> Real:
    return ((1 if p == 0 else -1 if p == 1 else 0) if k == 0 else (j1 if p < 2 else j2) if k == 1 else (0 if p < 2 else j3)) / 2
@table(6, 3)
def gW(p: Nat, k: Nat) -> Real:
    return JM(p, k) if p < 3 else JM(p // 5, k) - JM(p // 2, k)
@table(6)
def gQ(p: Nat) -> Real:
    return (1 if p // 2 == 1 else -1) / sqrt(pi)
@table(ng, 3, 3)
def ga(i: Nat, k: Nat, l: Nat) -> Real:
    return (-1 if k == 0 and i % 2 == 1 else 1) * (gA(i // 2, k, l) + gA(i // 2, l, k)) * (-1 if l == 0 and i % 2 == 1 else 1)
@table(ng, 6, 3)
def gU(i: Nat, p: Nat, k: Nat) -> Real:
    return sum(ga(i, k, l) * gW(p, l) for l in range(3))
@table(ng, 6)
def gO(i: Nat, p: Nat) -> Real:
    return sum(gW(p, k) * gU(i, p, k) for k in range(3))
@table(ng, 6, 6)
def gZ(i: Nat, p: Nat, k: Nat) -> Real:
    return gU(i, p, k) ** 2 if k < 3 else 2 * (gU(i, p, k // 5) * gU(i, p, k // 2))
@table(ng, 6)
def gN(i: Nat, p: Nat) -> Real:
    return sum(gU(i, p, k) ** 2 for k in range(3))
def asnHalf(x: Real) -> Real:
    return 2 * arctan(x / (1 + sqrt(1 - x * x)))
def asn(x: Real) -> Real:
    return asnHalf(max(-1, min(1, x)))
def asq(g: Real, r: Real) -> Real:
    return r if g == 0 else asn(g * r) / g
def pair(z: Nat, i: Nat, j: Nat) -> Real:
    n0 = ga(i, 0, 0) + ga(j, 0, 0)
    n1 = ga(i, 1, 1) + ga(j, 1, 1)
    n2 = ga(i, 2, 2) + ga(j, 2, 2)
    n3 = ga(i, 0, 1) + ga(j, 0, 1)
    n4 = ga(i, 0, 2) + ga(j, 0, 2)
    n5 = ga(i, 1, 2) + ga(j, 1, 2)
    a0 = n1 * n2 - n5 * n5
    a1 = n0 * n2 - n4 * n4
    a2 = n0 * n1 - n3 * n3
    a3 = n4 * n5 - n3 * n2
    a4 = n3 * n5 - n4 * n1
    a5 = n3 * n4 - n0 * n5
    d0 = n0 * a0 + n3 * a3 + n4 * a4
    d1 = a0 + a1 + a2
    d2 = n0 + n1 + n2
    def qA(m: Nat, p: Nat) -> Real:
        return a0 * gZ(m, p, 0) + a1 * gZ(m, p, 1) + a2 * gZ(m, p, 2) + a3 * gZ(m, p, 3) + a4 * gZ(m, p, 4) + a5 * gZ(m, p, 5)
    def qN(m: Nat, p: Nat) -> Real:
        return d2 * gN(m, p) - (n0 * gZ(m, p, 0) + n1 * gZ(m, p, 1) + n2 * gZ(m, p, 2) + n3 * gZ(m, p, 3) + n4 * gZ(m, p, 4) + n5 * gZ(m, p, 5))
    def row(p: Nat, a: Real, b: Real, c: Real) -> Real:
        return a * gU(j, p, 0) + b * gU(j, p, 1) + c * gU(j, p, 2)
    def ij(e: Nat) -> Nat:
        return i if e == 0 else j
    @table(2, 6)
    def P0(e: Nat, p: Nat) -> Real:
        return qA(ij(e), p)
    @table(2, 6)
    def P1(e: Nat, p: Nat) -> Real:
        return qN(ij(e), p)
    @table(3, 3, 3)
    def X(m: Nat, p: Nat, k: Nat) -> Real:
        return (row(p, a0, a3, a4) if k == 0 else row(p, a3, a1, a5) if k == 1 else row(p, a4, a5, a2)) if m == 0 else d2 * gU(j, p, k) - (row(p, n0, n3, n4) if k == 0 else row(p, n3, n1, n5) if k == 1 else row(p, n4, n5, n2)) if m == 1 else gU(j, p, k)
    @table(3, 3, 3)
    def Y(m: Nat, p: Nat, q: Nat) -> Real:
        return gU(i, p, 0) * X(m, q, 0) + gU(i, p, 1) * X(m, q, 1) + gU(i, p, 2) * X(m, q, 2)
    def kern(t: Real, w: Real, h: Real) -> Real:
        D = d0 + t * (d1 + t * (d2 + t))
        D1 = d1 + t * (2 * d2 + 3 * t)
        u = D1 / D
        s = sqrt(D)
        E = gE(z)
        t2 = 2 * t
        @table(2, 6)
        def r(e: Nat, p: Nat) -> Real:
            return 1 / sqrt(gO(ij(e), p) * D - (P0(e, p) + t * (P1(e, p) + t * gN(ij(e), p))))
        @table(3, 3)
        def G(p: Nat, q: Nat) -> Real:
            return Y(0, p, q) + t * (Y(1, p, q) + t * Y(2, p, q))
        @table(3, 6)
        def G1(p: Nat, q: Nat) -> Real:
            return G(p, q) if q < 3 else G(p, q // 5) - G(p, q // 2)
        v = sum(gQ(p) * (r(0, p) + r(1, p)) for p in range(6))
        return ((0 if w == 0 else w * (3.75 * u * u - (3 * d2 + 9 * t) / D - 3 * E * u + E * E
            + s * (v * (u - E) + sum(gQ(p) * sum(r(e, p) * r(e, p) * r(e, p) * (gO(ij(e), p) * D1 - (P1(e, p) + t2 * gN(ij(e), p))) for e in range(2)) for p in range(6)) / 2)
            + D * sum(gQ(p) * sum(gQ(q) * asq(0 if j == i + 1 and i % 2 == 0 and p * q == 6 and t == 0 else G1(p, q) if p < 3 else G1(p // 5, q) - G1(p // 2, q), r(0, p) * r(1, q)) for q in range(6)) for p in range(6)))) - h * (1.5 * u - E + s * v / 2)) / (D * s)
    return sum(kern(tau(k), kw(z, k), 1 if k == 0 else 0) for k in range(gK(z)))
def gterm(z: Nat, i: Nat, j: Nat) -> Real:
    return gc(i) * gc(j) * (pair(z, 2 * i, 2 * j) + pair(z, 2 * i, 2 * j + 1))
def total(z: Nat) -> Real:
    return sum((1 if j == i else 2) * gterm(z, z * gn(0) + i, z * gn(0) + j) for i in range(gn(z)) for j in range(i + 1))
tt = par(1)
gg = rho / (1 - tt) - gE(0)
def Tg(i: Nat) -> Real: ...
assert 0 < j3 and all(0 < pd3(ga(i, 0, 0), 2 * ga(i, 0, 1), 2 * ga(i, 0, 2), ga(i, 1, 1), 2 * ga(i, 1, 2), ga(i, 2, 2)) for i in range(ng))
assert 0 < tt and tt < 1 and 0 < gg and tau(0) == 0 and 0 < gK(0) and gK(1) == 1 and kw(1, 0) == 0 and all(0 <= tau(k) and 0 <= kw(0, k) for k in range(gK(0))) and Tg(0) == 0 and 1 <= (tt * Tg(size(6)) + gg) * kw(0, 0) and all(
    1 <= (tt * Tg(i) + gg) * sum(kw(0, k) * exp(-tau(k) * Tg(i + 1)) for k in range(gK(0))) for i in range(size(6)))
assert show(total(0)) < 0 and 0 < show(total(1)) and -539.214709594 <= 966.1 * gE(0) and 966.1 * gE(1) <= -539.214193403
```

## Proof

Comments that start with `-->` or `/->` are Lean's own output: what is new in the first goal and its hypotheses before the next tactic, apart from very long entries. In them, … is a subterm that hasn't changed since that goal or hypothesis was last shown.

```lean
section
open MeasureTheory Filter Topology Real
open scoped RealInnerProductSpace
noncomputable section
namespace Z
variable {E E' : Type} [NormedAddCommGroup E] [NormedSpace ℝ E] [FiniteDimensional ℝ E] [MeasureSpace E] [BorelSpace E] [(volume : Measure E).IsAddHaarMeasure]
  [NormedAddCommGroup E'] [NormedSpace ℝ E'] [FiniteDimensional ℝ E'] [MeasureSpace E'] [BorelSpace E'] [(volume : Measure E').IsAddHaarMeasure] {f g V : E → ℝ}
instance haarProd : (volume : Measure (E × E')).IsAddHaarMeasure := Measure.prod.instIsAddHaarMeasure _ _
structure Pol (f : E → ℝ) : Prop where
  m : Measurable f
  b : ∃ (C : ℝ) (n : ℕ), 0 ≤ C ∧ ∀ x, |f x| ≤ C * (1 + ‖x‖) ^ n
structure Dec (f : E → ℝ) : Prop where
  m : Measurable f
  b : ∀ P, Pol P → ∃ C, ∀ x, |P x * f x| ≤ C
structure Sg (f : E → ℝ) : Prop where
  b : ∃ P h, Pol P ∧ Measurable h ∧ Integrable h ∧ ∀ x, f x = P x * h x
structure Cc (f : E → ℝ) : Prop where
  d : ContDiff ℝ 1 f
  c : HasCompactSupport f
structure Nice (f : E → ℝ) : Prop where
  d : ContDiff ℝ 1 f
  f0 : Dec f
  f1 : ∀ v, Dec fun x => fderiv ℝ f x v
theorem Pol.bdd (m : Measurable f) (C : ℝ) (h : ∀ x, |f x| ≤ C) : Pol f := ⟨m, C, 0, (abs_nonneg _).trans (h 0), by simpa⟩
lemma Pol.const (c : ℝ) : Pol fun _ : E => c := .bdd measurable_const _ fun _ => le_rfl
theorem Pol.mono (h : Pol g) (m : Measurable f) (l : ∀ x, |f x| ≤ |g x|) : Pol f := by
  obtain ⟨C, n, a, b⟩ := h.b; /-> C : ℝ;  n : ℕ;  a : 0 ≤ C;  b : ∀ (x : E), |g x| ≤ C * (1 + ‖x‖) ^ n -/ exact ⟨m, C, n, a, fun x => (l x).trans (b x)⟩
lemma Pol.mul (h : Pol f) (k : Pol g) : Pol fun x => f x * g x := by
  obtain ⟨C, n, a, b⟩ := h.b; obtain ⟨D, m, c, d⟩ := k.b
  --> C : ℝ;  n : ℕ;  a : 0 ≤ C;  b : ∀ (x : E), |f x| ≤ C * (1 + ‖x‖) ^ n;  D : ℝ;  m : ℕ;  c : 0 ≤ D
  --> d : ∀ (x : E), |g x| ≤ D * (1 + ‖x‖) ^ m
  refine ⟨h.m.mul k.m, C*D, n+m, by positivity, fun x => ?_⟩
  --> x : E  ⊢ |f x * g x| ≤ C * D * (1 + ‖x‖) ^ (n + m)
  grw [abs_mul, b x, d x]; /-> ⊢ C * (1 + ‖x‖) ^ n * (D * (1 + ‖x‖) ^ m) ≤ C * D * (1 + ‖x‖) ^ (n + m) -/ exact le_of_eq (by ring)
lemma Pol.add (h : Pol f) (k : Pol g) : Pol fun x => f x + g x := by
  obtain ⟨C, n, a, b⟩ := h.b; obtain ⟨D, m, c, d⟩ := k.b
  --> C : ℝ;  n : ℕ;  a : 0 ≤ C;  b : ∀ (x : E), |f x| ≤ C * (1 + ‖x‖) ^ n;  D : ℝ;  m : ℕ;  c : 0 ≤ D
  --> d : ∀ (x : E), |g x| ≤ D * (1 + ‖x‖) ^ m
  refine ⟨h.m.add k.m, C+D, n+m, by positivity, fun x => ?_⟩
  --> x : E  ⊢ |f x + g x| ≤ (C + D) * (1 + ‖x‖) ^ (n + m)
  grw [abs_add_le, b x, d x, add_mul]; /-> ⊢ C * (1 + ‖x‖) ^ n + D * (1 + ‖x‖) ^ m ≤ C * (1 + ‖x‖) ^ (n + m) + D * (1 + ‖x‖) ^ (n + m) -/ gcongr <;> simp
lemma Pol.neg (h : Pol f) : Pol fun x => -f x := h.mono h.m.neg (by simp)
lemma Pol.abs (h : Pol f) : Pol fun x => |f x| := h.mono h.m.abs (by simp)
lemma Pol.sub (h : Pol f) (k : Pol g) : Pol fun x => f x - g x := h.add k.neg
lemma Pol.divc (h : Pol f) (c : ℝ) : Pol fun x => f x / c := h.mul (.const _)
lemma Pol.pow (h : Pol f) (n : ℕ) : Pol fun x => f x ^ n := by
  induction n with | zero => exact .const _ | succ n i => exact i.mul h
lemma sumInd {ι : Type} (P : (E → ℝ) → Prop) (z : P fun _ => 0) (a : ∀ f g, P f → P g → P fun x => f x + g x) (s : Finset ι) {F : ι → E → ℝ} (h : ∀ i ∈ s, P (F i)) : P fun x => ∑ i ∈ s, F i x := by
  rw [← Finset.sum_fn]; /-> ⊢ P (∑ c ∈ s, F c) -/ exact Finset.sum_induction _ P a z h
lemma Pol.sum {ι : Type} (s : Finset ι) {F : ι → E → ℝ} (h : ∀ i ∈ s, Pol (F i)) : Pol fun x => ∑ i ∈ s, F i x := sumInd Pol (.const _) (fun _ _ => .add) s h
theorem Pol.norm (c : E) : Pol fun x => ‖x - c‖ := ⟨by fun_prop, 1+‖c‖, 1, by positivity, fun x => by
  --> ⊢ |‖x - c‖| ≤ (1 + ‖c‖) * (1 + ‖x‖) ^ 1
  rw [abs_norm]; /-> ⊢ ‖x - c‖ ≤ (1 + ‖c‖) * (1 + ‖x‖) ^ 1 -/ nlinarith [norm_sub_le x c, norm_nonneg x, norm_nonneg c]⟩
lemma Pol.norm0 : Pol fun x : E => ‖x‖ := by simpa using Pol.norm (0:E)
theorem Pol.clm (L : E →L[ℝ] ℝ) : Pol fun x => L x := ((Pol.const ‖L‖).mul .norm0).mono (by fun_prop) fun x => by simpa using L.le_opNorm x
theorem Pol.comp (h : Pol f) {L : E' → E} (m : Measurable L) (k : Pol fun x => ‖L x‖) : Pol fun x => f (L x) := by
  obtain ⟨C, n, a, b⟩ := h.b
  --> C : ℝ;  n : ℕ;  a : 0 ≤ C;  b : ∀ (x : E), |f x| ≤ C * (1 + ‖x‖) ^ n
  exact ((Pol.const C).mul (((Pol.const 1).add k).pow n)).mono (h.m.comp m) fun x => (b _).trans (le_abs_self _)
theorem Pol.lin (h : Pol f) (L : E' →L[ℝ] E) : Pol fun x => f (L x) := h.comp (by fun_prop) <|
  ((Pol.const ‖L‖).mul .norm0).mono (by fun_prop) fun x => by simpa using L.le_opNorm x
theorem Pol.shift (h : Pol f) (c : E) : Pol fun x => f (x - c) := h.comp (by fun_prop) (.norm c)
theorem Dec.bdd (h : Dec f) : ∃ C, ∀ x, |f x| ≤ C := by simpa using h.b _ (.const 1)
theorem Dec.pol (h : Dec f) : Pol f := h.bdd.elim (Pol.bdd h.m)
theorem Dec.mono (h : Dec g) (m : Measurable f) (l : ∀ x, |f x| ≤ |g x|) : Dec f :=
  ⟨m, fun P p => (h.b P p).imp fun C c x => by grw [← c x, abs_mul, abs_mul, l x]⟩
lemma Dec.pmul (k : Dec g) (h : Pol f) : Dec fun x => f x * g x := ⟨h.m.mul k.m, fun P p => by simpa only [mul_assoc] using k.b _ (p.mul h)⟩
lemma Dec.mulp (k : Dec g) (h : Pol f) : Dec fun x => g x * f x := by simpa only [mul_comm] using k.pmul h
lemma Dec.add (h : Dec f) (k : Dec g) : Dec fun x => f x + g x := ⟨h.m.add k.m, fun P p => by
  --> ⊢ ∃ C, ∀ (x : E), |P x * (f x + g x)| ≤ C
  obtain ⟨C, c⟩ := h.b P p; obtain ⟨D, d⟩ := k.b P p
  --> C : ℝ;  c : ∀ (x : E), |P x * f x| ≤ C;  D : ℝ;  d : ∀ (x : E), |P x * g x| ≤ D
  exact ⟨C+D, fun x => by grw [mul_add, abs_add_le, c x, d x]⟩⟩
lemma Dec.neg (h : Dec f) : Dec fun x => -f x := h.mono h.m.neg (by simp)
lemma Dec.abs (h : Dec f) : Dec fun x => |f x| := h.mono h.m.abs (by simp)
lemma Dec.sub (h : Dec f) (k : Dec g) : Dec fun x => f x - g x := h.add k.neg
lemma Dec.divc (h : Dec f) (c : ℝ) : Dec fun x => f x / c := h.mulp (.const _)
lemma Dec.sq (h : Dec f) : Dec fun x => f x ^ 2 := by simpa only [pow_two] using h.mulp h.pol
lemma Dec.sum {ι : Type} (s : Finset ι) {F : ι → E → ℝ} (h : ∀ i ∈ s, Dec (F i)) : Dec fun x => ∑ i ∈ s, F i x := sumInd Dec ⟨by simp, fun _ _ => ⟨0, by simp⟩⟩ (fun _ _ => .add) s h
theorem Dec.equiv (h : Dec f) (L : E' ≃L[ℝ] E) : Dec fun x => f (L x) := ⟨h.m.comp L.continuous.measurable, fun P p =>
  (h.b _ (p.lin (L.symm : E →L[ℝ] E'))).imp fun C c x => by simpa using c (L x)⟩
theorem Dec.shift (h : Dec f) (a : E) : Dec fun x => f (x - a) := ⟨h.m.comp (by fun_prop), fun P p =>
  (h.b _ (p.shift (-a))).imp fun C c x => by simpa using c (x-a)⟩
theorem Dec.gauss {a : ℝ} (h : 0 < a) : Dec fun x : E => exp (-a * ‖x‖^2) := ⟨by fun_prop, fun P p => by
  --> ⊢ ∃ C, ∀ (x : E), |P x * rexp (-a * ‖x‖ ^ 2)| ≤ C
  obtain ⟨C, n, c, b⟩ := p.b
  --> C : ℝ;  n : ℕ;  c : 0 ≤ C;  b : ∀ (x : E), |P x| ≤ C * (1 + ‖x‖) ^ n
  refine ⟨C * exp (n^2/(4*a)), fun x => ?_⟩
  --> x : E  ⊢ |P x * rexp (-a * ‖x‖ ^ 2)| ≤ C * rexp (↑n ^ 2 / (4 * a))
  grw [abs_mul, b x, abs_exp, add_comm, add_one_le_exp, mul_assoc, ← exp_nat_mul, ← exp_add]
  --> ⊢ C * rexp (↑n * ‖x‖ + -a * ‖x‖ ^ 2) ≤ C * rexp (↑n ^ 2 / (4 * a))
  gcongr; rw [le_div_iff₀ (by positivity)]; /-> ⊢ (↑n * ‖x‖ + -a * ‖x‖ ^ 2) * (4 * a) ≤ ↑n ^ 2 -/ nlinarith [sq_nonneg (n-2*a*‖x‖)]⟩
lemma Sg.pmul (k : Sg g) (h : Pol f) : Sg fun x => f x * g x := by
  obtain ⟨P, u, a, b, c, d⟩ := k; /-> P u : E → ℝ;  a : Pol P;  b : Measurable u;  c : Integrable u volume;  d : ∀ (x : E), g x = P x * u x -/ exact ⟨_, u, h.mul a, b, c, fun x => by rw [d, mul_assoc]⟩
lemma Sg.mulp (k : Sg g) (h : Pol f) : Sg fun x => g x * f x := by simpa only [mul_comm] using k.pmul h
theorem Pol.sg (h : Pol f) : Sg f := by
  refine ⟨_, _, h.mul (((Pol.const 1).add .norm0).pow (Module.finrank ℝ E+1)), by fun_prop, integrable_one_add_norm (r := (Module.finrank ℝ E+1:ℕ)) (by simp), fun x => ?_⟩
  --> x : E  ⊢ f x = f x * (1 + ‖x‖) ^ (Module.finrank ℝ E + 1) * (1 + ‖x‖) ^ (-↑(Module.finrank ℝ E + 1))
  rw [rpow_neg (by positivity), rpow_natCast]; /-> ⊢ f x = f x * (1 + ‖x‖) ^ (Module.finrank ℝ E + 1) * ((1 + ‖x‖) ^ (Module.finrank ℝ E + 1))⁻¹ -/ field_simp
theorem Sg.m (k : Sg g) : Measurable g := by
  obtain ⟨P, u, a, b, c, d⟩ := k; rw [funext d]; /-> P u : E → ℝ;  a : Pol P;  b : Measurable u;  c : Integrable u volume;  d : ∀ (x : E), g x = P x * u x  ⊢ Measurable fun x => P x * u x -/ exact a.m.mul b
theorem Sg.int (k : Sg g) (h : Dec f) : Integrable fun x => g x * f x := by
  obtain ⟨P, u, a, b, c, d⟩ := k; obtain ⟨C, e⟩ := h.b P a
  --> P u : E → ℝ;  a : Pol P;  b : Measurable u;  c : Integrable u volume;  d : ∀ (x : E), g x = P x * u x
  --> C : ℝ;  e : ∀ (x : E), |P x * f x| ≤ C
  exact (c.bdd_mul (a.m.mul h.m).aestronglyMeasurable (.of_forall e)).congr (.of_forall fun x => by simp [d]; /-> x : E  ⊢ P x * f x * u x = P x * u x * f x -/ ring)
theorem Dec.int (h : Dec f) : Integrable f := by simpa using (Pol.const 1).sg.int h
theorem Sg.dom {P u : E → ℝ} (m : Measurable f) (p : Pol P) (i : Integrable u) (l : ∀ x, |f x| ≤ |P x| * |u x|) : Sg f := by
  have := p.m
  --> this : Measurable P
  refine ⟨_, fun x => f x / (1+|P x|), (Pol.const 1).add p.abs, by fun_prop, i.mono (Measurable.aestronglyMeasurable (by fun_prop)) (.of_forall fun x => ?_), fun x => by field_simp⟩
  --> x : E  ⊢ ‖f x / (1 + |P x|)‖ ≤ ‖u x‖
  rw [norm_div, norm_of_nonneg (r := 1+|P x|) (by positivity), div_le_iff₀ (by positivity)]; simp; /-> ⊢ |f x| ≤ |u x| * (1 + |P x|) -/ nlinarith [l x, abs_nonneg (u x)]
theorem Sg.mono (k : Sg g) (m : Measurable f) (l : ∀ x, |f x| ≤ |g x|) : Sg f := by
  obtain ⟨P, u, a, b, c, d⟩ := k; exact .dom m a c (by simpa [d] using l)
lemma Sg.add (h : Sg f) (k : Sg g) : Sg fun x => f x + g x := by
  obtain ⟨P, u, a, b, c, d⟩ := h.b; obtain ⟨Q, v, a', b', c', d'⟩ := k.b
  --> P u : E → ℝ;  a : Pol P;  b : Measurable u;  c : Integrable u volume;  d : ∀ (x : E), f x = P x * u x
  --> Q v : E → ℝ;  a' : Pol Q;  b' : Measurable v;  c' : Integrable v volume
  --> d' : ∀ (x : E), g x = Q x * v x
  refine .dom (h.m.add k.m) (a.abs.add a'.abs) (c.abs.add c'.abs) fun x => ?_
  --> x : E  ⊢ |f x + g x| ≤ ||P x| + |Q x|| * |((fun a => |u a|) + fun a => |v a|) x|
  rw [← abs_mul]; refine le_trans ?_ (le_abs_self _); grw [abs_add_le]; simp [d, d']
  --> ⊢ |P x| * |u x| + |Q x| * |v x| ≤ (|P x| + |Q x|) * (|u x| + |v x|)
  nlinarith [abs_nonneg (P x), abs_nonneg (Q x), abs_nonneg (u x), abs_nonneg (v x)]
lemma Sg.neg (h : Sg f) : Sg fun x => -f x := h.mono h.m.neg (by simp)
lemma Sg.abs (h : Sg f) : Sg fun x => |f x| := h.mono h.m.abs (by simp)
lemma Sg.sub (h : Sg f) (k : Sg g) : Sg fun x => f x - g x := h.add k.neg
lemma Sg.divc (h : Sg f) (c : ℝ) : Sg fun x => f x / c := h.mulp (.const _)
lemma Sg.div (k : Sg fun x => (g x)⁻¹) (h : Pol f) : Sg fun x => f x / g x := k.pmul h
lemma Sg.sum {ι : Type} (s : Finset ι) {F : ι → E → ℝ} (h : ∀ i ∈ s, Sg (F i)) : Sg fun x => ∑ i ∈ s, F i x := sumInd Sg (Pol.const _).sg (fun _ _ => .add) s h
theorem Sg.shift (k : Sg g) (z : E) : Sg fun x => g (x - z) := by
  obtain ⟨P, u, a, b, c, d⟩ := k; exact ⟨_, _, a.shift z, by fun_prop, c.comp_sub_right z, fun x => d _⟩
theorem Sg.lin (k : Sg g) (L : E' →L[ℝ] E) (s : Function.Surjective L) : Sg fun x => g (L x) := by
  obtain ⟨P, u, a, b, c, d⟩ := k; obtain ⟨Q, v, a', b', c', d'⟩ := (Pol.const (E := E') 1).sg
  --> P u : E → ℝ;  a : Pol P;  b : Measurable u;  c : Integrable u volume;  d : ∀ (x : E), g x = P x * u x
  --> Q v : E' → ℝ;  a' : Pol Q;  b' : Measurable v;  c' : Integrable v volume
  --> d' : ∀ (x : E'), 1 = Q x * v x
  have m : MeasurePreserving (fun p : E' × E => (p.1, L p.1 + p.2)) (volume.prod volume) (volume.prod volume) :=
    (MeasurePreserving.id volume).skew_product (g := fun a b => L a + b) (by fun_prop) (.of_forall fun x => map_add_left_eq_self _ _)
  obtain ⟨w, i⟩ := (m.integrable_comp_of_integrable (c'.mul_prod c)).prod_left_ae.exists
  --> w : E
  --> i : Integrable (fun x => ((fun z => v z.1 * u z.2) ∘ fun p => (p.1, L p.1 + p.2)) (x, w)) volume
  obtain ⟨z, rfl⟩ := s w
  --> z : E'
  --> i : Integrable (fun x => ((fun z => v z.1 * u z.2) ∘ fun p => (p.1, L p.1 + p.2)) (x, L z)) volume
  refine ⟨_, fun x => v (x-z) * u (L x), (a.lin L).mul (a'.shift z), by fun_prop, by simpa using i.comp_sub_right z, fun x => ?_⟩
  --> x : E'  ⊢ g (L x) = P (L x) * Q (x - z) * (fun x => v (x - z) * u (L x)) x
  rw [d]; /-> ⊢ P (L x) * u (L x) = P (L x) * Q (x - z) * (fun x => v (x - z) * u (L x)) x -/ linear_combination P (L x) * u (L x) * d' (x-z)
theorem Dec.cpt (h : Continuous f) (c : HasCompactSupport f) : Dec f := ⟨h.measurable, fun P p => by
  --> ⊢ ∃ C, ∀ (x : E), |P x * f x| ≤ C
  obtain ⟨C, n, a, b⟩ := p.b
  --> C : ℝ;  n : ℕ;  a : 0 ≤ C;  b : ∀ (x : E), |P x| ≤ C * (1 + ‖x‖) ^ n
  obtain ⟨D, d⟩ := (c.mul_left (f := fun x => C*(1+‖x‖)^n)).exists_bound_of_continuous (by fun_prop)
  --> D : ℝ;  d : ∀ (x : E), ‖((fun x => C * (1 + ‖x‖) ^ n) * f) x‖ ≤ D
  refine ⟨D, fun x => le_trans ?_ (d x)⟩
  --> x : E  ⊢ |P x * f x| ≤ ‖((fun x => C * (1 + ‖x‖) ^ n) * f) x‖
  rw [Pi.mul_apply, norm_eq_abs, abs_mul, abs_mul]; /-> ⊢ |P x| * |f x| ≤ |C * (1 + ‖x‖) ^ n| * |f x| -/ exact mul_le_mul_of_nonneg_right ((b x).trans (le_abs_self _)) (abs_nonneg _)⟩
theorem Cc.nice (h : Cc f) : Nice f := ⟨h.d, .cpt h.d.continuous h.c, fun v => .cpt ((h.d.continuous_fderiv one_ne_zero).clm_apply continuous_const) (h.c.fderiv_apply ℝ v)⟩
theorem Nice.has (h : Nice f) (x : E) : HasFDerivAt f (fderiv ℝ f x) x := (h.d.differentiable one_ne_zero x).hasFDerivAt
lemma iAdd (h : Integrable f) (k : Integrable g) : Integrable fun x => f x + g x := h.add k
lemma iSub (h : Integrable f) (k : Integrable g) : Integrable fun x => f x - g x := h.sub k
lemma iNeg (h : Integrable f) : Integrable fun x => -f x := h.neg
lemma iSD (h : Dec f) (k : Sg g) : Integrable fun x => g x * f x := k.int h
syntax "cl1" : tactic
macro "cl" : tactic => `(tactic| (intros; (try beta_reduce); first | with_reducible assumption | cl1 | (with_reducible apply_assumption -exfalso -symm <;> first | assumption | (with_unfolding_all exact Finset.mem_range.1 ‹_›))))
macro "ap " t:term : tactic => `(tactic| ((with_reducible apply $t) <;> cl))
macro_rules | `(tactic| cl1) => `(tactic| first
  | ((with_reducible show Pol _); first | ap Pol.const | ap Pol.add | ap Pol.sub | ap Pol.mul | ap Pol.neg | ap Pol.divc | ap Pol.pow | ap Pol.sum | ap Pol.abs | ap Pol.norm | ap Pol.norm0 | ap Dec.pol)
  | ((with_reducible show Dec _); first | ap Dec.add | ap Dec.sub | ap Dec.pmul | ap Dec.mulp | ap Dec.neg | ap Dec.divc | ap Dec.sq | ap Dec.sum | ap Dec.abs | ap Nice.f1 | (with_reducible exact Nice.f0 (by assumption)))
  | ((with_reducible show Sg _); first | ap Sg.add | ap Sg.sub | ap Pol.sg | ap Sg.pmul | ap Sg.mulp | ap Sg.neg | ap Sg.divc | ap Sg.div | ap Sg.sum | ap Sg.abs)
  | ((with_reducible show Integrable _ _); first | ap iAdd | ap iSub | ap iNeg | ap Integrable.const_mul | ap Integrable.mul_const | ap Integrable.div_const | ap integrable_finsetSum | ap iSD | ap Dec.int))
/-- `f` is integrable, with integral `a`. -/
structure HI {α : Type} [MeasureSpace α] (f : α → ℝ) (a : ℝ) : Prop where
  i : Integrable f
  e : ∫ x, f x = a
section
variable {α : Type} [MeasureSpace α] {f g : α → ℝ} {a b : ℝ}
theorem hi (f : α → ℝ) (h : Integrable f := by cl) : HI f (∫ x, f x) := ⟨h, rfl⟩
theorem HI.add (h : HI f a) (k : HI g b) : HI (fun x => f x + g x) (a+b) := ⟨h.i.add k.i, by rw [integral_add h.i k.i, h.e, k.e]⟩
theorem HI.sub (h : HI f a) (k : HI g b) : HI (fun x => f x - g x) (a-b) := ⟨h.i.sub k.i, by rw [integral_sub h.i k.i, h.e, k.e]⟩
theorem HI.mul (h : HI f a) (c : ℝ) : HI (fun x => c * f x) (c*a) := ⟨h.i.const_mul c, by rw [integral_const_mul, h.e]⟩
theorem HI.sum {ι : Type} (s : Finset ι) {F : ι → α → ℝ} {a : ι → ℝ} (h : ∀ i ∈ s, HI (F i) (a i)) : HI (fun x => ∑ i ∈ s, F i x) (∑ i ∈ s, a i) := …  -- left out, as it's much like another proof
theorem HI.cg (h : HI f a) (k : ∀ x, g x = f x) (e : b = a) : HI g b := by rwa [funext k, e]
theorem HI.lea (h : HI f a) (k : HI g b) (l : ∀ᵐ x, f x ≤ g x) : a ≤ b := h.e ▸ k.e ▸ integral_mono_ae h.i k.i l
theorem HI.le (h : HI f a) (k : HI g b) (l : ∀ x, f x ≤ g x) : a ≤ b := h.lea k (.of_forall l)
theorem HI.eq (h : HI f a) (k : HI g b) (l : ∀ x, f x = g x) : a = b := by rw [← h.e, ← k.e, funext l]
theorem icg (l : ∀ x, f x = g x) : ∫ x, f x = ∫ x, g x := by rw [funext l]
theorem csI {α : Type} [MeasurableSpace α] {μ : Measure α} {f g : α → ℝ} (a : Integrable (fun x => f x^2) μ) (b : Integrable (fun x => g x^2) μ) (c : Integrable (fun x => f x*g x) μ) : (∫ x, f x*g x ∂μ)^2 ≤ (∫ x, f x^2 ∂μ) * ∫ x, g x^2 ∂μ := by
  let _ : MeasureSpace α := ⟨μ⟩
  have := discrim_le_zero (a := ∫ x, f x^2) (b := -2*∫ x, f x*g x) (c := ∫ x, g x^2) fun t => by
    --> t : ℝ  ⊢ 0 ≤ (∫ (x : α), f x ^ 2) * (t * t) + (-2 * ∫ (x : α), f x * g x) * t + ∫ (x : α), g x ^ 2
    have := ((hi _ c).mul (2*t)).le (((hi _ a).mul (t^2)).add (hi _ b)) fun x => by nlinarith [sq_nonneg (t*f x-g x)]
    --> this : 2 * t * ∫ (x : α), f x * g x ≤ (t ^ 2 * ∫ (x : α), f x ^ 2) + ∫ (x : α), g x ^ 2
    linarith
  --> this : discrim (∫ (x : α), f x ^ 2) (-2 * ∫ (x : α), f x * g x) (∫ (x : α), g x ^ 2) ≤ 0
  unfold discrim at this; change (∫ x, f x*g x)^2 ≤ (∫ x, f x^2) * ∫ x, g x^2; /-> this : (-2 * ∫ (x : α), f x * g x) ^ 2 - (4 * ∫ (x : α), f x ^ 2) * ∫ (x : α), g x ^ 2 ≤ 0 -/ linarith
end
theorem lineD {p v : E} {t : ℝ} {L} (h : HasFDerivAt f L (p+t•v)) : HasDerivAt (fun t : ℝ => f (p+t•v)) ((L : E →L[ℝ] ℝ) v) t :=
  h.comp_hasDerivAt t (by simpa using ((hasDerivAt_id t).smul_const v).const_add p)
theorem ibp0 (v : E) (a : Integrable f) (b : Integrable g) (m : Measurable g) (h : ∀ᵐ p, ∀ t : ℝ, HasDerivAt (fun t : ℝ => f (p+t•v)) (g (p+t•v)) t) : ∫ x, g x = 0 := by
  have i : Integrable (fun q : ℝ × E => g (q.2+q.1•v)) ((volume.restrict (Set.Ioc 0 1)).prod volume) := by
    rw [integrable_prod_iff (Measurable.aestronglyMeasurable (by fun_prop))]
    --> ⊢ (∀ᵐ (x : ℝ) ∂volume.restrict (Set.Ioc 0 1), Integrable (fun y => g ((x, y).2 + (x, y).1 • v)) volume) ∧ Integrable (fun x => ∫ (y : E), ‖g ((x, y).2 + (x, y).1 • v)‖) (volume.restrict (Set.Ioc 0 1))
    refine ⟨.of_forall fun t => b.comp_add_right (t•v), ?_⟩
    --> ⊢ Integrable (fun x => ∫ (y : E), ‖g ((x, y).2 + (x, y).1 • v)‖) (volume.restrict (Set.Ioc 0 1))
    simp only [integral_add_right_eq_self (fun x => ‖g x‖)]; /-> ⊢ Integrable (fun x => ∫ (x : E), ‖g x‖) (volume.restrict (Set.Ioc 0 1)) -/ exact integrable_const _
  have e := integral_integral_swap (f := fun t p => g (p+t•v)) i
  --> e : ∫ (x : ℝ) in Set.Ioc 0 1, ∫ (y : E), g (y + x • v) = ∫ (y : E), ∫ (x : ℝ) in Set.Ioc 0 1, g (y + x • v)
  simp [integral_add_right_eq_self] at e
  --> e : ∫ (x : E), g x = ∫ (y : E), ∫ (x : ℝ) in Set.Ioc 0 1, g (y + x • v)
  rw [e, integral_congr_ae (g := fun p => f (p+v) - f p), integral_sub (a.comp_add_right v) a, integral_add_right_eq_self, sub_self]
  --> ⊢ (fun y => ∫ (x : ℝ) in Set.Ioc 0 1, g (y + x • v)) =ᵐ[volume] fun p => f (p + v) - f p
  filter_upwards [h, i.prod_left_ae] with p h i
  --> p : E;  h : ∀ (t : ℝ), HasDerivAt (fun t => f (p + t • v)) (g (p + t • v)) t
  --> i : Integrable (fun x => g (p + x • v)) (volume.restrict (Set.Ioc 0 1))
  --> ⊢ ∫ (x : ℝ) in Set.Ioc 0 1, g (p + x • v) = f (p + v) - f p
  rw [← intervalIntegral.integral_of_le zero_le_one, intervalIntegral.integral_eq_sub_of_hasDerivAt (fun t _ => h t) ((intervalIntegrable_iff_integrableOn_Ioc_of_le zero_le_one).2 i)]; /-> ⊢ f (p + 1 • v) - f (p + 0 • v) = f (p + v) - f p -/ simp
structure LD (v : E) (s g : E → ℝ) : Prop where
  p : Pol s
  s' : Sg g
  d : ∀ᵐ p, ∀ t : ℝ, HasDerivAt (fun t : ℝ => s (p+t•v)) (g (p+t•v)) t
theorem LD.ibp {v s} (h : LD v s g) (n : Nice f) : HI (fun x => g x * f x + s x * fderiv ℝ f x v) 0 := by
  obtain ⟨a, b, c⟩ := h
  --> a : Pol s;  b : Sg g
  --> c : ∀ᵐ (p : E), ∀ (t : ℝ), HasDerivAt (fun t => s (p + t • v)) (g (p + t • v)) t
  refine ⟨by cl, ibp0 (f := fun x => s x * f x) v (by cl) (by cl) (Sg.m (by cl)) ?_⟩
  --> ⊢ ∀ᵐ (p : E), ∀ (t : ℝ), HasDerivAt (fun t => s (p + t • v) * f (p + t • v)) (g (p + t • v) * f (p + t • v) + s (p + t • v) * (fderiv ℝ f (p + t • v)) v) t
  filter_upwards [c] with p c t using (c t).mul (lineD (n.has _))
theorem Nice.of {f' : E → E →L[ℝ] ℝ} (d : ContDiff ℝ 1 f) (h : ∀ x, HasFDerivAt f (f' x) x) (a : Dec f) (b : ∀ v, Dec fun x => f' x v) : Nice f := ⟨d, a, by simpa only [fun x => (h x).fderiv]⟩
theorem Nice.dlin (h : Nice f) (k : Nice g) (a b : ℝ) (x v) : fderiv ℝ (fun x => a*f x+b*g x) x v = a*fderiv ℝ f x v+b*fderiv ℝ g x v := by
  rw [(((h.has x).const_mul a).fun_add ((k.has x).const_mul b)).fderiv]; /-> ⊢ (a • fderiv ℝ f x + b • fderiv ℝ g x) v = a * (fderiv ℝ f x) v + b * (fderiv ℝ g x) v -/ rfl
theorem Nice.lin (h : Nice f) (k : Nice g) (a b : ℝ) : Nice fun x => a*f x+b*g x := ⟨by have := h.d; have := k.d; fun_prop, by cl, by simp only [h.dlin k]; /-> ⊢ ∀ (v : E), Dec fun x => a * (fderiv ℝ f x) v + b * (fderiv ℝ g x) v -/ cl⟩
theorem Cc.lin (h : Cc f) (k : Cc g) (a b : ℝ) : Cc fun x => a*f x+b*g x := ⟨(h.nice.lin k.nice a b).d, h.c.mul_left.add k.c.mul_left⟩
theorem Nice.dmul (h : Nice f) (k : Nice g) (x v) : fderiv ℝ (fun x => f x*g x) x v = f x*fderiv ℝ g x v+g x*fderiv ℝ f x v := by
  rw [((h.has x).fun_mul (k.has x)).fderiv]; /-> ⊢ (f x • fderiv ℝ g x + g x • fderiv ℝ f x) v = f x * (fderiv ℝ g x) v + g x * (fderiv ℝ f x) v -/ rfl
theorem Nice.mul (h : Nice f) (k : Nice g) : Nice fun x => f x*g x := ⟨h.d.mul k.d, by cl, by simp only [h.dmul k]; /-> ⊢ ∀ (v : E), Dec fun x => f x * (fderiv ℝ g x) v + g x * (fderiv ℝ f x) v -/ cl⟩
theorem Nice.dsum {ι : Type} {s : Finset ι} {F : ι → E → ℝ} (h : ∀ i ∈ s, Nice (F i)) (c : ι → ℝ) (x v) : fderiv ℝ (fun x => ∑ i ∈ s, c i*F i x) x v = ∑ i ∈ s, c i*fderiv ℝ (F i) x v := by
  rw [(HasFDerivAt.fun_sum fun i m => ((h i m).has x).const_mul (c i)).fderiv]; /-> ⊢ (∑ i ∈ s, c i • fderiv ℝ (F i) x) v = ∑ i ∈ s, c i * (fderiv ℝ (F i) x) v -/ simp
theorem Nice.sum {ι : Type} {s : Finset ι} {F : ι → E → ℝ} (h : ∀ i ∈ s, Nice (F i)) (c : ι → ℝ) : Nice fun x => ∑ i ∈ s, c i*F i x :=
  sumInd Nice (Cc.nice ⟨contDiff_const, .zero⟩) (fun f g a b => by simpa using a.lin b 1 1) s fun i m => by simpa using (h i m).lin (h i m) (c i) 0
theorem dequiv (f : E → ℝ) (L : E' ≃L[ℝ] E) (x v) : fderiv ℝ (fun x => f (L x)) x v = fderiv ℝ f (L x) (L v) := congr($(L.comp_right_fderiv (f := f) (x := x)) v)
theorem Nice.equiv (h : Nice f) (L : E' ≃L[ℝ] E) : Nice fun x => f (L x) := ⟨h.d.comp L.contDiff, h.f0.equiv L, fun v => by simpa only [dequiv] using (h.f1 (L v)).equiv L⟩
theorem Cc.equiv (h : Cc f) (L : E' ≃L[ℝ] E) : Cc fun x => f (L x) := ⟨h.d.comp L.contDiff, h.c.comp_homeomorph L.toHomeomorph⟩
theorem iequiv (L : E' ≃L[ℝ] E) : ∃ c : ℝ, 0 < c ∧ ∀ f : E → ℝ, ∫ x, f (L x) = c * ∫ x, f x := by
  refine ⟨(volume.map L).addHaarScalarFactor volume, Measure.addHaarScalarFactor_pos_of_isAddHaarMeasure _ _, fun f => ?_⟩
  --> f : E → ℝ
  --> ⊢ ∫ (x : E'), f (L x) = ↑((Measure.map (⇑L) volume).addHaarScalarFactor volume) * ∫ (x : E), f x
  have : ∫ x, f x ∂(volume.map L) = ∫ x, f (L x) := L.toHomeomorph.measurableEmbedding.integral_map f
  rw [← this]; conv_lhs => rw [Measure.isAddLeftInvariant_eq_smul (volume.map L) volume]
  --> ⊢ ∫ (x : E), f x ∂… volume • volume = ↑((Measure.map (⇑L) volume).addHaarScalarFactor volume) * ∫ (x : E), f x
  simp [NNReal.smul_def]
theorem LD.sq {v s} (h : LD v s g) (n : Nice f) : HI (fun x => g x * f x^2 + 2 * s x * f x * fderiv ℝ f x v) 0 :=
  (h.ibp (n.mul n)).cg (fun x => by rw [n.dmul n]; ring) rfl
def cut (k f : E → ℝ) (s : ℝ) (x : E) := k (s•x) * f x
theorem Cc.cut {k} (c : Cc k) (h : Nice f) {s : ℝ} (z : s ≠ 0) : Cc (cut k f s) := ⟨(c.d.comp (by fun_prop)).mul h.d, (c.c.comp_smul z).mul_right⟩
lemma cutC {k : E → ℝ} (d : Dec k) (c : Continuous k) (i : Integrable f) : ∃ F : ℝ → ℝ, Continuous F ∧ F 0 = k 0 * (∫ x, f x) ∧ ∀ s, HI (fun x => k (s•x) * f x) (F s) := by
  obtain ⟨C, b⟩ := d.bdd
  --> C : ℝ;  b : ∀ (x : E), |k x| ≤ C
  have j (s : ℝ) : Integrable fun x => k (s•x) * f x := i.bdd_mul (Continuous.aestronglyMeasurable (by fun_prop)) (.of_forall fun x => b _)
  refine ⟨fun s => ∫ x, k (s•x) * f x, ?_, by simp [integral_const_mul], fun s => hi _ (j s)⟩
  --> ⊢ Continuous fun s => ∫ (x : E), k (s • x) * f x
  exact continuous_of_dominated (fun s => (j s).1) (fun s => .of_forall fun x => by grw [norm_mul, norm_eq_abs, b]) (i.norm.const_mul C) (.of_forall fun x => by fun_prop)
theorem cut1 {k} (c : Cc k) (z : k 0 = 1) (h : Nice f) (v : Sg V) : Tendsto (fun s => ∫ x, V x * cut k f s x) (𝓝[≠] 0) (𝓝 (∫ x, V x * f x)) := by
  obtain ⟨F, a, b, d⟩ := cutC c.nice.f0 c.d.continuous (v.int h.f0)
  --> F : ℝ → ℝ;  a : Continuous F;  b : F 0 = k 0 * ∫ (x : E), V x * f x
  --> d : ∀ (s : ℝ), HI (fun x => k (s • x) * (V x * f x)) (F s)
  rw [z, one_mul] at b
  --> b : F 0 = ∫ (x : E), V x * f x
  exact ((a.tendsto' _ _ b).mono_left nhdsWithin_le_nhds).congr fun s => (d s).e.symm.trans (icg fun x => by unfold cut; /-> s : ℝ;  x : E  ⊢ k (s • x) * (V x * f x) = V x * (k (s • x) * f x) -/ ring)
theorem cut2 {k} (c : Cc k) (z : k 0 = 1) (h : Nice f) (v : Sg V) : Tendsto (fun s => ∫ x, V x * cut k f s x^2) (𝓝[≠] 0) (𝓝 (∫ x, V x * f x^2)) := by
  simpa only [cut, ← sq, mul_pow] using cut1 (k := fun x => k x*k x) ⟨c.d.mul c.d, c.c.mul_left⟩ (by simp [z]) (h.mul h) v
theorem cutD {k} (c : Cc k) (z : k 0 = 1) (h : Nice f) (v : E) : Tendsto (fun s => ∫ x, fderiv ℝ (cut k f s) x v^2) (𝓝[≠] 0) (𝓝 (∫ x, fderiv ℝ f x v^2)) := by
  have n := c.nice; have c0 := c.d.continuous; have c1 := c.d.continuous_fderiv one_ne_zero
  --> n : Nice k;  c0 : Continuous[PseudoMetricSpace.toUniformSpace.toTopologicalSpace, _] k
  --> c1 : Continuous[PseudoMetricSpace.toUniformSpace.toTopologicalSpace, _] (fderiv ℝ k)
  obtain ⟨F, a, b, d⟩ := cutC (k := fun x => k x^2) (f := fun x => fderiv ℝ f x v^2) (by cl) (by fun_prop) (by cl)
  --> F : ℝ → ℝ;  a : Continuous F;  b : F 0 = k 0 ^ 2 * ∫ (x : E), (fderiv ℝ f x) v ^ 2
  --> d : ∀ (s : ℝ), HI (fun x => k (s • x) ^ 2 * (fderiv ℝ f x) v ^ 2) (F s)
  obtain ⟨G, a1, -, d1⟩ := cutC (k := fun x => k x*fderiv ℝ k x v) (f := fun x => f x*fderiv ℝ f x v) (by cl) (by fun_prop) (by cl)
  --> G : ℝ → ℝ;  a1 : Continuous G
  --> d1 : ∀ (s : ℝ), HI (fun x => k (s • x) * (fderiv ℝ k (s • x)) v * (f x * (fderiv ℝ f x) v)) (G s)
  obtain ⟨H, a2, -, d2⟩ := cutC (k := fun x => fderiv ℝ k x v^2) (f := fun x => f x^2) (by cl) (by fun_prop) (by cl)
  --> H : ℝ → ℝ;  a2 : Continuous H
  --> d2 : ∀ (s : ℝ), HI (fun x => (fderiv ℝ k (s • x)) v ^ 2 * f x ^ 2) (H s)
  have : Continuous fun s => F s+2*s*G s+s^2*H s := by fun_prop
  refine ((this.tendsto' 0 _ (by simp [b, z])).mono_left nhdsWithin_le_nhds).congr fun s => (((d s).add ((d1 s).mul _)).add ((d2 s).mul _)).e.symm.trans (icg fun x => ?_)
  --> s : ℝ;  x : E
  --> ⊢ k (s • x) ^ 2 * (fderiv ℝ f x) v ^ 2 + 2 * s * (k (s • x) * (fderiv ℝ k (s • x)) v * (f x * (fderiv ℝ f x) v)) + s ^ 2 * ((fderiv ℝ k (s • x)) v ^ 2 * f x ^ 2) = (fderiv ℝ (cut k f s) x) v ^ 2
  have : HasFDerivAt (cut k f s) _ x := ((n.has _).comp x ((hasFDerivAt_id x).const_smul s)).fun_mul (h.has x)
  --> this : HasFDerivAt (cut k f s) ((k ∘ (s • id)) x • fderiv ℝ f x + f x • fderiv ℝ k ((s • id) x) ∘SL (s • ContinuousLinearMap.id ℝ E)) x
  rw [this.fderiv]; simp; /-> ⊢ … = (k (s • x) * (fderiv ℝ f x) v + f x * (s * (fderiv ℝ k (s • x)) v)) ^ 2 -/ ring
theorem param {α : Type} [MeasurableSpace α] {μ : Measure α} {φ : α → ℝ} (i : Integrable φ μ) (h : Cc f) {b : α → E} {L : α → E' →L[ℝ] E} (mb : AEStronglyMeasurable b μ) (mL : AEStronglyMeasurable L μ) {B : ℝ} (l : ∀ a, ‖L a‖ ≤ B) :
    ContDiff ℝ 1 (fun x => ∫ a, φ a * f (b a+L a x) ∂μ) ∧ ∀ x v, fderiv ℝ (fun x => ∫ a, φ a * f (b a+L a x) ∂μ) x v = ∫ a, φ a * fderiv ℝ f (b a+L a x) (L a v) ∂μ := by
  have c1 := h.d.continuous_fderiv one_ne_zero
  --> c1 : Continuous[PseudoMetricSpace.toUniformSpace.toTopologicalSpace, _] (fderiv ℝ f)
  obtain ⟨C, c⟩ := h.nice.f0.bdd; obtain ⟨D, d⟩ := (h.c.fderiv ℝ).exists_bound_of_continuous c1
  --> C : ℝ;  c : ∀ (x : E), |f x| ≤ C;  D : ℝ;  d : ∀ (x : E), ‖fderiv ℝ f x‖ ≤ D
  have D0 := (norm_nonneg _).trans (d 0)
  --> D0 : 0 ≤ D
  let F x a := φ a • (fderiv ℝ f (b a+L a x)).comp (L a)
  have m x : AEStronglyMeasurable (fun a => b a+L a x) μ := mb.add (mL.apply_continuousLinearMap x)
  have m1 x : AEStronglyMeasurable (F x) μ := i.1.smul ((ContinuousLinearMap.compL ℝ E' E ℝ).aestronglyMeasurable_comp₂ (c1.comp_aestronglyMeasurable (m x)) mL)
  have i0 x : Integrable (fun a => φ a * f (b a+L a x)) μ := i.mul_bdd (h.d.continuous.comp_aestronglyMeasurable (m x)) (.of_forall fun a => c _)
  have bd x a : ‖F x a‖ ≤ ‖φ a‖*(D*B) := by unfold F; /-> ⊢ ‖φ a • fderiv ℝ f (b a + (L a) x) ∘SL L a‖ ≤ ‖φ a‖ * (D * B) -/ grw [norm_smul, ContinuousLinearMap.opNorm_comp_le, d, l]
  have ib := i.norm.mul_const (D*B)
  --> ib : Integrable (fun x => ‖φ x‖ * (D * B)) μ
  have H x : HasFDerivAt (fun x => ∫ a, φ a * f (b a+L a x) ∂μ) (∫ a, F x a ∂μ) x :=
    hasFDerivAt_integral_of_dominated_of_fderiv_le univ_mem (.of_forall fun x => (i0 x).1) (i0 x) (m1 x) (.of_forall fun a x _ => bd x a) ib
      (.of_forall fun a x _ => ((h.nice.has _).comp x ((L a).hasFDerivAt.const_add (b a))).const_mul (φ a))
  refine ⟨contDiff_one_iff_hasFDerivAt.2 ⟨_, continuous_of_dominated m1 (fun x => .of_forall (bd x)) ib (.of_forall fun a => by unfold F; fun_prop), H⟩, fun x v => ?_⟩
  --> x v : E'
  rw [(H x).fderiv, ContinuousLinearMap.integral_apply (ib.mono' (m1 x) (.of_forall (bd x)))]; /-> ⊢ ∫ (x_1 : α), (F x x_1) v ∂μ = ∫ (a : α), φ a * (fderiv ℝ f (b a + (L a) x)) ((L a) v) ∂μ -/ rfl
section
variable {F : E × E' → ℝ}
theorem Cc.dsl (h : Cc F) (x z v) : fderiv ℝ (fun z => F (x,z)) z v = fderiv ℝ F (x,z) (0,v) :=
  congr($(((h.nice.has _).comp z (hasFDerivAt_prodMk_right x z)).fderiv) v)
theorem cptsl (h : HasCompactSupport F) (x) : HasCompactSupport fun z => F (x,z) :=
  .intro (h.image continuous_snd) fun z n => image_eq_zero_of_notMem_tsupport fun m => n ⟨_, m, rfl⟩
theorem Cc.sl (h : Cc F) (x) : Cc fun z => F (x,z) := ⟨h.d.comp (by fun_prop), cptsl h.c x⟩
theorem Cc.decsl (h : Cc F) (x v) : Dec fun z => fderiv ℝ F (x,z) v := .cpt (by have := h.d.continuous_fderiv one_ne_zero; fun_prop) (cptsl (h.c.fderiv_apply ℝ v) x)
theorem Cc.fib (h : Cc F) {φ : E' → ℝ} (p : Pol φ) : Cc (fun x => ∫ z, φ z * F (x,z)) ∧ ∀ x v, fderiv ℝ (fun x => ∫ z, φ z * F (x,z)) x v = ∫ z, φ z * fderiv ℝ F (x,z) (v,0) := by
  have K := h.c.image continuous_snd
  --> K : IsCompact (Prod.snd '' tsupport F)
  obtain ⟨C, n, -, b⟩ := p.b
  --> C : ℝ;  n : ℕ;  b : ∀ (x : E'), |φ x| ≤ C * (1 + ‖x‖) ^ n
  have i : IntegrableOn φ _ := Integrable.mono' (ContinuousOn.integrableOn_compact (μ := volume) (f := fun x => C*(1+‖x‖)^n) K (by fun_prop)) p.m.aestronglyMeasurable (.of_forall b)
  --> i : IntegrableOn φ (Prod.snd '' tsupport F) volume
  have := param (i.integrable_indicator K.measurableSet) h (b := fun z => (0,z)) (L := fun _ => .inl ℝ E E') (by fun_prop) (by fun_prop) fun _ => le_rfl
  --> this : (ContDiff ℝ 1 fun x => ∫ (a : E'), (Prod.snd '' tsupport F).indicator φ a * F ((0, a) + (ContinuousLinearMap.inl ℝ E E') x)) ∧ ∀ (x v : E), (fderiv ℝ (fun x => ∫ (a : E'), (Prod.snd '' tsupport F).indicator φ a * F ((0, a) + (ContinuousLinearMap.inl ℝ E E') x)) x) v = ∫ (a : E'), (Prod.snd '' tsupport F).indicator φ a * (fderiv ℝ F ((0, a) + (ContinuousLinearMap.inl ℝ E E') x)) ((ContinuousLinearMap.inl ℝ E E') v)
  have e (G : E × E' → ℝ) (g : ∀ p ∉ tsupport F, G p = 0) x z : (Prod.snd '' tsupport F).indicator φ z * G (x,z) = φ z * G (x,z) := by
    by_cases m : (x,z) ∈ tsupport F
    --> m : (x, z) ∈ tsupport F
    · rw [Set.indicator_of_mem (by exact ⟨_, m, rfl⟩)]
    --> m : (x, z) ∉ tsupport F
    · simp [g _ m]
  simp only [ContinuousLinearMap.inl_apply, Prod.mk_add_mk, zero_add, add_zero, e F fun _ => image_eq_zero_of_notMem_tsupport,
    fun v => e (fun p => fderiv ℝ F p v) fun p m => by simp [fderiv_of_notMem_tsupport ℝ m]] at this
  --> this : (ContDiff ℝ 1 fun x => ∫ (a : E'), φ a * F (x, a)) ∧ ∀ (x v : E), (fderiv ℝ (fun x => ∫ (a : E'), φ a * F (x, a)) x) v = ∫ (a : E'), φ a * (fderiv ℝ F (x, a)) (v, 0)
  refine ⟨⟨this.1, .intro (h.c.image continuous_fst) fun x n => ?_⟩, this.2⟩
  --> b : ∀ (x : E'), |φ x| ≤ C * (1 + ‖x‖) ^ n✝;  x : E;  n : x ∉ Prod.fst '' tsupport F
  --> ⊢ ∫ (z : E'), φ z * F (x, z) = 0
  have this z : F (x,z) = 0 := image_eq_zero_of_notMem_tsupport fun m => n ⟨_, m, rfl⟩
  simp [this]
theorem fub (F : E × E' → ℝ) (i : Integrable F := by cl) : HI (fun x => ∫ z, F (x,z)) (∫ p, F p) := ⟨i.integral_prod_left, (integral_prod F i).symm⟩
theorem fub' (F : E × E' → ℝ) (i : Integrable F := by cl) : HI (fun z => ∫ x, F (x,z)) (∫ p, F p) := ⟨i.integral_prod_right, (integral_prod_symm F i).symm⟩
end
def rt (f : E → ℝ) (e : ℝ) (x : E) := √(f x+e^2) - |e|
theorem Cc.rt (h : Cc f) (p : ∀ x, 0 ≤ f x) {e : ℝ} (z : e ≠ 0) : Cc (rt f e) :=
  ⟨((h.d.add contDiff_const).sqrt fun x => by have := p x; positivity).sub contDiff_const, h.c.comp_left (g := fun t => √(t+e^2)-|e|) (by simp [sqrt_sq_eq_abs])⟩
theorem Cc.drt (h : Cc f) (p : ∀ x, 0 ≤ f x) {e : ℝ} (z : e ≠ 0) (x v) : fderiv ℝ (Z.rt f e) x v^2 = fderiv ℝ f x v^2/(4*(f x+e^2)) := by
  have := p x
  --> this : 0 ≤ f x
  unfold Z.rt; rw [((((h.nice.has x).add_const (e^2)).sqrt (by positivity)).sub_const _).fderiv]
  --> ⊢ ((1 / (2 * √(f x + e ^ 2))) • fderiv ℝ f x) v ^ 2 = (fderiv ℝ f x) v ^ 2 / (4 * (f x + e ^ 2))
  simp [mul_pow, sq_sqrt (show 0 ≤ f x+e^2 by positivity)]; field_simp; /-> ⊢ (fderiv ℝ f x) v ^ 2 * 4 = 2 ^ 2 * (fderiv ℝ f x) v ^ 2 -/ ring
theorem rtLim (h : Cc f) (p : ∀ x, 0 ≤ f x) (v : Sg V) : Tendsto (fun e => ∫ x, V x * rt f e x^2) (𝓝[≠] 0) (𝓝 (∫ x, V x * f x)) := by
  have := v.m; have := h.nice.f0.m
  --> this✝ : Measurable V;  this : Measurable f
  refine (Continuous.tendsto' ?_ 0 _ (by simp [rt, p])).mono_left nhdsWithin_le_nhds
  --> ⊢ Continuous fun e => ∫ (x : E), V x * rt f e x ^ 2
  unfold rt
  --> ⊢ Continuous fun e => ∫ (x : E), V x * (√(f x + e ^ 2) - |e|) ^ 2
  refine continuous_of_dominated (fun e => Measurable.aestronglyMeasurable (by fun_prop)) (fun e => .of_forall fun x => ?_) (v.int h.nice.f0).norm (.of_forall fun x => by fun_prop)
  --> e : ℝ;  x : E  ⊢ ‖V x * (√(f x + e ^ 2) - |e|) ^ 2‖ ≤ ‖V x * f x‖
  have := p x
  --> this : 0 ≤ f x
  rw [norm_mul, norm_mul, norm_of_nonneg this, norm_of_nonneg (sq_nonneg _)]; gcongr
  --> ⊢ (√(f x + e ^ 2) - |e|) ^ 2 ≤ f x
  nlinarith [sq_sqrt (show 0 ≤ f x+e^2 by positivity), sq_abs e, abs_nonneg e, abs_le_sqrt (show e^2 ≤ f x+e^2 by linarith)]
theorem limLe {F G : ℝ → ℝ} {a b : ℝ} (h : Tendsto F (𝓝[≠] 0) (𝓝 a)) (k : Tendsto G (𝓝[≠] 0) (𝓝 b)) (l : ∀ s ≠ 0, F s ≤ G s) : a ≤ b :=
  le_of_tendsto_of_tendsto h k (eventually_nhdsWithin_of_forall l)
end Z
end
end
section
open MeasureTheory Filter Topology Real
open scoped RealInnerProductSpace
noncomputable section
set_option maxHeartbeats 1000000
namespace Z
open Numerics
open Finset (range mem_range sum_range_succ sum_range_zero sum_congr mul_sum sum_mul sum_add_distrib sum_sub_distrib sum_le_sum sum_nonneg sum_comm)
def bv (k : Fin 3) : Space := EuclideanSpace.single k 1
def gr (f : Space → ℝ) (x : Space) : Space := WithLp.toLp 2 fun k => fderiv ℝ f x (bv k)
def TT (f : Space → ℝ) := ∫ x, ‖gr f x‖^2
def un (x : Space) : Space := ‖x‖⁻¹ • x
theorem in3 (x y : Space) : ⟪x,y⟫ = x 0*y 0+x 1*y 1+x 2*y 2 := by simp [PiLp.inner_apply, Fin.sum_univ_three]; ring
theorem nsq (x : Space) : ‖x‖^2 = ⟪x,x⟫ := (real_inner_self_eq_norm_sq x).symm
theorem inbv (x : Space) (k) : ⟪bv k,x⟫ = x k := by simp [bv, EuclideanSpace.inner_single_left]
theorem sumbv (v : Space) : ∑ k, v k • bv k = v := by ext i; simp [bv, Pi.single_apply]
macro "co" : tactic => `(tactic| simp only [nsq, in3, PiLp.add_apply, PiLp.sub_apply, PiLp.smul_apply, PiLp.neg_apply, PiLp.zero_apply, smul_eq_mul])
macro "ex" : tactic => `(tactic| simp only [inner_add_left, inner_add_right, inner_sub_left, inner_sub_right, real_inner_smul_left, real_inner_smul_right, inner_zero_left, inner_zero_right, inner_neg_left, inner_neg_right])
theorem clm3 (L : Space →L[ℝ] ℝ) (v : Space) : L v = ⟪v, WithLp.toLp 2 fun k => L (bv k)⟫ := by
  conv_lhs => rw [← sumbv v]
  --> ⊢ L (∑ k, v.ofLp k • bv k) = ⟪v, WithLp.toLp 2 fun k => L (bv k)⟫
  simp [in3, Fin.sum_univ_three]
theorem fgr (f : Space → ℝ) (x v) : fderiv ℝ f x v = ⟪v, gr f x⟫ := clm3 _ _
theorem unle (x) : ‖un x‖ ≤ 1 := by simp [un, norm_smul, inv_mul_le_one]
theorem un1 {x} (h : x ≠ 0) : ‖un x‖ = 1 := by simp [un, norm_smul, h]
theorem unun {x} (h : x ≠ 0) : ⟪un x,un x⟫ = 1 := by simp [un1 h]
theorem unsm (x) : ‖x‖ • un x = x := by by_cases h : x = 0 <;> simp [un, h]
@[fun_prop] lemma unm : Measurable un := by unfold un; fun_prop
theorem aene (c : Space) : ∀ᵐ x : Space, x - c ≠ 0 := by simpa [sub_eq_zero] using Measure.ae_ne volume c
theorem ae0 : ∀ᵐ x : Space, x ≠ 0 := Measure.ae_ne volume 0
theorem aepl {e : Space} (h : e ≠ 0) : ∀ᵐ x : Space, ⟪e,x⟫ ≠ 0 := by
  have := Measure.addHaar_submodule volume (ℝ ∙ e)ᗮ (by simpa)
  --> this : volume ↑(ℝ ∙ e)ᗮ = 0
  filter_upwards [measure_eq_zero_iff_ae_notMem.1 this] with x h
  --> x : Space;  h : x ∉ ↑(ℝ ∙ e)ᗮ
  simpa [Submodule.mem_orthogonal_singleton_iff_inner_right] using h
theorem sg2 : Sg fun x : Space => (‖x‖^2)⁻¹ := by
  have i : IntegrableOn (fun x : Space => (‖x‖^2)⁻¹) (Metric.ball 0 1) := integrableOn_ball_of_norm_le_rpow (C := 1) (α := 2) (by simp) (by norm_num) (.of_forall fun x => by simp [rpow_neg]) (Measurable.aestronglyMeasurable (by fun_prop))
  have j := Sg.dom (f := (Metric.ball 0 1).indicator fun x : Space => (‖x‖^2)⁻¹) (.indicator (by fun_prop) measurableSet_ball) (.const 1) (i.integrable_indicator measurableSet_ball) (by simp)
  --> j : Sg ((Metric.ball 0 1).indicator fun x => (‖x‖ ^ 2)⁻¹)
  refine (j.add (Pol.const 1).sg).mono (by fun_prop) fun x => abs_le_abs_of_nonneg (by positivity) ?_
  --> x : Space  ⊢ (‖x‖ ^ 2)⁻¹ ≤ (Metric.ball 0 1).indicator (fun x => (‖x‖ ^ 2)⁻¹) x + 1
  by_cases h : ‖x‖ < 1 <;> simp [h]
  --> h : ¬‖x‖ < 1  ⊢ (‖x‖ ^ 2)⁻¹ ≤ 1
  exact inv_le_one_of_one_le₀ (by nlinarith)
theorem sg1 : Sg fun x : Space => ‖x‖⁻¹ := by
  convert sg2.pmul .norm0 using 2 with x; by_cases h : ‖x‖ = 0; simp [h]; /-> x : Space;  h : ¬‖x‖ = 0  ⊢ ‖x‖⁻¹ = ‖x‖ * (‖x‖ ^ 2)⁻¹ -/ field_simp
theorem sg1c (c : Space) : Sg fun x : Space => ‖x-c‖⁻¹ := sg1.shift c
theorem sg2c (c : Space) : Sg fun x : Space => (‖x-c‖^2)⁻¹ := sg2.shift c
structure VP (F : Space → Space) : Prop where
  p : ∀ k, Pol fun x => F x k
variable {f g s u d e V : Space → ℝ} {F G : Space → Space} {v : Space}
theorem Nice.vp (h : Nice f) : VP fun x => gr f x := ⟨fun _ => (h.f1 _).pol⟩
lemma VP.const (c) : VP fun _ => c := ⟨fun _ => .const _⟩
lemma VP.id : VP fun x => x := ⟨fun k => Pol.clm (EuclideanSpace.proj k : Space →L[ℝ] ℝ)⟩
lemma VP.sub (c) : VP fun x => x - c := ⟨fun k => (VP.id.p k).shift c⟩
lemma VP.un : VP fun x => un x := ⟨fun k => .bdd (by fun_prop) 1 fun x => (PiLp.norm_apply_le _ k).trans (unle x)⟩
lemma VP.unc (c) : VP fun x => Z.un (x-c) := ⟨fun k => (VP.un.p k).shift c⟩
lemma VP.inner (h : VP F) (k : VP G) : Pol fun x => ⟪F x,G x⟫ := by have := h.p; have := k.p; co; /-> this✝ : ∀ (k : Fin 3), Pol fun x => (F x).ofLp k;  this : ∀ (k : Fin 3), Pol fun x => (G x).ofLp k  ⊢ Pol fun x => (F x).ofLp 0 * (G x).ofLp 0 + (F x).ofLp 1 * (G x).ofLp 1 + (F x).ofLp 2 * (G x).ofLp 2 -/ cl
lemma Nice.gi (h : Nice f) (k : VP F) : Dec fun x => ⟪F x,gr f x⟫ := by have := k.p; simp only [in3, gr]; /-> this : ∀ (k : Fin 3), Pol fun x => (F x).ofLp k  ⊢ Dec fun x => (F x).ofLp 0 * (fderiv ℝ f x) (bv 0) + (F x).ofLp 1 * (fderiv ℝ f x) (bv 1) + (F x).ofLp 2 * (fderiv ℝ f x) (bv 2) -/ cl
lemma Nice.g2 (h : Nice f) : Dec fun x => ‖gr f x‖^2 := by simpa only [nsq] using h.gi h.vp
macro_rules | `(tactic| cl1) => `(tactic| first | ap sg1 | ap sg2 | ap sg1c | ap sg2c | ap VP.inner | ap Nice.gi | ap Nice.g2 | ((with_reducible show VP _); first | ap VP.const | ap VP.id | ap VP.sub | ap VP.un | ap VP.unc | ap Nice.vp))
theorem Nice.T (h : Nice f) : HI (fun x => ‖gr f x‖^2) (TT f) := hi _ h.g2.int
theorem TT0 (f) : 0 ≤ TT f := by unfold TT; /-> ⊢ 0 ≤ ∫ (x : Space), ‖gr f x‖ ^ 2 -/ positivity
theorem Nice.glin (h : Nice f) (k : Nice g) (a b : ℝ) (x) : gr (fun x => a*f x+b*g x) x = a•gr f x+b•gr g x := by ext i; /-> i : Fin 3  ⊢ (gr (fun x => a * f x + b * g x) x).ofLp i = (a • gr f x + b • gr g x).ofLp i -/ exact h.dlin k a b _ _
theorem Pol.inv {E : Type} [NormedAddCommGroup E] [NormedSpace ℝ E] [FiniteDimensional ℝ E] [MeasureSpace E] [BorelSpace E] [(volume : Measure E).IsAddHaarMeasure] {s : E → ℝ} (m : Measurable s) {c : ℝ} (p : 0 < c) (l : ∀ x, c ≤ s x) : Pol fun x => (s x)⁻¹ :=
  .bdd m.inv c⁻¹ fun x => by rw [abs_inv]; /-> ⊢ |s x|⁻¹ ≤ c⁻¹ -/ exact inv_anti₀ p ((l x).trans (le_abs_self _))
lemma LD.cg (h : LD v s g) (l : ∀ x, f x = g x) : LD v s f := by rwa [funext l]
lemma LD.const (c : ℝ) : LD v (fun _ => c) fun _ => 0 := ⟨by cl, by cl, .of_forall fun _ _ => hasDerivAt_const _ _⟩
lemma LD.add (h : LD v s g) (k : LD v u f) : LD v (fun x => s x+u x) fun x => g x+f x := ⟨h.p.add k.p, h.s'.add k.s', by filter_upwards [h.d,k.d] with p a b t using (a t).add (b t)⟩
lemma LD.mul (h : LD v s g) (k : LD v u f) : LD v (fun x => s x*u x) fun x => g x*u x+s x*f x := ⟨h.p.mul k.p, (h.s'.mulp k.p).add (k.s'.pmul h.p), by filter_upwards [h.d,k.d] with p a b t using (a t).mul (b t)⟩
lemma aeline (c : Space) (k) : ∀ᵐ p : Space, ∀ t : ℝ, ‖p+t•bv k-c‖ ≠ 0 := by
  filter_upwards [(measurePreserving_sub_right volume c).quasiMeasurePreserving.ae (aepl (e := bv (k+1)) (by simp [bv]))] with p h t z
  have := congr($(norm_eq_zero.1 z) (k+1))
  rw [inbv] at h; exact h (by simpa [bv] using this)
def Gr (s : Space → ℝ) (G : Space → Space) := ∀ k, LD (bv k) s fun x => G x k
def Dv (F : Space → Space) (d : Space → ℝ) := ∃ g : Fin 3 → Space → ℝ, (∀ k, LD (bv k) (fun x => F x k) (g k)) ∧ ∀ᵐ x, d x = ∑ k, g k x
theorem Gr.cg (h : Gr s G) (a : ∀ x, u x = s x) (l : ∀ x, F x = G x) : Gr u F := by rwa [funext l, funext a]
theorem Gr.const (c : ℝ) : Gr (fun _ => c) fun _ => 0 := fun _ => .const c
theorem Gr.add (h : Gr s G) (k : Gr u F) : Gr (fun x => s x+u x) fun x => G x+F x := fun i => (h i).add (k i)
theorem Gr.mul (h : Gr s G) (k : Gr u F) : Gr (fun x => s x*u x) fun x => u x•G x+s x•F x := fun i => ((h i).mul (k i)).cg fun x => by simp; /-> ⊢ u x * (G x).ofLp i = (G x).ofLp i * u x -/ ring
theorem Gr.aff (h : Gr s G) (a b : ℝ) : Gr (fun x => a+b*s x) fun x => b•G x := ((Gr.const a).add ((Gr.const b).mul h)).cg (by simp) (by simp)
theorem Gr.inv (h : Gr s G) {c : ℝ} (p : 0 < c) (l : ∀ x, c ≤ s x) : Gr (fun x => (s x)⁻¹) fun x => (-(s x)⁻¹^2)•G x := fun i => by
  --> ⊢ LD (bv i) (fun x => (s x)⁻¹) fun x => ((fun x => -(s x)⁻¹ ^ 2 • G x) x).ofLp i
  have a := Pol.inv (h i).p.m p l
  --> a : Pol fun x => (s x)⁻¹
  refine ⟨a, (h i).s'.pmul (a.pow 2).neg, ?_⟩
  --> ⊢ ∀ᵐ (p : Space), ∀ (t : ℝ), HasDerivAt (fun t => (s (p + t • bv i))⁻¹) (((fun x => -(s x)⁻¹ ^ 2 • G x) (p + t • bv i)).ofLp i) t
  filter_upwards [(h i).d] with x b t using ((b t).inv (p.trans_le (l _)).ne').congr_deriv (by simp; /-> x : Space;  b : ∀ (t : ℝ), HasDerivAt (fun t => s (x + t • bv i)) ((G (x + t • bv i)).ofLp i) t;  t : ℝ  ⊢ -(G (x + t • bv i)).ofLp i / s (x + t • bv i) ^ 2 = -((s (x + t • bv i) ^ 2)⁻¹ * (G (x + t • bv i)).ofLp i) -/ ring)
theorem Gr.sqrt (h : Gr s G) {c : ℝ} (p : 0 < c) (l : ∀ x, c ≤ s x) : Gr (fun x => √(s x)) fun x => ((√(s x))⁻¹/2)•G x := fun i => by
  --> ⊢ LD (bv i) (fun x => √(s x)) fun x => ((fun x => ((√(s x))⁻¹ / 2) • G x) x).ofLp i
  have a := Pol.inv (h i).p.m.sqrt (sqrt_pos.2 p) fun x => sqrt_le_sqrt (l x)
  --> a : Pol fun x => (√(s x))⁻¹
  refine ⟨((h i).p.add (.const 1)).mono (h i).p.m.sqrt fun x => abs_le_abs_of_nonneg (sqrt_nonneg _) (by nlinarith [sq_sqrt (p.le.trans (l x)), sq_nonneg (√(s x)-1)]), (h i).s'.pmul (a.divc 2), ?_⟩
  --> ⊢ ∀ᵐ (p : Space), ∀ (t : ℝ), HasDerivAt (fun t => √(s (p + t • bv i))) (((fun x => ((√(s x))⁻¹ / 2) • G x) (p + t • bv i)).ofLp i) t
  filter_upwards [(h i).d] with x b t using ((b t).sqrt (p.trans_le (l _)).ne').congr_deriv (by simp; /-> x : Space;  b : ∀ (t : ℝ), HasDerivAt (fun t => s (x + t • bv i)) ((G (x + t • bv i)).ofLp i) t;  t : ℝ  ⊢ (G (x + t • bv i)).ofLp i / (2 * √(s (x + t • bv i))) = (√(s (x + t • bv i)))⁻¹ / 2 * (G (x + t • bv i)).ofLp i -/ ring)
theorem Gr.lin (e c : Space) : Gr (fun x => ⟪e,x-c⟫) fun _ => e := fun i => ⟨by cl, by cl, .of_forall fun p t =>
  ((hasDerivAt_const t e).inner ℝ ((((hasDerivAt_id t).smul_const (bv i)).const_add p).sub_const c)).congr_deriv (by simp [← inbv, real_inner_comm])⟩
theorem Gr.norm (c : Space) : Gr (fun x => ‖x-c‖) fun x => un (x-c) := fun i => ⟨by cl, ((VP.unc c).p i).sg, by
  --> ⊢ ∀ᵐ (p : Space), ∀ (t : ℝ), HasDerivAt (fun t => ‖p + t • bv i - c‖) (((fun x => un (x - c)) (p + t • bv i)).ofLp i) t
  filter_upwards [aeline c i] with p h t
  --> p : Space;  h : ∀ (t : ℝ), ‖p + t • bv i - c‖ ≠ 0;  t : ℝ
  --> ⊢ HasDerivAt (fun t => ‖p + t • bv i - c‖) ((un (p + t • bv i - c)).ofLp i) t
  have := ((((hasDerivAt_id' t).smul_const (bv i)).const_add p).sub_const c).norm_sq.sqrt (pow_ne_zero 2 (h t))
  --> this : HasDerivAt (fun y => √(‖p + y • bv i - c‖ ^ 2)) (2 * ⟪p + t • bv i - c, 1 • bv i⟫ / (2 * √(‖p + t • bv i - c‖ ^ 2))) t
  simp only [sqrt_sq (norm_nonneg _)] at this
  --> this : HasDerivAt (fun y => ‖p + y • bv i - c‖) (2 * ⟪p + t • bv i - c, 1 • bv i⟫ / (2 * ‖p + t • bv i - c‖)) t
  exact this.congr_deriv (by rw [real_inner_comm, one_smul, inbv]; simp only [un, PiLp.smul_apply, smul_eq_mul]; /-> ⊢ 2 * (p + t • bv i - c).ofLp i / (2 * ‖p + t • bv i - c‖) = ‖p + t • bv i - c‖⁻¹ * (p + t • bv i - c).ofLp i -/ ring)⟩
theorem Gr.cos (e c : Space) : Gr (fun x => ⟪e,un (x-c)⟫) fun x => ‖x-c‖⁻¹•(e-⟪e,un (x-c)⟫•un (x-c)) := fun i => ⟨by cl, by have := (VP.unc c).p; co; cl, by
  --> ⊢ ∀ᵐ (p : Space), ∀ (t : ℝ), HasDerivAt (fun t => ⟪e, un (p + t • bv i - c)⟫) (((fun x => ‖x - c‖⁻¹ • (e - ⟪e, un (x - c)⟫ • un (x - c))) (p + t • bv i)).ofLp i) t
  filter_upwards [aeline c i, (Gr.norm c i).d, (Gr.lin e c i).d] with p h a b t
  --> p : Space;  h : ∀ (t : ℝ), ‖p + t • bv i - c‖ ≠ 0
  --> a : ∀ (t : ℝ), HasDerivAt (fun t => ‖p + t • bv i - c‖) ((un (p + t • bv i - c)).ofLp i) t
  --> b : ∀ (t : ℝ), HasDerivAt (fun t => ⟪e, p + t • bv i - c⟫) (e.ofLp i) t;  t : ℝ
  --> ⊢ HasDerivAt … ((‖p + t • bv i - c‖⁻¹ • (e - ⟪e, un (p + t • bv i - c)⟫ • un (p + t • bv i - c))).ofLp i) t
  simp only [un, real_inner_smul_right]
  --> ⊢ HasDerivAt (fun t => ‖p + t • bv i - c‖⁻¹ * ⟪e, p + t • bv i - c⟫) ((‖p + t • bv i - c‖⁻¹ • (e - (‖p + t • bv i - c‖⁻¹ * ⟪e, p + t • bv i - c⟫) • ‖p + t • bv i - c‖⁻¹ • (p + t • bv i - c))).ofLp i) t
  exact (((a t).fun_inv (h t)).mul (b t)).congr_deriv (by unfold un; simp only [PiLp.smul_apply, PiLp.sub_apply, smul_eq_mul]; /-> ⊢ -(‖p + t • bv i - c‖⁻¹ * ((p + t • bv i).ofLp i - c.ofLp i)) / ‖p + t • bv i - c‖ ^ 2 * ⟪e, p + t • bv i - c⟫ + ‖p + t • bv i - c‖⁻¹ * e.ofLp i = ‖p + t • bv i - c‖⁻¹ * (e.ofLp i - … * (‖p + t • bv i - c‖⁻¹ * ((p + t • bv i).ofLp i - c.ofLp i))) -/ ring)⟩
theorem Gr.rinv (c : Space) {a : ℝ} (h : 0 < a) : Gr (fun x => (‖x-c‖+a)⁻¹) fun x => (-(‖x-c‖+a)⁻¹^2)•un (x-c) :=
  (((Gr.norm c).add (.const a)).inv h (by simp)).cg (by simp) (by simp)
theorem Dv.cg (h : Dv F d) (a : ∀ x, G x = F x) (l : ∀ᵐ x, e x = d x) : Dv G e := by
  rw [funext a]; obtain ⟨g, a, b⟩ := h; /-> g : Fin 3 → Space → ℝ;  a : ∀ (k : Fin 3), LD (bv k) (fun x => (F x).ofLp k) (g k);  b : ∀ᵐ (x : Space), d x = ∑ k, g k x  ⊢ Dv F e -/ exact ⟨g, a, EventuallyEq.trans l b⟩
theorem Dv.const (c : Space) : Dv (fun _ => c) fun _ => 0 := ⟨_, fun _ => .const _, by simp⟩
theorem Dv.id (c : Space) : Dv (fun x => x-c) fun _ => 3 := ⟨fun k _ => bv k k, fun k => by simpa only [inbv] using Gr.lin (bv k) c k, by simp [bv]⟩
theorem Dv.un (c : Space) : Dv (fun x => un (x-c)) fun x => 2/‖x-c‖ := by
  have := fun k => Gr.cos (bv k) c k
  --> this : ∀ (k : Fin 3), LD (bv k) (fun x => ⟪bv k, Z.un (x - c)⟫) fun x => ((fun x => ‖x - c‖⁻¹ • (bv k - ⟪bv k, Z.un (x - c)⟫ • Z.un (x - c))) x).ofLp k
  simp only [inbv] at this
  --> this : ∀ (k : Fin 3), LD (bv k) (fun x => (Z.un (x - c)).ofLp k) fun x => (‖x - c‖⁻¹ • (bv k - (Z.un (x - c)).ofLp k • Z.un (x - c))).ofLp k
  refine ⟨_, this, (aene c).mono fun x h => ?_⟩
  --> x : Space;  h : x - c ≠ 0
  --> ⊢ (fun x => 2 / ‖x - c‖) x = ∑ k, (‖x - c‖⁻¹ • (bv k - (Z.un (x - c)).ofLp k • Z.un (x - c))).ofLp k
  have := unun h; rw [in3] at this; simp [Fin.sum_univ_three, bv]; /-> this : (Z.un (x - c)).ofLp 0 * (Z.un (x - c)).ofLp 0 + (Z.un (x - c)).ofLp 1 * (Z.un (x - c)).ofLp 1 + (Z.un (x - c)).ofLp 2 * (Z.un (x - c)).ofLp 2 = 1  ⊢ 2 / ‖x - c‖ = ‖x - c‖⁻¹ * (1 - (Z.un (x - c)).ofLp 0 * (Z.un (x - c)).ofLp 0) + ‖x - c‖⁻¹ * (1 - (Z.un (x - c)).ofLp 1 * (Z.un (x - c)).ofLp 1) + ‖x - c‖⁻¹ * (1 - (Z.un (x - c)).ofLp 2 * (Z.un (x - c)).ofLp 2) -/ linear_combination ‖x-c‖⁻¹*this
theorem Dv.add (h : Dv F d) (k : Dv G e) : Dv (fun x => F x+G x) fun x => d x+e x := by
  obtain ⟨g, a, b⟩ := h; obtain ⟨g', a', b'⟩ := k
  --> g : Fin 3 → Space → ℝ;  a : ∀ (k : Fin 3), LD (bv k) (fun x => (F x).ofLp k) (g k)
  --> b : ∀ᵐ (x : Space), d x = ∑ k, g k x;  g' : Fin 3 → Space → ℝ
  --> a' : ∀ (k : Fin 3), LD (bv k) (fun x => (G x).ofLp k) (g' k);  b' : ∀ᵐ (x : Space), e x = ∑ k, g' k x
  exact ⟨_, fun i => (a i).add (a' i), by filter_upwards [b,b'] with x b c; /-> x : Space;  b : d x = ∑ k, g k x;  c : e x = ∑ k, g' k x  ⊢ d x + e x = ∑ k, (g k x + g' k x) -/ rw [b,c,sum_add_distrib]⟩
theorem Gr.smul (k : Gr s G) (h : Dv F d) : Dv (fun x => s x•F x) fun x => ⟪G x,F x⟫+s x*d x := by
  obtain ⟨g, a, b⟩ := h
  --> g : Fin 3 → Space → ℝ;  a : ∀ (k : Fin 3), LD (bv k) (fun x => (F x).ofLp k) (g k)
  --> b : ∀ᵐ (x : Space), d x = ∑ k, g k x
  exact ⟨fun i x => G x i*F x i+s x*g i x, fun i => (k i).mul (a i), b.mono fun x b => by simp only [b, in3, Fin.sum_univ_three]; /-> x : Space;  b : d x = ∑ k, g k x  ⊢ (G x).ofLp 0 * (F x).ofLp 0 + (G x).ofLp 1 * (F x).ofLp 1 + (G x).ofLp 2 * (F x).ofLp 2 + s x * (g 0 x + g 1 x + g 2 x) = (G x).ofLp 0 * (F x).ofLp 0 + s x * g 0 x + ((G x).ofLp 1 * (F x).ofLp 1 + s x * g 1 x) + ((G x).ofLp 2 * (F x).ofLp 2 + s x * g 2 x) -/ ring⟩
theorem Dv.ibp (h : Dv F d) (n : Nice f) : HI (fun x => d x*f x+⟪F x,gr f x⟫) 0 := by
  obtain ⟨g, a, b⟩ := h
  --> g : Fin 3 → Space → ℝ;  a : ∀ (k : Fin 3), LD (bv k) (fun x => (F x).ofLp k) (g k)
  --> b : ∀ᵐ (x : Space), d x = ∑ k, g k x
  have := HI.sum .univ fun k _ => (a k).ibp n
  --> this : HI (fun x => ∑ i, (g i x * f x + (F x).ofLp i * (fderiv ℝ f x) (bv i))) (∑ i, 0)
  have e : (fun x => ∑ k, (g k x*f x+F x k*fderiv ℝ f x (bv k))) =ᵐ[volume] fun x => d x*f x+⟪F x,gr f x⟫ := b.mono fun x b => by simp only [b, in3, gr, Fin.sum_univ_three]; /-> x : Space;  b : d x = ∑ k, g k x  ⊢ g 0 x * f x + (F x).ofLp 0 * (fderiv ℝ f x) (bv 0) + (g 1 x * f x + (F x).ofLp 1 * (fderiv ℝ f x) (bv 1)) + (g 2 x * f x + (F x).ofLp 2 * (fderiv ℝ f x) (bv 2)) = (g 0 x + g 1 x + g 2 x) * f x + ((F x).ofLp 0 * (fderiv ℝ f x) (bv 0) + (F x).ofLp 1 * (fderiv ℝ f x) (bv 1) + (F x).ofLp 2 * (fderiv ℝ f x) (bv 2)) -/ ring
  exact ⟨this.i.congr e, by rw [← integral_congr_ae e, this.e]; /-> ⊢ ∑ i, 0 = 0 -/ simp⟩
theorem Nice.gmul (h : Nice f) (k : Nice g) (x) : gr (fun x => f x*g x) x = f x•gr g x+g x•gr f x := by ext i; /-> i : Fin 3  ⊢ (gr (fun x => f x * g x) x).ofLp i = (f x • gr g x + g x • gr f x).ofLp i -/ exact h.dmul k _ _
theorem Dv.sq (h : Dv F d) (n : Nice f) : HI (fun x => d x*f x^2+2*f x*⟪F x,gr f x⟫) 0 := (h.ibp (n.mul n)).cg (fun x => by rw [n.gmul n]; ex; ring) rfl
theorem sqv (a : ℝ) (F p : Space) : 0 ≤ ‖p‖^2+2*a*⟪F,p⟫+⟪F,F⟫*a^2 := (sq_nonneg ‖p+a•F‖).trans_eq (by co; /-> ⊢ (p.ofLp 0 + a * F.ofLp 0) * (p.ofLp 0 + a * F.ofLp 0) + (p.ofLp 1 + a * F.ofLp 1) * (p.ofLp 1 + a * F.ofLp 1) + (p.ofLp 2 + a * F.ofLp 2) * (p.ofLp 2 + a * F.ofLp 2) = p.ofLp 0 * p.ofLp 0 + p.ofLp 1 * p.ofLp 1 + p.ofLp 2 * p.ofLp 2 + 2 * a * (F.ofLp 0 * p.ofLp 0 + F.ofLp 1 * p.ofLp 1 + F.ofLp 2 * p.ofLp 2) + (F.ofLp 0 * F.ofLp 0 + F.ofLp 1 * F.ofLp 1 + F.ofLp 2 * F.ofLp 2) * a ^ 2 -/ ring)
theorem Dv.barta (h : Dv F d) (n : Nice f) (v : Sg V) {t : ℝ} (p : 0 ≤ t) (l : ∀ᵐ x, 0 ≤ t*(d x-⟪F x,F x⟫)+V x) : 0 ≤ t*TT f+∫ x, V x*f x^2 := by
  have := ((h.sq n).mul (-t)).lea ((n.T.mul t).add (hi fun x => V x*f x^2)) (l.mono fun x l => by
    --> x : Space;  l : 0 ≤ t * (d x - ⟪F x, F x⟫) + V x
    --> ⊢ -t * (d x * f x ^ 2 + 2 * f x * ⟪F x, gr f x⟫) ≤ t * ‖gr f x‖ ^ 2 + V x * f x ^ 2
    nlinarith [mul_nonneg l (sq_nonneg (f x)), mul_nonneg p (sqv (f x) (F x) (gr f x))])
  --> this : -t * 0 ≤ t * TT f + ∫ (x : Space), V x * f x ^ 2
  linarith
theorem dct {W : ℝ → Space → ℝ} (m : ∀ e, Measurable (W e)) (i : Integrable g) (b : ∀ e, ∀ᵐ x, |W e x| ≤ g x) (c : ∀ᵐ x, ContinuousAt (W · x) 0) : Tendsto (fun e => ∫ x, W e x) (𝓝[≠] 0) (𝓝 (∫ x, W 0 x)) :=
  (continuousAt_of_dominated (.of_forall fun e => (m e).aestronglyMeasurable) (.of_forall b) i c).tendsto.mono_left nhdsWithin_le_nhds
theorem hardy (n : Nice f) (c : Space) : ∫ x, (‖x-c‖^2)⁻¹*f x^2 ≤ 4*TT f := by
  have m := n.f0.m
  --> m : Measurable f
  have := dct (W := fun e x => ((‖x-c‖+|e|)^2)⁻¹*f x^2) (g := fun x => (‖x-c‖^2)⁻¹*f x^2) (by fun_prop) (by cl)
    (fun e => (aene c).mono fun x h => by have := norm_pos_iff.2 h; rw [abs_of_nonneg (by positivity)]; gcongr; /-> e : ℝ;  x : Space;  h : x - c ≠ 0;  this : 0 < ‖x - c‖  ⊢ ‖x - c‖ ≤ ‖x - c‖ + |e| -/ simp)
    ((aene c).mono fun x h => by have := norm_pos_iff.2 h; /-> x : Space;  h : x - c ≠ 0;  this : 0 < ‖x - c‖  ⊢ ContinuousAt (fun x_1 => ((‖x - c‖ + |x_1|) ^ 2)⁻¹ * f x ^ 2) 0 -/ fun_prop (disch := positivity))
  --> this : Tendsto (fun e => ∫ (x : Space), ((‖x - c‖ + |e|) ^ 2)⁻¹ * f x ^ 2) (𝓝[≠] 0) (𝓝 (∫ (x : Space), ((‖x - c‖ + |0|) ^ 2)⁻¹ * f x ^ 2))
  simp only [abs_zero, add_zero] at this
  --> this : Tendsto … (𝓝[≠] 0) (𝓝 (∫ (x : Space), (‖x - c‖ ^ 2)⁻¹ * f x ^ 2))
  refine limLe this tendsto_const_nhds fun e z => ?_
  --> e : ℝ;  z : e ≠ 0  ⊢ ∫ (x : Space), ((‖x - c‖ + |e|) ^ 2)⁻¹ * f x ^ 2 ≤ 4 * TT f
  have z := abs_pos.2 z
  --> z : 0 < |e|
  have p := (Gr.rinv c z 0).p
  --> p : Pol fun x => (‖x - c‖ + |e|)⁻¹
  have := (((Gr.rinv c z).aff 0 (1/2)).smul (.un c)).barta n (V := fun x => -(‖x-c‖+|e|)⁻¹^2) (by cl) (t := 4) (by simp) ((aene c).mono fun x h => by
    --> x : Space;  h : x - c ≠ 0
    --> ⊢ 0 ≤ 4 * (⟪(1 / 2) • -(‖x - c‖ + |e|)⁻¹ ^ 2 • un (x - c), un (x - c)⟫ + (0 + 1 / 2 * (‖x - c‖ + |e|)⁻¹) * (2 / ‖x - c‖) - ⟪(0 + 1 / 2 * (‖x - c‖ + |e|)⁻¹) • un (x - c), (0 + 1 / 2 * (‖x - c‖ + |e|)⁻¹) • un (x - c)⟫) + -(‖x - c‖ + |e|)⁻¹ ^ 2
    have := norm_pos_iff.2 h
    --> this : 0 < ‖x - c‖
    ex; rw [unun h]; field_simp; /-> ⊢ 0 * 2 ^ 2 * ‖x - c‖ * (‖x - c‖ + |e|) ^ 2 ≤ 4 * (2 * (-‖x - c‖ + 2 * (‖x - c‖ + |e|) * (0 * 2 * (‖x - c‖ + |e|) + 1)) - ‖x - c‖ * (0 * 2 * (‖x - c‖ + |e|) + 1) ^ 2) + -(2 ^ 2 * ‖x - c‖) -/ nlinarith)
  --> this : 0 ≤ 4 * TT f + ∫ (x : Space), -(‖x - c‖ + |e|)⁻¹ ^ 2 * f x ^ 2
  simpa [integral_neg] using this
theorem oddB0 (h : Cc f) {e : Space} (e1 : ‖e‖ = 1) (z : ∀ x, ⟪e,x⟫ = 0 → f x = 0) (v : Sg V) {t p q b : ℝ} (t0 : 0 ≤ t) (p0 : 0 ≤ p) (q0 : 0 ≤ q) (b0 : 0 < b)
    (l : ∀ x ≠ 0, 0 ≤ t*(4*(p+q/(‖x‖+b))/‖x‖-(q/(‖x‖+b)^2+(p+q/(‖x‖+b))^2))+V x) : 0 ≤ t*TT f+∫ x, V x*f x^2 := by
  have n := h.nice; have m := n.f0.m
  --> n : Nice f;  m : Measurable f
  have ee : ⟪e,e⟫ = 1 := by simp [e1]
  have ae := aepl (e := e) (by rintro rfl; /-> e1 : ‖0‖ = 1;  z : ∀ (x : Space), ⟪0, x⟫ = 0 → f x = 0;  ee : ⟪0, 0⟫ = 1  ⊢ False -/ simp at e1)
  --> ae : ∀ᵐ (x : Space), ⟪e, x⟫ ≠ 0
  obtain ⟨K, k⟩ := h.d.lipschitzWith_of_hasCompactSupport h.c one_ne_zero
  --> K : NNReal;  k : LipschitzWith K f
  have i : Integrable fun x => (f x/⟪e,x⟫)^2 := by
    refine IntegrableOn.integrable_of_forall_notMem_eq_zero (s := tsupport f) ?_ fun x h => by simp [image_eq_zero_of_notMem_tsupport h]
    --> ⊢ IntegrableOn (fun x => (f x / ⟪e, x⟫) ^ 2) (tsupport f) volume
    refine Measure.integrableOn_of_bounded (M := K^2) h.c.measure_lt_top.ne (Measurable.aestronglyMeasurable (by fun_prop)) (.of_forall fun x => ?_)
    --> x : Space  ⊢ ‖(f x / ⟪e, x⟫) ^ 2‖ ≤ ↑K ^ 2
    have := k.dist_le_mul x (x-⟪e,x⟫•e)
    --> this : dist (f x) (f (x - ⟪e, x⟫ • e)) ≤ ↑K * dist x (x - ⟪e, x⟫ • e)
    rw [z (x-_) (by ex; rw [ee]; ring)] at this
    --> this : dist (f x) 0 ≤ ↑K * dist x (x - ⟪e, x⟫ • e)
    rw [norm_pow, norm_div]; gcongr; /-> ⊢ ‖f x‖ / ‖⟪e, x⟫‖ ≤ ↑K -/ exact div_le_of_le_mul₀ (by simp) (by simp) (by simpa [norm_smul, e1] using this)
  have pb : Pol fun x : Space => (‖x‖+b)⁻¹ := .inv (by fun_prop) b0 (by simp)
  have := dct (W := fun a x => (a^2*(⟪e,x⟫^2+a^2)⁻¹)*((⟪e,x⟫^2+a^2)⁻¹+2*(p+q*(‖x‖+b)⁻¹)/‖x‖)*f x^2) (g := fun x => (f x/⟪e,x⟫)^2+2*(p+q*(‖x‖+b)⁻¹)/‖x‖*f x^2) (by fun_prop) (by cl)
    (fun a => ae.mono fun x h => by
      --> a : ℝ;  x : Space;  h : ⟪e, x⟫ ≠ 0
      --> ⊢ |a ^ 2 * (⟪e, x⟫ ^ 2 + a ^ 2)⁻¹ * ((⟪e, x⟫ ^ 2 + a ^ 2)⁻¹ + 2 * (p + q * (‖x‖ + b)⁻¹) / ‖x‖) * f x ^ 2| ≤ (f x / ⟪e, x⟫) ^ 2 + 2 * (p + q * (‖x‖ + b)⁻¹) / ‖x‖ * f x ^ 2
      rw [abs_of_nonneg (by positivity)]
      --> ⊢ a ^ 2 * (⟪e, x⟫ ^ 2 + a ^ 2)⁻¹ * ((⟪e, x⟫ ^ 2 + a ^ 2)⁻¹ + 2 * (p + q * (‖x‖ + b)⁻¹) / ‖x‖) * f x ^ 2 ≤ (f x / ⟪e, x⟫) ^ 2 + 2 * (p + q * (‖x‖ + b)⁻¹) / ‖x‖ * f x ^ 2
      calc _ ≤ 1*((⟪e,x⟫^2)⁻¹+2*(p+q*(‖x‖+b)⁻¹)/‖x‖)*f x^2 := by
            gcongr; exact div_le_one_of_le₀ (by nlinarith) (by positivity); /-> ⊢ ⟪e, x⟫ ^ 2 ≤ ⟪e, x⟫ ^ 2 + a ^ 2 -/ nlinarith
        _ = _ := by ring)
    (ae.mono fun x h => by fun_prop (disch := positivity))
  --> this : Tendsto (fun e_1 => ∫ (x : Space), e_1 ^ 2 * (⟪e, x⟫ ^ 2 + e_1 ^ 2)⁻¹ * ((⟪e, x⟫ ^ 2 + e_1 ^ 2)⁻¹ + 2 * (p + q * (‖x‖ + b)⁻¹) / ‖x‖) * f x ^ 2) (𝓝[≠] 0) (𝓝 (∫ (x : Space), 0 ^ 2 * (⟪e, x⟫ ^ 2 + 0 ^ 2)⁻¹ * ((⟪e, x⟫ ^ 2 + 0 ^ 2)⁻¹ + 2 * (p + q * (‖x‖ + b)⁻¹) / ‖x‖) * f x ^ 2))
  have := limLe (tendsto_const_nhds (x := 0)) ((this.const_mul t).const_add (t*TT f+∫ x, V x*f x^2)) fun a z => by
    --> a : ℝ;  z : a ≠ 0
    --> ⊢ 0 ≤ (t * TT f + ∫ (x : Space), V x * f x ^ 2) + t * ∫ (x : Space), a ^ 2 * (⟪e, x⟫ ^ 2 + a ^ 2)⁻¹ * ((⟪e, x⟫ ^ 2 + a ^ 2)⁻¹ + 2 * (p + q * (‖x‖ + b)⁻¹) / ‖x‖) * f x ^ 2
    have a0 : 0 < a^2 := by positivity
    have pa : Pol fun x : Space => (⟪e,x⟫^2+a^2)⁻¹ := .inv (by fun_prop) a0 (by simp [sq_nonneg])
    have L := Gr.lin e 0
    --> L : Gr (fun x => ⟪e, x - 0⟫) fun x => e
    have := ((((Gr.rinv 0 b0).aff p q).smul (.un 0)).add ((L.mul (((L.mul L).add (.const (a^2))).inv a0 (by simp [mul_self_nonneg]))).smul (.const (-e)))).barta n
      (V := fun x => V x+t*((a^2*(⟪e,x⟫^2+a^2)⁻¹)*((⟪e,x⟫^2+a^2)⁻¹+2*(p+q*(‖x‖+b)⁻¹)/‖x‖))) (by cl) t0 (ae0.mono fun x h => (l x h).trans_eq (by
        --> x : Space;  h : x ≠ 0  ⊢ (long)
        have := norm_pos_iff.2 h
        --> this : 0 < ‖x‖  ⊢ (long)
        simp only [sub_zero]; ex; simp only [unun h, ee]; unfold un; ex; rw [real_inner_comm e x]; field_simp; ring))
    --> this : 0 ≤ t * TT f + ∫ (x : Space), (V x + t * (a ^ 2 * (⟪e, x⟫ ^ 2 + a ^ 2)⁻¹ * ((⟪e, x⟫ ^ 2 + a ^ 2)⁻¹ + 2 * (p + q * (‖x‖ + b)⁻¹) / ‖x‖))) * f x ^ 2
    rw [add_assoc]; /-> ⊢ 0 ≤ t * TT f + ((∫ (x : Space), V x * f x ^ 2) + …) -/ refine this.trans_eq (congrArg _ (HI.eq (hi _) ((hi _).add ((hi _).mul t)) fun x => by ring))
  --> this : 0 ≤ (t * TT f + ∫ (x : Space), V x * f x ^ 2) + t * ∫ (x : Space), …
  simpa using this
theorem cutT {k} (c : Cc k) (z : k 0 = 1) (h : Nice f) : Tendsto (fun s => TT (cut k f s)) (𝓝[≠] 0) (𝓝 (TT f)) := by
  have e {f} (h : Nice f) : TT f = ∑ k, ∫ x, fderiv ℝ f x (bv k)^2 := h.T.eq (.sum _ fun k _ => hi _) fun x => by co; /-> h✝ : Nice f✝;  x : Space  ⊢ (gr f x).ofLp 0 * (gr f x).ofLp 0 + (gr f x).ofLp 1 * (gr f x).ofLp 1 + (gr f x).ofLp 2 * (gr f x).ofLp 2 = ∑ i, (fderiv ℝ f x) (bv i) ^ 2 -/ simp [gr, Fin.sum_univ_three, sq]
  rw [e h]; /-> ⊢ Tendsto (fun s => TT (cut k f s)) (𝓝[≠] 0) (𝓝 (∑ k, ∫ (x : Space), (fderiv ℝ f x) (bv k) ^ 2)) -/ exact (tendsto_finsetSum _ fun k _ => cutD c z h _).congr' (eventually_nhdsWithin_of_forall fun s z => (e (c.cut h z).nice).symm)
theorem bump (E : Type) [NormedAddCommGroup E] [NormedSpace ℝ E] [FiniteDimensional ℝ E] : ∃ k : E → ℝ, Cc k ∧ k 0 = 1 ∧ ContDiff ℝ (⊤:ℕ∞) k :=
  let b : ContDiffBump (0:E) := default
  ⟨b, ⟨b.contDiff (n := 1), b.hasCompactSupport⟩, b.one_of_mem_closedBall (by simp [b.rIn_pos.le]), b.contDiff⟩
theorem griso (f : Space → ℝ) (R : Space ≃ₗᵢ[ℝ] Space) (x) : R (gr (fun x => f (R x)) x) = gr f (R x) := by
  refine ext_inner_left ℝ fun v => ?_
  --> v : Space  ⊢ ⟪v, R (gr (fun x => f (R x)) x)⟫ = ⟪v, gr f (R x)⟫
  obtain ⟨v, rfl⟩ := R.surjective v
  --> ⊢ ⟪R v, R (gr (fun x => f (R x)) x)⟫ = ⟪R v, gr f (R x)⟫
  rw [R.inner_map_map, ← fgr, ← fgr]; /-> ⊢ (fderiv ℝ (fun x => f (R x)) x) v = (fderiv ℝ f (R x)) (R v) -/ exact dequiv f R.toContinuousLinearEquiv x v
theorem iiso (R : Space ≃ₗᵢ[ℝ] Space) (h : ∀ x, f x = g (R x)) : ∫ x, f x = ∫ x, g x := (icg h).trans (integral_comp R g)
theorem Tiso (f : Space → ℝ) (R : Space ≃ₗᵢ[ℝ] Space) : TT (fun x => f (R x)) = TT f := iiso R fun x => by simp [← griso]
theorem Cc.iso (h : Cc f) (R : Space ≃ₗᵢ[ℝ] Space) : Cc fun x => f (R x) := h.equiv R.toContinuousLinearEquiv
theorem Cc.shift (h : Cc f) (c : Space) : Cc fun x => f (x+c) := ⟨h.d.comp (by fun_prop), h.c.comp_homeomorph (.addRight c)⟩
theorem Tshift (f : Space → ℝ) (c : Space) : TT (fun x => f (x+c)) = TT f := by
  refine Eq.trans ?_ (integral_add_right_eq_self _ c); /-> ⊢ (TT fun x => f (x + c)) = ∫ (x : Space), ‖gr f (x + c)‖ ^ 2 ∂volume -/ simp only [TT, gr, fderiv_comp_add_right]
theorem cs3 (a b : Space) : ⟪a,b⟫^2 ≤ ‖a‖^2*‖b‖^2 := by rw [nsq, nsq, sq]; /-> ⊢ ⟪a, b⟫ * ⟪a, b⟫ ≤ ⟪a, a⟫ * ⟪b, b⟫ -/ exact real_inner_mul_inner_self_le a b
theorem transl (h : Cc f) (k : Dec g) (a : Space) : ((∫ x, g (x-a)*f x)-∫ x, g x*f x)^2 ≤ (∫ x, g x^2)*(‖a‖^2*TT f) := by
  obtain ⟨d, e⟩ := param k.int h (b := id) (L := fun _ => .id ℝ Space) (by fun_prop) (by fun_prop) fun _ => le_rfl
  --> d : ContDiff ℝ 1 fun x => ∫ (a : Space), g a * f (id a + (ContinuousLinearMap.id ℝ Space) x)
  --> e : ∀ (x v : Space), (fderiv ℝ (fun x => ∫ (a : Space), g a * f (id a + (ContinuousLinearMap.id ℝ Space) x)) x) v = ∫ (a : Space), g a * (fderiv ℝ f (id a + (ContinuousLinearMap.id ℝ Space) x)) ((ContinuousLinearMap.id ℝ Space) v)
  obtain ⟨z, -, q⟩ := domain_mvt (x := 0) (y := a) (fun x _ => (d.differentiable one_ne_zero x).hasFDerivAt.hasFDerivWithinAt) convex_univ trivial trivial
  --> z : Space
  --> q : (∫ (a_1 : Space), g a_1 * f (id a_1 + (ContinuousLinearMap.id ℝ Space) a)) - ∫ (a : Space), g a * f (id a + (ContinuousLinearMap.id ℝ Space) 0) = (fderiv ℝ (fun x => ∫ (a : Space), g a * f (id a + (ContinuousLinearMap.id ℝ Space) x)) z) (a - 0)
  rw [e] at q; simp at q
  --> q : (∫ (a_1 : Space), g a_1 * f (a_1 + a)) - ∫ (a : Space), g a * f a = ∫ (a_1 : Space), g a_1 * (fderiv ℝ f (a_1 + z)) a
  rw [← integral_add_right_eq_self _ a]; simp only [add_sub_cancel_right]; rw [q]
  --> ⊢ (∫ (a_1 : Space), g a_1 * (fderiv ℝ f (a_1 + z)) a) ^ 2 ≤ (∫ (x : Space), g x ^ 2) * (‖a‖ ^ 2 * TT f)
  have n := h.nice
  --> n : Nice f
  have : Dec fun x => fderiv ℝ f (x+z) a := by simpa using (n.f1 a).shift (-z)
  refine (csI (by cl) (by cl) (by cl)).trans (mul_le_mul_of_nonneg_left ?_ (by positivity))
  --> ⊢ ∫ (x : Space), (fderiv ℝ f (x + z)) a ^ 2 ≤ ‖a‖ ^ 2 * TT f
  rw [integral_add_right_eq_self (fun x => fderiv ℝ f x a^2)]
  --> ⊢ ∫ (x : Space), (fderiv ℝ f x) a ^ 2 ∂volume ≤ ‖a‖ ^ 2 * TT f
  exact (hi _).le (n.T.mul _) fun x => by rw [fgr]; /-> x : Space  ⊢ ⟪a, gr f x⟫ ^ 2 ≤ ‖a‖ ^ 2 * ‖gr f x‖ ^ 2 -/ exact cs3 _ _
theorem radI (f : ℝ → ℝ) : ∫ x : Space, f ‖x‖ = 4*π*∫ r in Set.Ioi 0, r^2*f r := …  -- left out, as it's much like another proof
end Z
end
end
section
open MeasureTheory Filter Topology Real
open scoped RealInnerProductSpace
noncomputable section
set_option maxHeartbeats 300000
namespace Z
open Numerics
open Finset (range mem_range sum_range_succ sum_range_zero sum_congr mul_sum sum_mul sum_add_distrib sum_sub_distrib sum_le_sum sum_nonneg sum_comm)
abbrev S2 := Space × Space
abbrev C3 := S2 × Space
abbrev I9 := Fin 3 × Fin 3
section
variable {E E' : Type} [NormedAddCommGroup E] [NormedSpace ℝ E] [FiniteDimensional ℝ E] [MeasureSpace E] [BorelSpace E] [(volume : Measure E).IsAddHaarMeasure] [NormedAddCommGroup E'] [NormedSpace ℝ E'] [FiniteDimensional ℝ E'] [MeasureSpace E'] [BorelSpace E'] [(volume : Measure E').IsAddHaarMeasure] {f g V : E → ℝ}
def QQ (v : I9 → E) (t : ℝ) (V f : E → ℝ) := ∫ x, (t*∑ i, fderiv ℝ f x (v i)^2+V x*f x^2)
theorem Nice.Q (n : Nice f) (v t) (s : Sg V) : HI (fun x => t*∑ i, fderiv ℝ f x (v i)^2+V x*f x^2) (QQ v t V f) := ⟨(((HI.sum Finset.univ fun i _ => hi fun x => fderiv ℝ f x (v i)^2).mul t).add (hi fun x => V x*f x^2)).i, rfl⟩
theorem Nice.Q' (n : Nice f) (v t) (s : Sg V) : QQ v t V f = t*∑ i, (∫ x, fderiv ℝ f x (v i)^2)+∫ x, V x*f x^2 :=
  (((HI.sum Finset.univ fun i _ => hi fun x => fderiv ℝ f x (v i)^2).mul t).add (hi fun x => V x*f x^2)).e
theorem cutQ {k} (c : Cc k) (z : k 0 = 1) (n : Nice f) (v t) (s : Sg V) : Tendsto (fun e => QQ v t V (cut k f e)) (𝓝[≠] 0) (𝓝 (QQ v t V f)) := by
  rw [n.Q' v t s]
  --> ⊢ Tendsto (fun e => QQ v t V (cut k f e)) (𝓝[≠] 0) (𝓝 ((t * ∑ i, ∫ (x : E), (fderiv ℝ f x) (v i) ^ 2) + ∫ (x : E), V x * f x ^ 2))
  exact (((tendsto_finsetSum _ fun i _ => cutD c z n (v i)).const_mul t).add (cut2 c z n s)).congr' (eventually_nhdsWithin_of_forall fun e h => ((c.cut n h).nice.Q' v t s).symm)
theorem Qequiv (L : E' ≃L[ℝ] E) : ∃ c : ℝ, 0 < c ∧ ∀ v t (V f : E → ℝ), QQ v t (fun x => V (L x)) (fun x => f (L x)) = c*QQ (fun i => L (v i)) t V f := by
  obtain ⟨c, p, h⟩ := iequiv L
  --> c : ℝ;  p : 0 < c;  h : ∀ (f : E → ℝ), ∫ (x : E'), f (L x) = c * ∫ (x : E), f x
  refine ⟨c, p, fun v t V f => ?_⟩
  --> v : I9 → E';  t : ℝ;  V f : E → ℝ
  unfold QQ; rw [← h]; /-> ⊢ ∫ (x : E'), t * ∑ i, (fderiv ℝ (fun x => f (L x)) x) (v i) ^ 2 + (fun x => V (L x)) x * (fun x => f (L x)) x ^ 2 = ∫ (x : E'), t * ∑ i, (fderiv ℝ f (L x)) ((fun i => L (v i)) i) ^ 2 + V (L x) * f (L x) ^ 2 -/ simp only [dequiv]
theorem Cc.sq (h : Cc f) : Cc fun x => f x^2 := ⟨h.d.pow 2, h.c.comp_left (g := fun x : ℝ => x^2) (by simp)⟩
theorem Nice.dsq (h : Nice f) (x v) : fderiv ℝ (fun x => f x^2) x v = 2*(f x*fderiv ℝ f x v) := by
  simp only [pow_two]; rw [h.dmul h]; /-> ⊢ f x * (fderiv ℝ f x) v + f x * (fderiv ℝ f x) v = 2 * (f x * (fderiv ℝ f x) v) -/ ring
end
def hy (r s : ℝ) := √(r^2+s^2)
def W0 (r s c : ℝ) := (1-mu)*(-(2/(hy r s+r+s))-r*s/hy r s^2/hy r s+c/(2*hy r s)-mu/2-mu*c*(r*s/hy r s^2))
def cz (x y : Space) := ⟪un x,un y⟫
def ka (x y : Space) := 1/(2*(‖x‖^2+‖y‖^2))
def Vc (e : ℝ) (p : C3) := ‖p.2‖⁻¹+‖p.1.1-p.1.2‖⁻¹-‖p.1.1‖⁻¹-‖p.1.2‖⁻¹-‖p.1.1-p.2‖⁻¹-‖p.1.2-p.2‖⁻¹-e
theorem sgL {E : Type} [NormedAddCommGroup E] [NormedSpace ℝ E] [FiniteDimensional ℝ E] [MeasureSpace E] [BorelSpace E] [(volume : Measure E).IsAddHaarMeasure] (L : E → Space) (a : ∀ x y, L (x+y) = L x+L y) (b : ∀ (c : ℝ) x, L (c•x) = c•L x) (r : Space → E) (h : ∀ x, L (r x) = x) : Sg fun p => ‖L p‖⁻¹ :=
  sg1.lin (LinearMap.toContinuousLinearMap ⟨⟨L, a⟩, b⟩) fun x => ⟨r x, h x⟩
theorem sgX : Sg fun p : C3 => ‖p.1.1‖⁻¹ := sgL _ (by simp) (by simp) (fun x => ((x,0),0)) (by simp)
theorem sgY : Sg fun p : C3 => ‖p.1.2‖⁻¹ := sgL _ (by simp) (by simp) (fun x => ((0,x),0)) (by simp)
theorem VcS (e) : Sg (Vc e) := by
  have := sgX; have := sgY
  --> this✝ : Sg fun p => ‖p.1.1‖⁻¹;  this : Sg fun p => ‖p.1.2‖⁻¹
  have : Sg fun p : C3 => ‖p.2‖⁻¹ := sgL _ (by simp) (by simp) (fun x => (0,x)) (by simp)
  have : Sg fun p : C3 => ‖p.1.1-p.1.2‖⁻¹ := sgL _ (by intros; simp; abel) (by simp [smul_sub]) (fun x => ((x,0),0)) (by simp)
  have : Sg fun p : C3 => ‖p.1.1-p.2‖⁻¹ := sgL _ (by intros; simp; abel) (by simp [smul_sub]) (fun x => ((x,0),0)) (by simp)
  have : Sg fun p : C3 => ‖p.1.2-p.2‖⁻¹ := sgL _ (by intros; simp; abel) (by simp [smul_sub]) (fun x => ((0,x),0)) (by simp)
  unfold Vc; /-> ⊢ Sg fun p => ‖p.2‖⁻¹ + ‖p.1.1 - p.1.2‖⁻¹ - ‖p.1.1‖⁻¹ - ‖p.1.2‖⁻¹ - ‖p.1.1 - p.2‖⁻¹ - ‖p.1.2 - p.2‖⁻¹ - e -/ cl
def em (m : ℕ) (x : Space) : C3 := ((JM 0 m•x, JM 1 m•x), JM 2 m•x)
def dv (i : I9) : C3 := em i.1 (bv i.2)
def dX (L : C3 →L[ℝ] ℝ) : Space := WithLp.toLp 2 fun k => L ((bv k,0),0)
def dY (L : C3 →L[ℝ] ℝ) : Space := WithLp.toLp 2 fun k => L ((0,bv k),0)
def dZ (L : C3 →L[ℝ] ℝ) : Space := WithLp.toLp 2 fun k => L (0,bv k)
theorem dXYZ (L : C3 →L[ℝ] ℝ) (a b c) : L ((a,b),c) = ⟪a,dX L⟫+⟪b,dY L⟫+⟪c,dZ L⟫ := by
  have h1 : L ((a,0),0) = ⟪a,dX L⟫ := clm3 (L ∘L .inl ℝ S2 Space ∘L .inl ℝ Space Space) a
  have h2 : L ((0,b),0) = ⟪b,dY L⟫ := clm3 (L ∘L .inl ℝ S2 Space ∘L .inr ℝ Space Space) b
  have h3 : L (0,c) = ⟪c,dZ L⟫ := clm3 (L ∘L .inr ℝ S2 Space) c
  rw [← h1, ← h2, ← h3, ← map_add, ← map_add]; /-> ⊢ L ((a, b), c) = L (((a, 0), 0) + ((0, b), 0) + (0, c)) -/ simp
theorem jjj : 0 < j1 ∧ 0 < j3 ∧ j1^2 = 1+2*iM ∧ j1*j2 = 2*iM ∧ j2^2+j3^2 = 4*tp+2*iM := by
  have a : 0 < 1+2*iM := by norm_num [iM]
  have b : 0 < j1 := sqrt_pos.2 a
  have c : j1^2 = 1+2*iM := sq_sqrt a.le
  have d : 0 < 2/mp+2*iM-j2^2 := by rw [j2, div_pow, c]; /-> ⊢ 0 < 2 / mp + 2 * iM - (2 * iM) ^ 2 / (1 + 2 * iM) -/ norm_num [iM, mp]
  refine ⟨b, sqrt_pos.2 d, c, by unfold j2; field_simp, ?_⟩
  --> ⊢ j2 ^ 2 + j3 ^ 2 = 4 * tp + 2 * iM
  rw [j3, sq_sqrt d.le, tp]; /-> ⊢ j2 ^ 2 + (2 / mp + 2 * iM - j2 ^ 2) = 4 * (1 / (2 * mp)) + 2 * iM -/ ring
theorem kinE (L : C3 →L[ℝ] ℝ) : ∑ i, L (dv i)^2 = (‖dX L‖^2+‖dY L‖^2)/2+tp*‖dZ L‖^2+iM/2*‖dX L+dY L+dZ L‖^2 := by
  obtain ⟨-, -, a, b, c⟩ := jjj
  --> a : j1 ^ 2 = 1 + 2 * iM;  b : j1 * j2 = 2 * iM;  c : j2 ^ 2 + j3 ^ 2 = 4 * tp + 2 * iM
  have h (x y z : ℝ) : ∑ m : Fin 3, (JM 0 m*x+JM 1 m*y+JM 2 m*z)^2 = (x^2+y^2)/2+tp*z^2+iM/2*(x+y+z)^2 := by
    simp [Fin.sum_univ_three, JM]; /-> ⊢ (2⁻¹ * x + -1 / 2 * y) ^ 2 + (j1 / 2 * x + j1 / 2 * y + j2 / 2 * z) ^ 2 + (j3 / 2 * z) ^ 2 = … -/ linear_combination (x+y)^2/4*a+(x+y)*z/2*b+z^2/4*c
  rw [Fintype.sum_prod_type_right]; simp only [dv, em, dXYZ, real_inner_smul_left, inbv, h]
  --> ⊢ ∑ x, (((dX L).ofLp x ^ 2 + (dY L).ofLp x ^ 2) / 2 + tp * (dZ L).ofLp x ^ 2 + iM / 2 * ((dX L).ofLp x + (dY L).ofLp x + (dZ L).ofLp x) ^ 2) = …
  rw [Fin.sum_univ_three]; co; ring
def r3 (R : Space ≃ₗᵢ[ℝ] Space) (p : C3) : C3 := ((R p.1.1,R p.1.2),R p.2)
def Sy (f : C3 → ℝ) := ∀ x y z, f ((x,y),z) = f ((y,x),z)
def Ro (f : C3 → ℝ) := ∀ R p, f (r3 R p) = f p
end Z
end
end
section
open MeasureTheory Filter Topology Real
open scoped RealInnerProductSpace
noncomputable section
set_option maxHeartbeats 1000000
namespace Z
open Numerics
open Finset (range mem_range sum_range_succ sum_range_zero sum_congr mul_sum sum_mul sum_add_distrib sum_sub_distrib sum_le_sum sum_nonneg sum_comm)
instance : ContinuousStar (Space →L[ℝ] Space) := ⟨ContinuousLinearMap.adjoint.continuous⟩
abbrev O3 := unitary (Space →L[ℝ] Space)
instance : CompactSpace O3 := isCompact_iff_compactSpace.1 <| Metric.isCompact_of_isClosed_isBounded isClosed_unitary <| isBounded_iff_forall_norm_le.2 ⟨1, fun _ h => (CStarRing.norm_of_mem_unitary h).le⟩
instance : MeasureSpace O3 := ⟨Measure.haarMeasure ⊤⟩
instance : IsProbabilityMeasure (volume : Measure O3) := ⟨Measure.haarMeasure_self (K₀ := ⊤)⟩
instance : (volume : Measure O3).IsMulLeftInvariant := Measure.isMulLeftInvariant_haarMeasure _
abbrev Iso := Space ≃ₗᵢ[ℝ] Space
def rot (U : O3) : Iso := Unitary.linearIsometryEquiv U⁻¹
@[fun_prop] theorem rotc (x : Space) : Continuous fun U => rot U x := (continuous_subtype_val.comp (continuous_inv (G := O3))).clm_apply continuous_const
section
variable {E : Type} [NormedAddCommGroup E] [NormedSpace ℝ E] [FiniteDimensional ℝ E] [MeasureSpace E] [BorelSpace E] [(volume : Measure E).IsAddHaarMeasure] {f V : E → ℝ}
structure Act (ρ : Iso → E → E) : Prop where
  l : ∀ R, ∃ L : E →L[ℝ] E, ⇑L = ρ R
  n : ∀ R x, ‖ρ R x‖ = ‖x‖
  c : ∀ x, Continuous fun U => ρ (rot U) x
  m : ∀ R, MeasurePreserving (ρ R)
  h : ∀ R S x, ρ R (ρ S x) = ρ (R*S) x
def av (ρ : Iso → E → E) (f : E → ℝ) (x : E) := ∫ U, f (ρ (rot U) x)
variable {ρ : Iso → E → E}
theorem Act.inv (a : Act ρ) (f R x) : av ρ f (ρ R x) = av ρ f x := by
  refine Eq.trans ?_ (integral_mul_left_eq_self _ (Unitary.linearIsometryEquiv.symm R)⁻¹)
  --> ⊢ av ρ f (ρ R x) = ∫ (x_1 : ↥(unitary (Space →L[ℝ] Space))), f (ρ (rot ((Unitary.linearIsometryEquiv.symm R)⁻¹ * x_1)) x) ∂volume
  simp only [av, a.h, rot, mul_inv_rev, inv_inv, map_mul, MulEquiv.apply_symm_apply]
theorem iO {f : O3 → ℝ} (h : Continuous f) : Integrable f := h.integrable_of_hasCompactSupport (.of_compactSpace _)
theorem Act.cc (a : Act ρ) (h : Cc f) : Cc (av ρ f) ∧ ∀ x v, fderiv ℝ (av ρ f) x v = ∫ U, fderiv ℝ f (ρ (rot U) x) (ρ (rot U) v) := by
  choose L l using a.l
  --> L : Iso → E →L[ℝ] E;  l : ∀ (R : Iso), ⇑(L R) = ρ R
  have := param (μ := volume) (integrable_const (1:ℝ)) h (b := fun _ => 0) (L := fun U => L (rot U)) (by fun_prop) (continuous_clm_apply.2 (by simpa only [l] using a.c)).aestronglyMeasurable
    fun U => ContinuousLinearMap.opNorm_le_bound _ zero_le_one (by simp [l, a.n])
  --> this : (ContDiff ℝ 1 fun x => ∫ (a : ↥O3), 1 * f (0 + (L (rot a)) x)) ∧ ∀ (x v : E), (fderiv ℝ (fun x => ∫ (a : ↥O3), 1 * f (0 + (L (rot a)) x)) x) v = ∫ (a : ↥O3), 1 * (fderiv ℝ f (0 + (L (rot a)) x)) ((L (rot a)) v)
  simp only [one_mul, zero_add, l] at this
  --> this : (ContDiff ℝ 1 fun x => ∫ (a : ↥O3), f (ρ (rot a) x)) ∧ ∀ (x v : E), (fderiv ℝ (fun x => ∫ (a : ↥O3), f (ρ (rot a) x)) x) v = ∫ (a : ↥O3), (fderiv ℝ f (ρ (rot a) x)) (ρ (rot a) v)
  obtain ⟨R, -, r⟩ := h.c.exists_pos_le_norm
  --> R : ℝ;  r : ∀ (x : E), R ≤ ‖x‖ → f x = 0
  refine ⟨⟨this.1, .intro (isCompact_closedBall 0 R) fun x n => ?_⟩, this.2⟩
  --> x : E;  n : x ∉ Metric.closedBall 0 R  ⊢ av ρ f x = 0
  have this S := r (ρ S x) (by rw [a.n]; /-> S : Iso  ⊢ R ≤ ‖x‖ -/ exact le_of_lt (by simpa using n))
  --> this : ∀ (S : Iso), f (ρ S x) = 0
  simp [av, this]
theorem Act.hi (a : Act ρ) (m : Measurable f) (i : Integrable f) : HI (av ρ f) (∫ x, f x) := by
  have c : Measurable fun p : O3 × E => ρ (rot p.1) p.2 := measurable_uncurry_of_continuous_of_measurable (u := fun U x => ρ (rot U) x) a.c fun _ => (a.m _).measurable
  have e (f : E → ℝ) (m : Measurable f) R : ∫ x, f (ρ R x) = ∫ x, f x := by rw [← integral_map (a.m R).aemeasurable m.aestronglyMeasurable, (a.m R).map_eq]
  have j : Integrable (fun p : O3 × E => f (ρ (rot p.1) p.2)) (volume.prod volume) :=
    (integrable_prod_iff (m.comp c).aestronglyMeasurable).2 ⟨.of_forall fun U => (a.m (rot U)).integrable_comp_of_integrable i, by simp only [Function.comp, e _ m.norm]; /-> ⊢ Integrable (fun x => ∫ (x : E), ‖f x‖) volume -/ exact integrable_const _⟩
  exact ⟨j.integral_prod_right, (integral_integral_swap (f := fun U x => f (ρ (rot U) x)) j).symm.trans (by simp [e f m])⟩
theorem Act.pot (a : Act ρ) (v : Sg V) (i : ∀ R x, V (ρ R x) = V x) (h : Dec f) : ∫ x, V x*av ρ f x = ∫ x, V x*f x :=
  Eq.trans (by simp [av, i, integral_const_mul]) (a.hi (f := fun x => V x*f x) (v.m.mul h.m) (v.int h)).e
end
theorem act1 : Act fun R (x : Space) => R x := ⟨fun R => ⟨R.toContinuousLinearEquiv, rfl⟩, by simp, rotc, fun R => R.measurePreserving, fun _ _ _ => rfl⟩
def Rad (f : Space → ℝ) := ∀ (R : Iso) x, f (R x) = f x
def rf (v : Space) : Iso := (ℝ ∙ v)ᗮ.reflection
variable {f g V : Space → ℝ}
theorem Rad.eq (h : Rad f) {x y : Space} (e : ‖x‖ = ‖y‖) : f x = f y := by rw [← h (rf (x-y)), rf, Submodule.reflection_sub e]
def qq (t : ℝ) (V f : Space → ℝ) := t*TT f+∫ x, V x*f x^2
theorem Nice.q (h : Nice f) (t : ℝ) (v : Sg V) : HI (fun x => t*‖gr f x‖^2+V x*f x^2) (qq t V f) := (h.T.mul t).add (hi _)
abbrev av1 := av fun R (x : Space) => R x
lemma qsplit (h : Cc f) (t : ℝ) (v : Sg V) (r : Rad V) (R : Iso) : qq t V f = qq t V (fun x => 1/2*f x+1/2*f (R x))+qq t V (fun x => 1/2*f x+ -1/2*f (R x)) := by
  have n := h.nice; have m := (h.iso R).nice
  --> n : Nice f;  m : Nice fun x => f (R x)
  have e : qq t V (fun x => f (R x)) = qq t V f := by unfold qq; rw [Tiso]; congr 1; /-> ⊢ ∫ (x : Space), V x * (fun x => f (R x)) x ^ 2 = ∫ (x : Space), V x * f x ^ 2 -/ exact iiso R fun x => by rw [r]
  have := (((n.q t v).add (m.q t v)).mul (1/2)).eq (((n.lin m (1/2) (1/2)).q t v).add ((n.lin m (1/2) (-1/2)).q t v)) fun x => by simp only [n.glin m]; co; /-> x : Space  ⊢ (long) -/ ring
  --> this : 1 / 2 * (qq t V f + qq t V fun x => f (R x)) = (qq t V fun x => 1 / 2 * f x + 1 / 2 * f (R x)) + qq t V fun x => 1 / 2 * f x + -1 / 2 * f (R x)
  linarith
lemma contr (h : Cc f) (z : ∀ x, av1 f x = 0) : ∃ v, (∫ x, f x^2)/64 ≤ ∫ x, (f x-f (rf v x))^2 := by
  by_contra! H
  --> H : ∀ (v : Space), ∫ (x : Space), (f x - f ((rf v) x)) ^ 2 < (∫ (x : Space), f x ^ 2) / 64  ⊢ False
  have n := h.nice.f0; have m (R : Iso) := (h.iso R).nice.f0
  --> n : Dec f;  m : ∀ (R : Iso), Dec fun x => f (R x)
  have p : 0 < (∫ x, f x^2)/64 := lt_of_le_of_lt (by positivity) (H 0)
  have a (l : List Space) : ∫ x, (f x-f ((l.map rf).prod x))^2 ≤ 4^l.length*((∫ x, f x^2)/64) := by
    induction l with
    --> ⊢ ∫ (x : Space), (f x - f ((List.map rf []).prod x)) ^ 2 ≤ 4 ^ [].length * ((∫ (x : Space), f x ^ 2) / 64)
    | nil => simpa using p.le
    | cons v l i =>
      --> v : Space
      --> i : ∫ (x : Space), (f x - f ((List.map rf l).prod x)) ^ 2 ≤ 4 ^ l.length * ((∫ (x : Space), f x ^ 2) / 64)
      --> ⊢ ∫ (x : Space), (f x - f ((List.map rf (v :: l)).prod x)) ^ 2 ≤ 4 ^ (v :: l).length * ((∫ (x : Space), f x ^ 2) / 64)
      rw [List.map_cons, List.prod_cons, List.length_cons, pow_succ]; generalize (l.map rf).prod = R at *
      --> R : Iso;  i : ∫ (x : Space), (f x - f (R x)) ^ 2 ≤ 4 ^ l.length * ((∫ (x : Space), f x ^ 2) / 64)
      --> ⊢ ∫ (x : Space), (f x - f ((rf v * R) x)) ^ 2 ≤ 4 ^ l.length * 4 * ((∫ (x : Space), f x ^ 2) / 64)
      have := (hi fun x => (f x-f ((rf v*R) x))^2).le (((hi fun x => (f x-f (R x))^2).add (hi fun x => (f (R x)-f ((rf v*R) x))^2)).mul 2) fun x => by nlinarith [sq_nonneg (f x-2*f (R x)+f ((rf v*R) x))]
      --> this : ∫ (x : Space), (f x - f ((rf v * R) x)) ^ 2 ≤ 2 * ((∫ (x : Space), (f x - f (R x)) ^ 2) + ∫ (x : Space), (f (R x) - f ((rf v * R) x)) ^ 2)
      have e : ∫ x, (f (R x)-f ((rf v*R) x))^2 = ∫ x, (f x-f (rf v x))^2 := iiso R fun x => rfl
      nlinarith [H v, one_le_pow₀ (a := (4:ℝ)) (n := l.length) (by simp)]
  have b (R : Iso) : (∫ x, f x^2)/2 ≤ ∫ x, f x*f (R x) := by
    obtain ⟨l, k, e⟩ := R.reflections_generate_dim
    --> l : List Space;  k : l.length ≤ Module.finrank ℝ Space
    --> e : R = (List.map (fun v => (ℝ ∙ v)ᗮ.reflection) l).prod
    have a := a l; rw [← show R = (l.map rf).prod from e] at a
    --> a : ∫ (x : Space), (f x - f (R x)) ^ 2 ≤ 4 ^ l.length * ((∫ (x : Space), f x ^ 2) / 64)
    have : (4:ℝ)^l.length ≤ 4^3 := pow_le_pow_right₀ (by simp) (by simpa using k)
    have e : ∫ x, f (R x)^2 = ∫ x, f x^2 := iiso R fun x => rfl
    have := ((hi fun x => (f x-f (R x))^2).add ((hi fun x => f x*f (R x)).mul 2)).eq ((hi fun x => f x^2).add (hi fun x => f (R x)^2)) fun x => by ring
    --> this : (∫ (x : Space), (f x - f (R x)) ^ 2) + 2 * ∫ (x : Space), f x * f (R x) = (∫ (x : Space), f x ^ 2) + ∫ (x : Space), f (R x) ^ 2
    nlinarith
  have c : Measurable fun p : O3 × Space => rot p.1 p.2 := measurable_uncurry_of_continuous_of_measurable (u := fun U x => rot U x) rotc (by fun_prop)
  obtain ⟨C, d⟩ := n.bdd
  --> C : ℝ;  d : ∀ (x : Space), |f x| ≤ C
  have j : Integrable (fun p : O3 × Space => f p.2*f (rot p.1 p.2)) (volume.prod volume) := (n.int.comp_snd _).mul_bdd (n.m.comp c).aestronglyMeasurable (.of_forall fun _ => d _)
  have := (integral_mono (integrable_const _) j.integral_prod_left fun U => b (rot U)).trans_eq (integral_integral_swap (f := fun U x => f x*f (rot U x)) j)
  --> this : ∫ (x : ↥O3), (∫ (x : Space), f x ^ 2) / 2 ≤ ∫ (y : Space), ∫ (x : ↥O3), f y * f ((rot x) y) ∂volume ∂volume
  simp only [av1, av] at z; simp [integral_const_mul, z] at this; /-> z : ∀ (x : Space), ∫ (U : ↥O3), f ((rot U) x) = 0;  this : (∫ (x : Space), f x ^ 2) / 2 ≤ 0 -/ linarith
instance : (volume : Measure O3).IsHaarMeasure := Measure.isHaarMeasure_haarMeasure _
lemma avR (R : Iso) (x) : av1 (fun x => f (R x)) x = av1 f x := by
  have : (volume : Measure O3).IsMulRightInvariant := ⟨fun g => by
    --> g : ↥O3  ⊢ Measure.map (fun x => x * g) volume = volume
    have := Measure.isProbabilityMeasure_map (μ := volume) (measurable_mul_const g).aemeasurable
    --> this : IsProbabilityMeasure (Measure.map (fun x => x * g) volume)
    exact Measure.isHaarMeasure_eq_of_isProbabilityMeasure _ _⟩
  refine Eq.trans ?_ (integral_mul_right_eq_self _ (Unitary.linearIsometryEquiv.symm R)⁻¹)
  --> ⊢ av1 (fun x => f (R x)) x = ∫ (x_1 : ↥(unitary (Space →L[ℝ] Space))), f ((fun R x => R x) (rot (x_1 * (Unitary.linearIsometryEquiv.symm R)⁻¹)) x) ∂volume
  simp only [av, rot, mul_inv_rev, inv_inv, map_mul, MulEquiv.apply_symm_apply]; /-> ⊢ ∫ (U : ↥O3), f (R ((Unitary.linearIsometryEquiv U⁻¹) x)) = ∫ (x_1 : ↥(unitary (Space →L[ℝ] Space))), f ((R * Unitary.linearIsometryEquiv x_1⁻¹) x) ∂volume -/ rfl
theorem radRed {t C : ℝ} (v : Sg V) (r : Rad V) (C0 : 0 ≤ C) (lb : ∀ f, Cc f → 0 ≤ qq t V f+C*∫ x, f x^2)
    (od : ∀ f (e : Space), Cc f → ‖e‖ = 1 → (∀ x, ⟪e,x⟫ = 0 → f x = 0) → 0 ≤ qq t V f) (h : Cc f) : qq t V (av1 f) ≤ qq t V f := by
  have al {f g : Space → ℝ} (h : Cc f) (k : Cc g) (a b : ℝ) x : av1 (fun x => a*f x+b*g x) x = a*av1 f x+b*av1 g x :=
    (((hi _ (iO (h.d.continuous.comp (rotc x)))).mul a).add ((hi _ (iO (k.d.continuous.comp (rotc x)))).mul b)).e
  have a (n : ℕ) : ∀ f, Cc f → (∀ x, av1 f x = 0) → 0 ≤ qq t V f+C*(255/256)^n*∫ x, f x^2 := by
    induction n with
    --> ⊢ ∀ (f : Space → ℝ), Cc f → (∀ (x : Space), av1 f x = 0) → 0 ≤ qq t V f + C * (255 / 256) ^ 0 * ∫ (x : Space), f x ^ 2
    | zero => intro f h _; /-> h✝ : Cc f✝;  a✝ : ∀ (x : Space), av1 f x = 0 -/ simpa using lb f h
    | succ n i =>
      --> i : ∀ (f : Space → ℝ), Cc f → (∀ (x : Space), av1 f x = 0) → 0 ≤ qq t V f + C * (255 / 256) ^ n * ∫ (x : Space), f x ^ 2
      --> ⊢ ∀ (f : Space → ℝ), Cc f → (∀ (x : Space), av1 f x = 0) → 0 ≤ qq t V f + C * (255 / 256) ^ (n + 1) * ∫ (x : Space), f x ^ 2
      intro f h z; obtain ⟨e, c⟩ := contr h z
      --> h✝ : Cc f✝;  z : ∀ (x : Space), av1 f x = 0;  e : Space
      --> c : (∫ (x : Space), f x ^ 2) / 64 ≤ ∫ (x : Space), (f x - f ((rf e) x)) ^ 2
      have k := h.iso (rf e); have := h.nice.f0; have := k.nice.f0
      --> k : Cc fun x => f ((rf e) x);  this✝ : Dec f;  this : Dec fun x => f ((rf e) x)
      have i := i _ (h.lin k (1/2) (1/2)) fun x => by rw [al h k, avR, z]; /-> x : Space  ⊢ 1 / 2 * 0 + 1 / 2 * 0 = 0 -/ simp
      --> i : 0 ≤ (qq t V fun x => 1 / 2 * f x + 1 / 2 * f ((rf e) x)) + C * (255 / 256) ^ n * ∫ (x : Space), (1 / 2 * f x + 1 / 2 * f ((rf e) x)) ^ 2
      have o : 0 ≤ qq t V fun x => 1/2*f x+ -1/2*f (rf e x) := by
        have fx x (h : ⟪e,x⟫ = 0) : 1/2*f x+ -1/2*f (rf e x) = 0 := by rw [rf, Submodule.reflection_mem_subspace_eq_self (Submodule.mem_orthogonal_singleton_iff_inner_right.2 h)]; /-> ⊢ 1 / 2 * f x + -1 / 2 * f x = 0 -/ ring
        by_cases e0 : e = 0
        --> e0 : e = 0
        · exact od _ (bv 0) (h.lin k _ _) (by simp [bv]) fun x _ => fx x (by simp [e0])
        --> e0 : ¬e = 0
        · exact od _ _ (h.lin k _ _) (un1 e0) fun x h => fx x (by simpa [un, real_inner_smul_left, e0] using h)
      have e1 : ∫ x, f (rf e x)^2 = ∫ x, f x^2 := iiso _ fun x => rfl
      have := ((hi fun x => (1/2*f x+1/2*f (rf e x))^2).add ((hi fun x => (f x-f (rf e x))^2).mul (1/4))).eq (((hi fun x => f x^2).add (hi fun x => f (rf e x)^2)).mul (1/2)) fun x => by ring
      --> this : (∫ (x : Space), (1 / 2 * f x + 1 / 2 * f ((rf e) x)) ^ 2) + 1 / 4 * ∫ (x : Space), (f x - f ((rf e) x)) ^ 2 = 1 / 2 * ((∫ (x : Space), f x ^ 2) + ∫ (x : Space), f ((rf e) x) ^ 2)
      have : ∫ x, (1/2*f x+1/2*f (rf e x))^2 ≤ 255/256*∫ x, f x^2 := by linarith
      grw [this] at i; rw [qsplit h t v r (rf e), pow_succ]; /-> i : 0 ≤ … + C * (255 / 256) ^ n * (255 / 256 * ∫ (x : Space), f x ^ 2)  ⊢ 0 ≤ ((qq t V fun x => 1 / 2 * f x + 1 / 2 * f ((rf e) x)) + qq t V fun x => 1 / 2 * f x + -1 / 2 * f ((rf e) x)) + C * ((255 / 256) ^ n * (255 / 256)) * ∫ (x : Space), f x ^ 2 -/ linarith
  obtain ⟨k, d⟩ : Cc (av1 f) ∧ _ := act1.cc h
  --> k : Cc (av1 f)
  --> d : ∀ (x v : Space), (fderiv ℝ (av (fun R x => R x) f) x) v = ∫ (U : ↥O3), (fderiv ℝ f ((rot U) x)) ((rot U) v)
  have rs : Rad (av1 f) := act1.inv f
  have n := h.nice; have m := k.nice
  --> n : Nice f;  m : Nice (av1 f)
  have p := ge_of_tendsto' ((((tendsto_pow_atTop_nhds_zero_of_lt_one (by norm_num) (by norm_num)).const_mul C).mul_const _).const_add _) fun i => a i _ (h.lin k 1 (-1)) fun x => by
    --> i : ℕ;  x : Space  ⊢ av1 (fun x => 1 * f x + -1 * av1 f x) x = 0
    rw [al h k, show av1 (av1 f) x = ∫ U, av1 f (rot U x) from rfl]; /-> ⊢ 1 * av1 f x + -1 * ∫ (U : ↥O3), av1 f ((rot U) x) = 0 -/ simp [rs _ _]
  --> p : 0 ≤ (qq t V fun x => 1 * f x + -1 * av1 f x) + C * 0 * ∫ (x : Space), (1 * f x + -1 * av1 f x) ^ 2
  have c1 := act1.pot (V := fun x => V x*av1 f x) (by cl) (fun R x => by rw [r, rs]) n.f0
  --> c1 : ∫ (x : Space), V x * av1 f x * av (fun R x => R x) f x = ∫ (x : Space), V x * av1 f x * f x
  have c2 := (hi fun x => ⟪gr (av1 f) x,gr (av1 f) x⟫).eq (act1.hi (n.gi m.vp).m (n.gi m.vp).int) fun x => by
    --> x : Space  ⊢ ⟪gr (av1 f) x, gr (av1 f) x⟫ = av (fun R x => R x) (fun x => ⟪gr (av1 f) x, gr f x⟫) x
    rw [← fgr, d]; refine icg fun U => ?_
    --> U : ↥O3
    --> ⊢ (fderiv ℝ f ((rot U) x)) ((rot U) (gr (av1 f) x)) = (fun x => ⟪gr (av1 f) x, gr f x⟫) ((fun R x => R x) (rot U) x)
    beta_reduce; rw [fgr, ← griso (av1 f)]; /-> ⊢ ⟪(rot U) (gr (av1 f) x), gr f ((rot U) x)⟫ = ⟪(rot U) (gr (fun x => av1 f ((rot U) x)) x), gr f ((rot U) x)⟫ -/ simp only [rs _ _]
  --> c2 : ∫ (x : Space), ⟪gr (av1 f) x, gr (av1 f) x⟫ = ∫ (x : Space), ⟪gr (av1 f) x, gr f x⟫
  have := ((n.q t v).add ((((hi fun x => ⟪gr (av1 f) x,gr (av1 f) x⟫).sub (hi fun x => ⟪gr (av1 f) x,gr f x⟫)).mul (2*t)).add (((hi fun x => V x*av1 f x*av1 f x).sub (hi fun x => V x*av1 f x*f x)).mul 2))).eq
    ((m.q t v).add ((n.lin m 1 (-1)).q t v)) fun x => by simp only [n.glin m]; co; ring
  --> this : qq t V f + (2 * t * ((∫ (x : Space), ⟪gr (av1 f) x, gr (av1 f) x⟫) - ∫ (x : Space), ⟪gr (av1 f) x, gr f x⟫) + 2 * ((∫ (x : Space), V x * av1 f x * av1 f x) - ∫ (x : Space), V x * av1 f x * f x)) = qq t V (av1 f) + qq t V fun x => 1 * f x + -1 * av1 f x
  rw [c2, c1] at this; /-> this : qq t V f + (2 * t * ((∫ (x : Space), ⟪gr (av1 f) x, gr f x⟫) - …) + 2 * ((∫ (x : Space), V x * av1 f x * f x) - ∫ (x : Space), V x * av1 f x * f x)) = … -/ linarith
end Z
end
end
section
open MeasureTheory Filter Topology Real
open scoped RealInnerProductSpace
noncomputable section
set_option maxHeartbeats 1000000
namespace Z
open Numerics
open Finset (range mem_range sum_range_succ sum_range_zero sum_congr mul_sum sum_mul sum_add_distrib sum_sub_distrib sum_le_sum sum_nonneg sum_comm)
def cell (r : ℝ) : ℕ := Nat.findGreatest (fun i => rg i ≤ r) nr
theorem cellle (r) : cell r < nr+1 := Nat.lt_succ_of_le (Nat.findGreatest_le _)
@[fun_prop] theorem cellm : Measurable cell := Monotone.measurable fun _ _ h => Nat.findGreatest_mono_left (fun _ k => k.trans h) _
theorem cellhi {r} (h : cell r < nr) : r < rg (cell r+1) := not_le.1 (Nat.findGreatest_is_greatest (P := fun i => rg i ≤ r) (Nat.lt_succ_self _) h)
theorem Pol.cell (S : ℕ → ℝ) : Pol fun x : Space => S (cell ‖x‖) := .bdd (by fun_prop) (∑ i ∈ range (nr+1), |S i|) fun x => Finset.single_le_sum (f := fun i => |S i|) (by simp) (mem_range.2 (cellle _))
def pw (G : ℕ → ℝ) (x : Space) := if cell ‖x‖ < nr then G (cell ‖x‖)/‖x‖ else 0
lemma ftcle {f g F F' : ℝ → ℝ} {a b : ℝ} (l : a ≤ b) (d : ∀ r, HasDerivAt F (F' r) r) (c : Continuous F') (cf : Continuous f) (h : ∀ r ∈ Set.Icc a b, F' r ≤ f r) (_ : g = f := by rfl) : F b-F a ≤ ∫ r in a..b, f r := by
  rw [← intervalIntegral.integral_eq_sub_of_hasDerivAt (fun r _ => d r) (c.intervalIntegrable _ _)]
  --> ⊢ ∫ (y : ℝ) in a..b, F' y ≤ ∫ (r : ℝ) in a..b, f r
  exact intervalIntegral.integral_mono_on l (c.intervalIntegrable _ _) (cf.intervalIntegrable _ _) h
lemma cell1 {v w : ℝ → ℝ} (d : ∀ r, HasDerivAt v (w r) r) (c : Continuous w) {a b h m t S P Q : ℝ} (hb : h = b-a) (h0 : 0 < h) (hm : ∫ r in a..b, v r = h*m) (t0 : 0 ≤ t) (pq : Q ≤ P) (s : 11*P-10*Q-0.0002/h^2 ≤ S) :
    t*(2/h*((m-v a)^2+(v b-m)^2))+(S-0.525*P-0.475*Q)*h*m^2 ≤ ∫ r in a..b, (t+0.0002)*w r^2+(S-(P+(Q-P)*((r-a)/h)))*v r^2 := by
  have l : a ≤ b := by linarith
  have cv : Continuous v := continuous_iff_continuousAt.2 fun r => (d r).continuousAt
  have D r := (cv.integral_hasStrictDerivAt a r).hasDerivAt
  --> D : ∀ (r : ℝ), HasDerivAt (fun u => ∫ (x : ℝ) in a..u, v x) (v r) r
  have X r := ((hasDerivAt_id' r).sub_const a).div_const h
  --> X : ∀ (r : ℝ), HasDerivAt (fun x => (x - a) / h) (1 / h) r
  have e1 : (b-a)/h = 1 := by rw [← hb, div_self h0.ne']
  have A : 2/h*((m-v a)^2+(v b-m)^2) ≤ ∫ r in a..b, w r^2 := by
    have k (α β : ℝ) := ftcle (f := fun r => w r^2) l (fun r => (((((X r).const_mul β).const_add α).fun_mul (d r)).fun_sub ((D r).const_mul (β/h))).const_mul 2 |>.fun_sub ((((X r).const_mul (α^2)).fun_add (((X r).fun_pow 2).const_mul (α*β)) |>.fun_add (((X r).fun_pow 3).const_mul (β^2/3))).const_mul h)) (by fun_prop) (by fun_prop)
      fun r _ => sub_nonneg.1 <| (sq_nonneg (w r-(α+β*((r-a)/h)))).trans_eq (by norm_num; field_simp; /-> α β r : ℝ;  x✝ : r ∈ Set.Icc a b  ⊢ (w r * h - (α * h + β * (r - a))) ^ 2 = w r ^ 2 * h ^ 2 - (h * 2 * (β * v r + w r * (α * h + β * (r - a)) - β * v r) - (α * h * (α * h + β * (r - a) * 2) + β ^ 2 * (r - a) ^ 2)) -/ ring)
    --> k : ∀ (α β : ℝ), 2 * ((α + β * ((b - a) / h)) * v b - β / h * ∫ (x : ℝ) in a..b, v x) - h * (α ^ 2 * ((b - a) / h) + α * β * ((b - a) / h) ^ 2 + β ^ 2 / 3 * ((b - a) / h) ^ 3) - (2 * ((α + β * ((a - a) / h)) * v a - β / h * ∫ (x : ℝ) in a..a, v x) - h * (α ^ 2 * ((a - a) / h) + α * β * ((a - a) / h) ^ 2 + β ^ 2 / 3 * ((a - a) / h) ^ 3)) ≤ ∫ (r : ℝ) in a..b, w r ^ 2
    refine le_trans ?_ (k (2*(m-v a)/h) (2*(v b+v a-2*m)/h))
    simp only [e1, hm, sub_self, intervalIntegral.integral_same]
    exact sub_nonneg.1 <| (show 0 ≤ 2/3*(v b+v a-2*m)^2/h by positivity).trans_eq (by field_simp; ring)
  have E0 : 0 ≤ ∫ r in a..b, w r^2 := le_trans (by positivity) A
  have B x (hx : x ∈ Set.Icc a b) y (hy : y ∈ Set.Icc a b) : (v y-v x)^2 ≤ h*∫ r in a..b, w r^2 := by
    wlog o : x ≤ y generalizing x y
    --> this : ∀ x ∈ Set.Icc a b, ∀ y ∈ Set.Icc a b, x ≤ y → (v y - v x) ^ 2 ≤ h * ∫ (r : ℝ) in a..b, w r ^ 2
    --> o : ¬x ≤ y
    · linarith [this y hy x hx (by linarith)]
    --> o : x ≤ y
    have := csI (μ := volume.restrict (Set.Ioc x y)) (f := fun _ => 1) (g := w) (Continuous.integrableOn_Ioc (by fun_prop)) (Continuous.integrableOn_Ioc (by fun_prop)) (Continuous.integrableOn_Ioc (by fun_prop))
    --> this : (∫ (x : ℝ) in Set.Ioc x y, 1 * w x) ^ 2 ≤ (∫ (x : ℝ) in Set.Ioc x y, 1 ^ 2) * ∫ (x : ℝ) in Set.Ioc x y, w x ^ 2
    simp only [← intervalIntegral.integral_of_le o, one_mul] at this
    --> this : (∫ (x : ℝ) in x..y, w x) ^ 2 ≤ (∫ (x : ℝ) in x..y, 1 ^ 2) * ∫ (x : ℝ) in x..y, w x ^ 2
    rw [intervalIntegral.integral_eq_sub_of_hasDerivAt (fun r _ => d r) (c.intervalIntegrable _ _)] at this
    --> this : (v y - v x) ^ 2 ≤ (∫ (x : ℝ) in x..y, 1 ^ 2) * ∫ (x : ℝ) in x..y, w x ^ 2
    exact this.trans (mul_le_mul (by simp; linarith [hx.1, hy.2]) (intervalIntegral.integral_mono_interval hx.1 o hy.2 (.of_forall fun _ => sq_nonneg _) (Continuous.intervalIntegrable (by fun_prop) _ _)) (intervalIntegral.integral_nonneg o fun _ _ => sq_nonneg _) h0.le)
  obtain ⟨x, hx, e⟩ := exists_hasDerivAt_eq_slope _ _ (show a < b by linarith) (fun r _ => (D r).continuousAt.continuousWithinAt) fun r _ => D r
  --> x : ℝ;  hx : x ∈ Set.Ioo a b;  e : v x = ((∫ (x : ℝ) in a..b, v x) - ∫ (x : ℝ) in a..a, v x) / (b - a)
  simp [hm, ← hb, h0.ne'] at e
  --> e : v x = m
  have := ftcle (f := fun r => (S-(P+(Q-P)*((r-a)/h)))*v r^2) l (fun r => (((D r).const_mul (2*m*(S-(P+Q)/2))).fun_add ((X r).const_mul (-(0.0002*∫ r in a..b, w r^2)-h*m^2*(S-Q+(P-Q)/40)))).fun_add (((X r).fun_pow 2).const_mul (h*m^2*(P-Q)/2))) (by fun_prop) (by fun_prop) fun r hr => by
    --> r : ℝ;  hr : r ∈ Set.Icc a b
    --> ⊢ 2 * m * (S - (P + Q) / 2) * v r + (-(2e-4 * ∫ (r : ℝ) in a..b, w r ^ 2) - h * m ^ 2 * (S - Q + (P - Q) / 40)) * (1 / h) + h * m ^ 2 * (P - Q) / 2 * (↑2 * ((r - a) / h) ^ (2 - 1) * (1 / h)) ≤ …
    have B := B x (Set.Ioo_subset_Icc_self hx) r hr; rw [e] at B
    --> B : (v r - m) ^ 2 ≤ h * ∫ (r : ℝ) in a..b, w r ^ 2
    have u0 : 0 ≤ (r-a)/h := div_nonneg (by linarith [hr.1]) h0.le
    have u1 : 0 ≤ 1-(r-a)/h := sub_nonneg.2 (div_le_one_of_le₀ (by linarith [hr.2]) h0.le)
    generalize (r-a)/h = u at *; generalize ∫ r in a..b, w r^2 = E at *
    --> u : ℝ;  u0 : 0 ≤ u;  u1 : 0 ≤ 1 - u;  E : ℝ;  A : 2 / h * ((m - v a) ^ 2 + (v b - m) ^ 2) ≤ E
    --> E0 : 0 ≤ E;  B✝ : ∀ x ∈ Set.Icc a b, ∀ y ∈ Set.Icc a b, (v y - v x) ^ 2 ≤ h * E
    --> B : (v r - m) ^ 2 ≤ h * E
    --> ⊢ 2 * m * (S - (P + Q) / 2) * v r + (-(2e-4 * E) - h * m ^ 2 * (S - Q + (P - Q) / 40)) * (1 / h) + h * m ^ 2 * (P - Q) / 2 * (↑2 * u ^ (2 - 1) * (1 / h)) ≤ (S - (P + (Q - P) * u)) * v r ^ 2
    rw [← sub_nonneg] at B s pq ⊢
    --> pq : 0 ≤ P - Q;  s : 0 ≤ S - (11 * P - 10 * Q - 2e-4 / h ^ 2);  B : 0 ≤ h * E - (v r - m) ^ 2
    --> ⊢ 0 ≤ (S - (P + (Q - P) * u)) * v r ^ 2 - (… + …)
    exact (show 0 ≤ 0.0002/h^2*(h*E-(v r-m)^2)+(S-(11*P-10*Q-0.0002/h^2))*(v r-m)^2+(P-Q)*(u*(v r-m)^2+(20*(v r-m)+(2*u-1)*m)^2/40+u*(1-u)*m^2/10) by positivity).trans_eq (by norm_num; field_simp; ring)
  simp only [e1, hm, sub_self, intervalIntegral.integral_same, zero_div] at this
  --> this : 2 * m * (S - (P + Q) / 2) * (h * m) + (-(2e-4 * ∫ (r : ℝ) in a..b, w r ^ 2) - h * m ^ 2 * (S - Q + (P - Q) / 40)) * 1 + h * m ^ 2 * (P - Q) / 2 * 1 ^ 2 - (2 * m * (S - (P + Q) / 2) * 0 + (-(2e-4 * ∫ (r : ℝ) in a..b, w r ^ 2) - h * m ^ 2 * (S - Q + (P - Q) / 40)) * 0 + h * m ^ 2 * (P - Q) / 2 * 0 ^ 2) ≤ ∫ (r : ℝ) in a..b, (S - (P + (Q - P) * ((r - a) / h))) * v r ^ 2
  rw [intervalIntegral.integral_add (Continuous.intervalIntegrable (by fun_prop) _ _) (Continuous.intervalIntegrable (by fun_prop) _ _), intervalIntegral.integral_const_mul]
  --> ⊢ … ≤ ((t + 2e-4) * ∫ (x : ℝ) in a..b, w x ^ 2) + ∫ (x : ℝ) in a..b, (S - (P + (Q - P) * ((x - a) / h))) * v x ^ 2
  linarith [mul_le_mul_of_nonneg_left A t0]
def pv (m : ℕ → ℝ) (i : ℕ) := if i = 0 then 0 else m (i-1)
lemma stiffE (m k : ℕ → ℝ) (n : ℕ) : ∑ i ∈ range n, ∑ j ∈ range n, m i*((if i = j then k i+(if i+1 < n then k (i+1) else 0) else 0)-(if i = j+1 then 2*k i else 0))*m j = ∑ i ∈ range n, k i*(m i-pv m i)^2 := by
  rw [sum_comm]; simp only [mul_sub, sub_mul, sum_sub_distrib, mul_ite, ite_mul, mul_zero, zero_mul, Finset.sum_ite_eq']
  --> ⊢ ((∑ x ∈ range n, if x ∈ range n then m x * (k x + if x + 1 < n then k (x + 1) else 0) * m x else 0) - ∑ x ∈ range n, if x + 1 ∈ range n then m (x + 1) * (2 * k (x + 1)) * m x else 0) = …
  cases n with | zero => simp | succ n =>
  --> ⊢ ((∑ x ∈ range (n + 1), if x ∈ range (n + 1) then m x * (k x + if x + 1 < n + 1 then k (x + 1) else 0) * m x else 0) - ∑ x ∈ range (n + 1), if x + 1 ∈ range (n + 1) then m (x + 1) * (2 * k (x + 1)) * m x else 0) = ∑ i ∈ range (n + 1), k i * (m i - pv m i) ^ 2
  have := Finset.sum_range_sub (fun i => k i*m i^2) n
  --> this : ∑ i ∈ range n, (k (i + 1) * m (i + 1) ^ 2 - k i * m i ^ 2) = k n * m n ^ 2 - k 0 * m 0 ^ 2
  rw [← sum_sub_distrib, sum_range_succ, Finset.sum_range_succ', sum_congr rfl (g := fun i => k (i+1)*(m (i+1)-m i)^2-(k (i+1)*m (i+1)^2-k i*m i^2)), sum_sub_distrib, this]
  --> ⊢ ∑ x ∈ range n, k (x + 1) * (m (x + 1) - m x) ^ 2 - (k n * m n ^ 2 - k 0 * m 0 ^ 2) + ((if n ∈ range (n + 1) then m n * (k n + if n + 1 < n + 1 then k (n + 1) else 0) * m n else 0) - if n + 1 ∈ range (n + 1) then m (n + 1) * (2 * k (n + 1)) * m n else 0) = ∑ k_1 ∈ range n, k (k_1 + 1) * (m (k_1 + 1) - pv m (k_1 + 1)) ^ 2 + k 0 * (m 0 - pv m 0) ^ 2
  · simp [pv]; /-> ⊢ … + m n * k n * m n = ∑ x ∈ range n, k (x + 1) * (m (x + 1) - m x) ^ 2 + k 0 * m 0 ^ 2 -/ ring
  --> ⊢ ∀ x ∈ range n, ((if x ∈ range (n + 1) then … else 0) - …) = k (x + 1) * (m (x + 1) - m x) ^ 2 - (k (x + 1) * m (x + 1) ^ 2 - k x * m x ^ 2)
  · intro i h; have h := mem_range.1 h; simp [h, h.le]; /-> i : ℕ;  h✝ : i ∈ range n;  h : i < n  ⊢ m i * (k i + k (i + 1)) * m i - m (i + 1) * (2 * k (i + 1)) * m i = k (i + 1) * (m (i + 1) - m i) ^ 2 - (k (i + 1) * m (i + 1) ^ 2 - k i * m i ^ 2) -/ ring
lemma amh (N r : ℝ) : N/r ≤ 25000*N^2+0.00001*(r^2)⁻¹ := by rw [← inv_pow, div_eq_mul_inv]; /-> ⊢ N * r⁻¹ ≤ 25000 * N ^ 2 + 1e-5 * r⁻¹ ^ 2 -/ nlinarith [sq_nonneg (50000*N-r⁻¹)]
variable (H : Facts)
include H
theorem rh0 {i} (h : i < nr) : 0 < rh i := H.1.2.2 i h
theorem rglt {i j} (h : i < j) (k : j ≤ nr) : rg i < rg j := by
  induction j, h using Nat.le_induction with
  --> k : i.succ ≤ nr  ⊢ rg i < rg i.succ
  | base => exact sub_pos.1 (rh0 H k)
  --> hmn✝ : i.succ ≤ j;  a : j ≤ nr → rg i < rg j;  k : j + 1 ≤ nr  ⊢ rg i < rg (j + 1)
  | succ j _ a => exact (a (by omega)).trans (sub_pos.1 (rh0 H k))
theorem rgle {i j} (h : i ≤ j) (k : j ≤ nr) : rg i ≤ rg j := h.eq_or_lt.elim (· ▸ le_rfl) fun h => (rglt H h k).le
theorem rg0 {j} (k : j ≤ nr) : 0 ≤ rg j := H.1.1.ge.trans (rgle H j.zero_le k)
theorem rgp {j} (h : j ≠ 0) (k : j ≤ nr) : 0 < rg j := H.1.1.ge.trans_lt (rglt H (by omega) k)
theorem celllo {r} (h : 0 ≤ r) : rg (cell r) ≤ r := Nat.findGreatest_spec (P := fun i => rg i ≤ r) (Nat.zero_le _) (H.1.1.le.trans h)
theorem celleq {r i} (h : 0 ≤ r) (k : i < nr) : r ∈ Set.Ico (rg i) (rg (i+1)) ↔ cell r = i :=
  ⟨fun m => Nat.findGreatest_eq_iff.2 ⟨k.le, fun _ => m.1, fun _ a b => not_le.2 (m.2.trans_le (rgle H a b))⟩, by rintro rfl; /-> k : cell r < nr  ⊢ r ∈ Set.Ico (rg (cell r)) (rg (cell r + 1)) -/ exact ⟨celllo H h, cellhi k⟩⟩
theorem cellHI (F : ℕ → ℝ → ℝ) (c : ∀ i, Continuous (F i)) : HI (fun x : Space => if cell ‖x‖ < nr then F (cell ‖x‖) ‖x‖/‖x‖^2 else 0) (4*π*∑ i ∈ range nr, ∫ r in rg i..rg (i+1), F i r) := by
  refine (HI.sum (range nr) (F := fun i (x : Space) => (Set.Ico (rg i) (rg (i+1))).indicator (F i) ‖x‖/‖x‖^2) fun i m => ?_).cg (fun x => ?_) (mul_sum ..)
  --> i : ℕ;  m : i ∈ range nr
  --> ⊢ HI (fun x => (Set.Ico (rg i) (rg (i + 1))).indicator (F i) ‖x‖ / ‖x‖ ^ 2) (4 * π * …)
  · have m := mem_range.1 m
    --> m : i < nr
    have e : Set.EqOn ((Set.Ico (rg i) (rg (i+1))).indicator (F i)) (fun r => r^2*((Set.Ico (rg i) (rg (i+1))).indicator (F i) r/r^2)) (Set.Ioi 0) := fun r (h : 0 < r) => by field_simp
    constructor
    --> ⊢ Integrable (fun x => (Set.Ico (rg i) (rg (i + 1))).indicator (F i) ‖x‖ / ‖x‖ ^ 2) volume
    · rw [integrable_fun_norm_addHaar volume (f := fun r => (Set.Ico (rg i) (rg (i+1))).indicator (F i) r/r^2)]
      --> ⊢ IntegrableOn (fun y => y ^ (Module.finrank ℝ Space - 1) • (… (F i) y / y ^ 2)) (Set.Ioi 0) volume
      simpa using (((c i).integrableOn_Icc.mono_set Set.Ico_subset_Icc_self).integrable_indicator measurableSet_Ico).integrableOn.congr_fun (μ := volume) e measurableSet_Ioi
    --> ⊢ ∫ (x : Space), … = 4 * π * …
    · rw [radI fun r => (Set.Ico (rg i) (rg (i+1))).indicator (F i) r/r^2, ← setIntegral_congr_fun measurableSet_Ioi e, ← integral_Ici_eq_integral_Ioi, setIntegral_indicator measurableSet_Ico,
        Set.inter_eq_right.2 fun r h => Set.mem_Ici.2 ((rg0 H m.le).trans (Set.mem_Ico.1 h).1), integral_Ico_eq_integral_Ioc, intervalIntegral.integral_of_le (rgle H i.le_succ m)]
  --> x : Space
  --> ⊢ (if cell ‖x‖ < nr then F (cell ‖x‖) ‖x‖ / ‖x‖ ^ 2 else 0) = ∑ i ∈ range nr, (Set.Ico (rg i) (rg (i + 1))).indicator (F i) ‖x‖ / ‖x‖ ^ 2
  · rw [sum_congr rfl (g := fun i => if cell ‖x‖ = i then F i ‖x‖/‖x‖^2 else 0)]; /-> ⊢ … = ∑ i ∈ range nr, if cell ‖x‖ = i then F i ‖x‖ / ‖x‖ ^ 2 else 0 -/ simp
    --> ⊢ ∀ x_1 ∈ range nr, (Set.Ico (rg x_1) (rg (x_1 + 1))).indicator (F x_1) ‖x‖ / ‖x‖ ^ 2 = if cell ‖x‖ = x_1 then F x_1 ‖x‖ / ‖x‖ ^ 2 else 0
    intro i m; /-> i : ℕ;  m : i ∈ range nr  ⊢ (Set.Ico (rg i) (rg (i + 1))).indicator (F i) ‖x‖ / ‖x‖ ^ 2 = if cell ‖x‖ = i then F i ‖x‖ / ‖x‖ ^ 2 else 0 -/ simp only [Set.indicator_apply, celleq H (norm_nonneg x) (mem_range.1 m), ite_div, zero_div]
theorem pwDec {G : ℕ → ℝ} (z : G 0 = 0) : Dec (pw G) := by
  refine ((Dec.gauss one_pos).pmul (Pol.cell fun i => |G i|/rg i*exp (rg (i+1)^2))).mono (Measurable.ite (measurableSet_lt (by fun_prop) (by fun_prop)) (by fun_prop) (by fun_prop)) fun x => ?_
  --> x : Space
  --> ⊢ |pw G x| ≤ ||G (cell ‖x‖)| / rg (cell ‖x‖) * rexp (rg (cell ‖x‖ + 1) ^ 2) * rexp (-1 * ‖x‖ ^ 2)|
  unfold pw; split_ifs with h; swap; rw [abs_zero]; /-> h : ¬cell ‖x‖ < nr  ⊢ 0 ≤ ||G (cell ‖x‖)| / rg (cell ‖x‖) * rexp (rg (cell ‖x‖ + 1) ^ 2) * rexp (-1 * ‖x‖ ^ 2)| -/ positivity
  --> h : cell ‖x‖ < nr
  --> ⊢ |G (cell ‖x‖) / ‖x‖| ≤ ||G (cell ‖x‖)| / rg (cell ‖x‖) * rexp (rg (cell ‖x‖ + 1) ^ 2) * rexp (-1 * ‖x‖ ^ 2)|
  by_cases k : cell ‖x‖ = 0; /-> k : cell ‖x‖ = 0 -/ simp [k, z]
  --> k : ¬cell ‖x‖ = 0
  have := rgp H k h.le
  --> this : 0 < rg (cell ‖x‖)
  refine le_trans ?_ (le_abs_self _); rw [mul_assoc, ← exp_add, abs_div, abs_norm]
  --> ⊢ |G (cell ‖x‖)| / ‖x‖ ≤ |G (cell ‖x‖)| / rg (cell ‖x‖) * rexp (rg (cell ‖x‖ + 1) ^ 2 + -1 * ‖x‖ ^ 2)
  refine le_trans (by gcongr; exact celllo H (norm_nonneg _)) (le_mul_of_one_le_right (by positivity) (one_le_exp (by nlinarith [cellhi h, norm_nonneg x])))
theorem pwpw (G K : ℕ → ℝ) : ∫ x, pw G x*pw K x = 4*π*∑ i ∈ range nr, G i*K i*rh i :=
  ((cellHI H (fun i _ => G i*K i) (by fun_prop)).cg (fun x => by unfold pw; split_ifs <;> ring) (by simp only [intervalIntegral.integral_const, smul_eq_mul, rh, mul_comm])).e
section
variable {c : ℕ} (hc : c < nc)
include hc
theorem rp0 (k) (h : k < 10 := by omega) : 0 ≤ rp c k := (H.2.1 c hc).1 k h
theorem NNle {a b : ℝ} (p : 0 ≤ a) (l : a ≤ b) : 0 ≤ NN c b ∧ NN c b ≤ NN c a := by
  obtain ⟨-, -, _, _, -⟩ := H.2.1 c hc
  --> left✝¹ : 0 < rp c 3;  left✝ : 0 < rp c 5
  have := rp0 H hc 1; have := rp0 H hc 2; have := rp0 H hc 4; have := p.trans l
  --> this✝² : 0 ≤ rp c 1;  this✝¹ : 0 ≤ rp c 2;  this✝ : 0 ≤ rp c 4;  this : 0 ≤ b
  unfold NN; /-> ⊢ 0 ≤ rp c 1 + rp c 2 / (b + rp c 3) + rp c 4 / (b + rp c 5) ∧ rp c 1 + rp c 2 / (b + rp c 3) + rp c 4 / (b + rp c 5) ≤ rp c 1 + rp c 2 / (a + rp c 3) + rp c 4 / (a + rp c 5) -/ exact ⟨by positivity, by gcongr⟩
theorem NNpol : Pol fun x : Space => NN c ‖x‖ := .bdd (by unfold NN; fun_prop) (NN c 0) fun x => by
  --> ⊢ |NN c ‖x‖| ≤ NN c 0
  have := NNle H hc le_rfl (norm_nonneg x); rw [abs_of_nonneg this.1]; /-> this : 0 ≤ NN c ‖x‖ ∧ NN c ‖x‖ ≤ NN c 0  ⊢ NN c ‖x‖ ≤ NN c 0 -/ exact this.2
lemma NNh {r : ℝ} (p : 0 ≤ r) : NN c r/r ≤ 25000*NN c 0^2+0.00001*(r^2)⁻¹ := by grw [(NNle H hc le_rfl p).2]; /-> ⊢ NN c 0 / r ≤ 25000 * NN c 0 ^ 2 + 1e-5 * (r ^ 2)⁻¹ -/ exact amh _ _
lemma Ule {a b : ℝ} (p : 0 < a) (l : a ≤ b) : NN c b/b ≤ NN c a/a := div_le_div₀ (NNle H hc le_rfl p.le).1 (NNle H hc p.le l).2 p l
lemma chord {a b r : ℝ} (p : 0 < a) (l : a ≤ r) (u : r < b) : NN c r/r ≤ NN c a/a+(NN c b/b-NN c a/a)*((r-a)/(b-a)) := by
  obtain ⟨-, -, _, _, -⟩ := H.2.1 c hc
  --> left✝¹ : 0 < rp c 3;  left✝ : 0 < rp c 5
  have r0 : 0 < r := by linarith
  have b0 : 0 < b := by linarith
  have ba : 0 < b-a := by linarith
  have := sub_nonneg.2 l; have := sub_pos.2 u
  --> this✝ : 0 ≤ r - a;  this : 0 < b - r
  have k1 : 1/r ≤ 1/a+(1/b-1/a)*((r-a)/(b-a)) := sub_nonneg.1 <| (show 0 ≤ (r-a)*(b-r)/(a*b*r) by positivity).trans_eq (by field_simp; /-> ⊢ (r - a) * (b - r) * (b - a) = r * (b * (b - a) + (r - a) * (a - b)) - a * b * (b - a) -/ ring)
  have k (w : ℝ) (h : 0 < w) : 1/(r+w)/r ≤ 1/(a+w)/a+(1/(b+w)/b-1/(a+w)/a)*((r-a)/(b-a)) := sub_nonneg.1 <| (show 0 ≤ (r-a)*(b-r)*(a*b+a*r+b*r+w*(a+b+r)+w^2)/(a*b*r*(a+w)*(b+w)*(r+w)) by positivity).trans_eq (by field_simp; /-> w : ℝ;  h : 0 < w  ⊢ (r - a) * (b - r) * (a * (b + r) + r * b + w * (a + b + r) + w ^ 2) * (b - a) = r * (r + w) * (b * (b + w) * (b - a) + (r - a) * (a * (a + w) - b * (b + w))) - a * b * (a + w) * (b + w) * (b - a) -/ ring)
  unfold NN; have := rp0 H hc 1; have := rp0 H hc 2; have := rp0 H hc 4
  --> this✝¹ : 0 ≤ rp c 1;  this✝ : 0 ≤ rp c 2;  this : 0 ≤ rp c 4
  --> ⊢ (rp c 1 + rp c 2 / (r + rp c 3) + rp c 4 / (r + rp c 5)) / r ≤ (rp c 1 + rp c 2 / (a + rp c 3) + rp c 4 / (a + rp c 5)) / a + ((rp c 1 + rp c 2 / (b + rp c 3) + rp c 4 / (b + rp c 5)) / b - (rp c 1 + rp c 2 / (a + rp c 3) + rp c 4 / (a + rp c 5)) / a) * ((r - a) / (b - a))
  linear_combination rp c 1*k1+rp c 2*k (rp c 3) ‹_›+rp c 4*k (rp c 5) ‹_›
theorem radial {s : Space → ℝ} (h : Cc s) (r : Rad s) : ∃ m : ℕ → ℝ, (∀ G, ∫ x, pw G x*s x = ∑ i ∈ range nr, 4*π*(G i*rh i)*m i) ∧ ∀ S : ℕ → ℝ, (∀ i < nr+1, Smin c i ≤ S i) →
    4*π*∑ i ∈ range nr, ∑ j ∈ range nr, m i*rmat c (S i) i j*m j ≤ qq (rp c 0) (fun x => S (cell ‖x‖)-NN c ‖x‖/‖x‖) s := by
  have n := h.nice
  --> n : Nice s
  obtain ⟨σ, c1, cs, e⟩ : ∃ σ : ℝ → ℝ, ContDiff ℝ 1 σ ∧ HasCompactSupport σ ∧ ∀ (u : Space) (t : ℝ), ‖u‖ = 1 → s (t•u) = σ t :=
    ⟨fun t => s (t•bv 0), h.d.comp (by fun_prop), h.c.comp_isClosedEmbedding (isClosedEmbedding_smul_left (by simp [bv])), fun u t k => r.eq (by simp [norm_smul, k, bv])⟩
  have c0 := c1.continuous; have c2 := c1.continuous_deriv le_rfl
  --> c0 : Continuous σ;  c2 : Continuous (deriv σ)
  have d t := (c1.differentiable one_ne_zero t).hasDerivAt
  --> d : ∀ (t : ℝ), HasDerivAt σ (deriv σ t) t
  have e0 x (z : x ≠ 0) : s x = σ ‖x‖ := by rw [← e _ _ (un1 z), unsm]
  have e1 x (z : x ≠ 0) : ⟪un x,gr s x⟫ = deriv σ ‖x‖ := by
    have := (lineD (p := 0) (v := un x) (t := ‖x‖) (n.has _)).deriv
    --> this : deriv (fun t => s (0 + t • un x)) ‖x‖ = (fderiv ℝ s (0 + ‖x‖ • un x)) (un x)
    simpa [e _ _ (un1 z), unsm, fgr] using this.symm
  obtain ⟨m, hm⟩ : ∃ m : ℕ → ℝ, ∀ i < nr, ∫ t in rg i..rg (i+1), t*σ t = rh i*m i := ⟨fun i => _/rh i, fun i k => (mul_div_cancel₀ _ (rh0 H k).ne').symm⟩
  refine ⟨m, fun G => ?_, fun S hS => ?_⟩
  --> G : ℕ → ℝ  ⊢ ∫ (x : Space), pw G x * s x = ∑ i ∈ range nr, 4 * π * (G i * rh i) * m i
  · refine (integral_congr_ae (ae0.mono fun x z => ?_)).trans ((cellHI H (fun i t => G i*(t*σ t)) (by fun_prop)).e.trans ?_)
    --> x : Space;  z : x ≠ 0
    --> ⊢ pw G x * s x = if cell ‖x‖ < nr then G (cell ‖x‖) * (‖x‖ * σ ‖x‖) / ‖x‖ ^ 2 else 0
    · have := norm_pos_iff.2 z; simp only [pw, e0 x z]; split_ifs; field_simp; /-> this : 0 < ‖x‖;  h✝ : ¬cell ‖x‖ < nr  ⊢ 0 * σ ‖x‖ = 0 -/ simp
    --> ⊢ 4 * π * ∑ i ∈ range nr, ∫ (r : ℝ) in rg i..rg (i + 1), G i * (r * σ r) = …
    · rw [mul_sum]; /-> ⊢ ∑ i ∈ range nr, 4 * π * … = … -/ exact sum_congr rfl fun i k => by rw [intervalIntegral.integral_const_mul, hm i (mem_range.1 k)]; /-> i : ℕ;  k : i ∈ range nr  ⊢ 4 * π * (G i * (rh i * m i)) = 4 * π * (G i * rh i) * m i -/ ring
  --> S : ℕ → ℝ;  hS : ∀ i < nr + 1, Smin c i ≤ S i
  have t0 : 0 ≤ rp c 0-0.00024 := by linarith [(H.2.1 c hc).2.1]
  have I : HI (fun x => (‖x‖^2)⁻¹*(s x^2+2*‖x‖*s x*⟪un x,gr s x⟫)) 0 := ⟨by cl, by
    --> ⊢ ∫ (x : Space), (‖x‖ ^ 2)⁻¹ * (s x ^ 2 + 2 * ‖x‖ * s x * ⟪un x, gr s x⟫) = 0
    rw [integral_congr_ae (g := fun x => (‖x‖^2)⁻¹*deriv (fun t => t*σ t*σ t) ‖x‖), radI fun t => (t^2)⁻¹*deriv (fun t => t*σ t*σ t) t, setIntegral_congr_fun measurableSet_Ioi (g := deriv fun t => t*σ t*σ t) fun t (_ : 0 < t) => by field_simp,
      HasCompactSupport.integral_Ioi_deriv_eq (by fun_prop) (by exact cs.mul_left)]; /-> ⊢ 4 * π * -(0 * σ 0 * σ 0) = 0 -/ simp
    --> ⊢ (fun x => …) =ᵐ[volume] fun x => (‖x‖ ^ 2)⁻¹ * deriv (fun t => t * σ t * σ t) ‖x‖
    filter_upwards [ae0] with x z; rw [(((hasDerivAt_id' _).fun_mul (d _)).fun_mul (d _)).deriv, e0 x z, e1 x z]; /-> x : Space;  z : x ≠ 0  ⊢ (‖x‖ ^ 2)⁻¹ * (σ ‖x‖ ^ 2 + 2 * ‖x‖ * σ ‖x‖ * deriv σ ‖x‖) = (‖x‖ ^ 2)⁻¹ * ((1 * σ ‖x‖ + ‖x‖ * deriv σ ‖x‖) * σ ‖x‖ + ‖x‖ * σ ‖x‖ * deriv σ ‖x‖) -/ ring⟩
  have := NNpol H hc; have := Pol.cell S
  --> this✝ : Pol fun x => NN c ‖x‖;  this : Pol fun x => S (cell ‖x‖)
  have A := (cellHI H (fun i t => (rp c 0-0.00024+0.0002)*(1*σ t+t*deriv σ t)^2+(S i-(UU c i (rg i)+(UU c i (rg (i+1))-UU c i (rg i))*((t-rg i)/rh i)))*(t*σ t)^2) (by fun_prop)).lea
    (((n.q (rp c 0) (V := fun x => S (cell ‖x‖)-NN c ‖x‖/‖x‖) (by cl)).add (I.mul (rp c 0-0.00004))).add (((hi fun x => (‖x‖^2)⁻¹*s x^2).sub (n.T.mul 4)).mul 0.00001)) (ae0.mono fun x z => by
      --> x : Space;  z : x ≠ 0  ⊢ (long)
      have g := cs3 (un x) (gr s x); rw [un1 z, e1 x z, one_pow, one_mul] at g
      --> g : deriv σ ‖x‖ ^ 2 ≤ ‖gr s x‖ ^ 2  ⊢ (long)
      have g := mul_le_mul_of_nonneg_left g (show 0 ≤ rp c 0-0.00004 by linarith)
      --> g : (rp c 0 - 4e-5) * deriv σ ‖x‖ ^ 2 ≤ (rp c 0 - 4e-5) * ‖gr s x‖ ^ 2  ⊢ (long)
      rw [e1 x z, e0 x z]; have p := norm_pos_iff.2 z; generalize ‖x‖ = t at *
      --> t : ℝ;  g✝ : deriv σ t ^ 2 ≤ ‖gr s x‖ ^ 2
      --> g : (rp c 0 - 4e-5) * deriv σ t ^ 2 ≤ (rp c 0 - 4e-5) * ‖gr s x‖ ^ 2;  p : 0 < t  ⊢ (long)
      have lo := celllo H p.le; have i2 : 0 ≤ (t^2)⁻¹ := by positivity
      --> lo : rg (cell t) ≤ t  ⊢ (long)
      have e : (t^2)⁻¹*(σ t^2+2*t*σ t*deriv σ t) = (1*σ t+t*deriv σ t)^2/t^2-deriv σ t^2 := by field_simp; /-> ⊢ σ t * (σ t + t * 2 * deriv σ t) = (σ t + t * deriv σ t) ^ 2 - t ^ 2 * deriv σ t ^ 2 -/ ring
      rw [e]; split_ifs with k
      --> k : cell t < nr
      --> ⊢ ((rp c 0 - 24e-5 + 2e-4) * (1 * σ t + t * deriv σ t) ^ 2 + (S (cell t) - (UU c (cell t) (rg (cell t)) + (UU c (cell t) (rg (cell t + 1)) - UU c (cell t) (rg (cell t))) * ((t - rg (cell t)) / rh (cell t)))) * (t * σ t) ^ 2) / t ^ 2 ≤ rp c 0 * ‖gr s x‖ ^ 2 + (S (cell t) - NN c t / t) * σ t ^ 2 + (rp c 0 - 4e-5) * ((1 * σ t + t * deriv σ t) ^ 2 / t ^ 2 - deriv σ t ^ 2) + 1e-5 * ((t ^ 2)⁻¹ * σ t ^ 2 - 4 * ‖gr s x‖ ^ 2)
      · have : NN c t/t ≤ UU c (cell t) (rg (cell t))+(UU c (cell t) (rg (cell t+1))-UU c (cell t) (rg (cell t)))*((t-rg (cell t))/rh (cell t))+0.00001*(t^2)⁻¹ := by
          unfold UU rh; split_ifs with j
          --> j : cell t = 0
          --> ⊢ NN c t / t ≤ 25000 * NN c 0 ^ 2 + (25000 * NN c 0 ^ 2 - 25000 * NN c 0 ^ 2) * ((t - rg (cell t)) / (rg (cell t + 1) - rg (cell t))) + 1e-5 * (t ^ 2)⁻¹
          · linarith [NNh H hc p.le]
          --> j : ¬cell t = 0
          --> ⊢ NN c t / t ≤ NN c (rg (cell t)) / rg (cell t) + (NN c (rg (cell t + 1)) / rg (cell t + 1) - NN c (rg (cell t)) / rg (cell t)) * ((t - rg (cell t)) / (rg (cell t + 1) - rg (cell t))) + 1e-5 * (t ^ 2)⁻¹
          · linarith [chord H hc (rgp H j k.le) lo (cellhi k)]
        rw [add_div, mul_div_assoc, mul_div_assoc, show (t*σ t)^2/t^2 = σ t^2 by field_simp]
        --> ⊢ (rp c 0 - 24e-5 + 2e-4) * ((1 * σ t + t * deriv σ t) ^ 2 / t ^ 2) + … * σ t ^ 2 ≤ …
        linarith [mul_le_mul_of_nonneg_left this (sq_nonneg (σ t))]
      --> k : ¬cell t < nr
      --> ⊢ 0 ≤ rp c 0 * ‖gr s x‖ ^ 2 + (S (cell t) - NN c t / t) * σ t ^ 2 + (rp c 0 - 4e-5) * ((1 * σ t + t * deriv σ t) ^ 2 / t ^ 2 - deriv σ t ^ 2) + 1e-5 * ((t ^ 2)⁻¹ * σ t ^ 2 - 4 * ‖gr s x‖ ^ 2)
      · have a := hS _ (cellle t); rw [Smin, if_neg k] at a
        --> a : NN c (rg (cell t)) / rg (cell t) ≤ S (cell t)
        have := (Ule H hc (by rw [show cell t = nr by have := cellle t; omega, H.1.2.1]; simp) lo).trans a
        --> this : NN c t / t ≤ S (cell t)
        linarith [mul_le_mul_of_nonneg_left this (sq_nonneg (σ t)), mul_nonneg i2 (sq_nonneg (σ t)), mul_nonneg (show 0 ≤ rp c 0-0.00004 by linarith) (show 0 ≤ (1*σ t+t*deriv σ t)^2/t^2 by positivity)])
  --> A : 4 * π * ∑ i ∈ range nr, ∫ (r : ℝ) in rg i..rg (i + 1), (rp c 0 - 24e-5 + 2e-4) * (1 * σ r + r * deriv σ r) ^ 2 + (S i - (UU c i (rg i) + (UU c i (rg (i + 1)) - UU c i (rg i)) * ((r - rg i) / rh i))) * (r * σ r) ^ 2 ≤ qq (rp c 0) (fun x => S (cell ‖x‖) - NN c ‖x‖ / ‖x‖) s + (rp c 0 - 4e-5) * 0 + 1e-5 * ((∫ (x : Space), (‖x‖ ^ 2)⁻¹ * s x ^ 2) - 4 * TT s)
  have hd := hardy n 0; simp only [sub_zero] at hd
  --> hd : ∫ (x : Space), (‖x‖ ^ 2)⁻¹ * s x ^ 2 ≤ 4 * TT s
  refine le_trans (le_trans (mul_le_mul_of_nonneg_left ?_ (by positivity)) A) (by linarith)
  --> ⊢ … ≤ ∑ i ∈ range nr, ∫ (r : ℝ) in rg i..rg (i + 1), (rp c 0 - 24e-5 + 2e-4) * (1 * σ r + r * deriv σ r) ^ 2 + (S i - (UU c i (rg i) + (UU c i (rg (i + 1)) - UU c i (rg i)) * ((r - rg i) / rh i))) * (r * σ r) ^ 2
  refine le_trans ?_ (sum_le_sum fun i k => have k := mem_range.1 k; cell1 (fun t => (hasDerivAt_id' t).fun_mul (d t)) (by fun_prop) (by rfl) (rh0 H k) (hm i k) t0
    (by unfold UU; split_ifs with j; rfl; exact Ule H hc (rgp H j k.le) (rgle H i.le_succ k)) (by simpa only [Smin, if_pos k] using hS i (by omega)))
  --> ⊢ … ≤ ∑ i ∈ range nr, ((rp c 0 - 24e-5) * (2 / rh i * ((m i - rg i * σ (rg i)) ^ 2 + (rg (i + 1) * σ (rg (i + 1)) - m i) ^ 2)) + (S i - 0.525 * UU c i (rg i) - 0.475 * UU c i (rg (i + 1))) * rh i * m i ^ 2)
  have B j (k : j ≤ nr) : (∑ i ∈ range j, Numerics.cond i*(m i-pv m i)^2)+2/pv rh j*(rg j*σ (rg j)-pv m j)^2 ≤ ∑ i ∈ range j, 2/rh i*((m i-rg i*σ (rg i))^2+(rg (i+1)*σ (rg (i+1))-m i)^2) := by
    induction j with
    --> k : 0 ≤ nr  ⊢ ∑ i ∈ range 0, … + 2 / pv rh 0 * (rg 0 * σ (rg 0) - pv m 0) ^ 2 ≤ ∑ i ∈ range 0, …
    | zero => simp [pv]
    | succ j i =>
      --> i : j ≤ nr → ∑ i ∈ range j, Numerics.cond i * (m i - pv m i) ^ 2 + 2 / pv rh j * (rg j * σ (rg j) - pv m j) ^ 2 ≤ ∑ i ∈ range j, 2 / rh i * ((m i - rg i * σ (rg i)) ^ 2 + (rg (i + 1) * σ (rg (i + 1)) - m i) ^ 2)
      --> k : j + 1 ≤ nr
      --> ⊢ ∑ i ∈ range (j + 1), … + 2 / pv rh (j + 1) * (rg (j + 1) * σ (rg (j + 1)) - pv m (j + 1)) ^ 2 ≤ ∑ i ∈ range (j + 1), …
      have : Numerics.cond j*(m j-pv m j)^2 ≤ 2/pv rh j*(rg j*σ (rg j)-pv m j)^2+2/rh j*(m j-rg j*σ (rg j))^2 := by
        unfold Numerics.cond pv; split_ifs with z; /-> z : j = 0  ⊢ 2 / (rh j + 0) * (m j - 0) ^ 2 ≤ 2 / 0 * (rg j * σ (rg j) - 0) ^ 2 + 2 / rh j * (m j - rg j * σ (rg j)) ^ 2 -/ simp [z, H.1.1]
        --> z : ¬j = 0
        --> ⊢ 2 / (rh j + rh (j - 1)) * (m j - m (j - 1)) ^ 2 ≤ 2 / rh (j - 1) * (rg j * σ (rg j) - m (j - 1)) ^ 2 + …
        have := rh0 H k; have := rh0 H (i := j-1) (by omega)
        --> this✝ : 0 < rh j;  this : 0 < rh (j - 1)
        exact sub_nonneg.1 <| (show 0 ≤ 2*(rh j*(rg j*σ (rg j)-m (j-1))-rh (j-1)*(m j-rg j*σ (rg j)))^2/(rh j*rh (j-1)*(rh j+rh (j-1))) by positivity).trans_eq (by field_simp; /-> ⊢ (rh j * (rg j * σ (rg j) - m (j - 1)) - rh (j - 1) * (m j - rg j * σ (rg j))) ^ 2 = (rh j + rh (j - 1)) * (rh j * (rg j * σ (rg j) - m (j - 1)) ^ 2 + rh (j - 1) * (m j - rg j * σ (rg j)) ^ 2) - rh j * rh (j - 1) * (m j - m (j - 1)) ^ 2 -/ ring)
      rw [sum_range_succ, sum_range_succ, show pv rh (j+1) = rh j from rfl, show pv m (j+1) = m j from rfl]; /-> ⊢ ∑ x ∈ range j, Numerics.cond x * (m x - pv m x) ^ 2 + Numerics.cond j * (m j - pv m j) ^ 2 + 2 / rh j * (rg (j + 1) * σ (rg (j + 1)) - m j) ^ 2 ≤ ∑ x ∈ range j, 2 / rh x * ((m x - rg x * σ (rg x)) ^ 2 + (rg (x + 1) * σ (rg (x + 1)) - m x) ^ 2) + 2 / rh j * ((m j - rg j * σ (rg j)) ^ 2 + (rg (j + 1) * σ (rg (j + 1)) - m j) ^ 2) -/ linarith [i (by omega)]
  have B := (le_add_of_nonneg_right (mul_nonneg (div_nonneg zero_le_two (by unfold pv; split_ifs; rfl; exact (rh0 H (by omega)).le)) (sq_nonneg _))).trans (B nr le_rfl)
  --> B : ∑ i ∈ range nr, … ≤ ∑ i ∈ range nr, …
  rw [sum_add_distrib, ← mul_sum]; grw [← B]; rw [← stiffE, mul_sum, ← sum_add_distrib]
  --> ⊢ … ≤ ∑ x ∈ range nr, ((rp c 0 - 24e-5) * ∑ j ∈ range nr, m x * ((if x = j then Numerics.cond x + if x + 1 < nr then Numerics.cond (x + 1) else 0 else 0) - if x = j + 1 then 2 * Numerics.cond x else 0) * m j + (S x - 0.525 * UU c x (rg x) - 0.475 * UU c x (rg (x + 1))) * rh x * m x ^ 2)
  refine sum_le_sum fun i k => le_of_eq ?_
  --> i : ℕ;  k : i ∈ range nr
  --> ⊢ … = (rp c 0 - 24e-5) * ∑ j ∈ range nr, m i * ((if i = j then Numerics.cond i + if i + 1 < nr then Numerics.cond (i + 1) else 0 else 0) - if i = j + 1 then 2 * Numerics.cond i else 0) * m j + (S i - 0.525 * UU c i (rg i) - 0.475 * UU c i (rg (i + 1))) * rh i * m i ^ 2
  rw [← Finset.sum_ite_eq_of_mem _ i (fun _ => _*rh i*m i^2) k, mul_sum, ← sum_add_distrib]
  --> ⊢ … = ∑ x ∈ range nr, ((rp c 0 - 24e-5) * (m i * ((if i = x then … else 0) - if i = x + 1 then 2 * Numerics.cond i else 0) * m x) + if i = x then … else 0)
  refine sum_congr rfl fun j _ => ?_
  --> j : ℕ;  x✝ : j ∈ range nr
  --> ⊢ m i * rmat c (S i) i j * m j = (rp c 0 - 24e-5) * (m i * ((if i = j then … else 0) - if i = j + 1 then 2 * Numerics.cond i else 0) * m j) + if i = j then … else 0
  unfold rmat stiff; by_cases e : i = j
  --> e : i = j
  --> ⊢ m i * ((rp c 0 - 24e-5) * … + if i = j then … else 0) * m j = (rp c 0 - 24e-5) * (m i * ((if i = j then Numerics.cond i + if i + 1 < nr then Numerics.cond (i + 1) else 0 else 0) - if i = j + 1 then 2 * Numerics.cond i else 0) * m j) + if i = j then (S i - 0.525 * UU c i (rg i) - 0.475 * UU c i (rg (i + 1))) * rh i * m i ^ 2 else 0
  · subst e; simp only [if_true]; /-> e : ∀ (u : Space) (t : ℝ), ‖u‖ = 1 → s (t • u) = σ t  ⊢ m i * ((rp c 0 - 24e-5) * ((Numerics.cond i + …) - if i = i + 1 then 2 * Numerics.cond i else 0) + …) * m i = (rp c 0 - 24e-5) * (m i * ((Numerics.cond i + …) - if i = i + 1 then 2 * Numerics.cond i else 0) * m i) + … -/ ring
  --> e : ¬i = j
  --> ⊢ m i * ((rp c 0 - 24e-5) * … + if i = j then … else 0) * m j = (rp c 0 - 24e-5) * (m i * ((if i = j then Numerics.cond i + if i + 1 < nr then Numerics.cond (i + 1) else 0 else 0) - if i = j + 1 then 2 * Numerics.cond i else 0) * m j) + if i = j then (S i - 0.525 * UU c i (rg i) - 0.475 * UU c i (rg (i + 1))) * rh i * m i ^ 2 else 0
  · simp only [if_neg e]; /-> ⊢ m i * ((rp c 0 - 24e-5) * (0 - …) + 0) * m j = (rp c 0 - 24e-5) * (m i * (0 - …) * m j) + 0 -/ ring
theorem base0 {f : Space → ℝ} (h : Cc f) : 0 ≤ qq (rp c 0) (fun x => rp c 6-NN c ‖x‖/‖x‖) f+∑ k ∈ range 2, rL c k*(∫ x, pw (rG c k) x*f x)^2 := by
  obtain ⟨-, t0, -, -, b0, hk, hS, P⟩ := H.2.1 c hc
  --> t0 : 1e-3 < rp c 0;  b0 : 0 < rp c 9;  hk : ∀ k < 2, 0 < ral c k ∧ 0 ≤ rL c k ∧ rG c k 0 = 0
  --> hS : ∀ i < nr + 1, Smin c i ≤ rp c 6 ∧ oddA c (rg i) * rg i ≤ oddB c i ∧ (if i < nr then oddA c (rg i) * rg (i + 1) - oddB c i else oddA c (rg i)) ≤ 0
  --> P : psd nr fun i j => rmat c (rp c 6) i j + ∑ k ∈ range 2, 4 * π * rL c k * (rG c k i * rh i) * (rG c k j * rh j)
  have := NNpol H hc; have e0 := rp0 H hc 6; have p0 := rp0 H hc 7; have q0 := rp0 H hc 8
  --> this : Pol fun x => NN c ‖x‖;  e0 : 0 ≤ rp c 6;  p0 : 0 ≤ rp c 7;  q0 : 0 ≤ rp c 8
  have v : Sg fun x : Space => rp c 6-NN c ‖x‖/‖x‖ := by cl
  have t1 : 0 ≤ rp c 0-0.00004 := by linarith
  have A := radRed (t := rp c 0) (C := 25000*NN c 0^2) v (by intro R x; simp) (by positivity) (fun f h => by
    --> h✝ : Cc f✝
    --> ⊢ 0 ≤ qq (rp c 0) (fun x => rp c 6 - NN c ‖x‖ / ‖x‖) f + 25000 * NN c 0 ^ 2 * ∫ (x : Space), f x ^ 2
    have n := h.nice; have hd := hardy n 0; simp only [sub_zero] at hd
    --> n : Nice f;  hd : ∫ (x : Space), (‖x‖ ^ 2)⁻¹ * f x ^ 2 ≤ 4 * TT f
    have := (n.T.mul 0.00004).le (((n.q (rp c 0) v).add ((hi fun x => f x^2).mul (25000*NN c 0^2))).add ((hi fun x => (‖x‖^2)⁻¹*f x^2).mul 0.00001)) fun x => by
      --> x : Space
      --> ⊢ 4e-5 * ‖gr f x‖ ^ 2 ≤ rp c 0 * ‖gr f x‖ ^ 2 + (rp c 6 - NN c ‖x‖ / ‖x‖) * f x ^ 2 + 25000 * NN c 0 ^ 2 * f x ^ 2 + 1e-5 * ((‖x‖ ^ 2)⁻¹ * f x ^ 2)
      linarith [mul_le_mul_of_nonneg_left (NNh H hc (norm_nonneg x)) (sq_nonneg (f x)), mul_nonneg e0 (sq_nonneg (f x)), mul_nonneg t1 (sq_nonneg ‖gr f x‖)]
    --> this : 4e-5 * TT f ≤ (qq (rp c 0) (fun x => rp c 6 - NN c ‖x‖ / ‖x‖) f + 25000 * NN c 0 ^ 2 * ∫ (x : Space), f x ^ 2) + 1e-5 * ∫ (x : Space), (‖x‖ ^ 2)⁻¹ * f x ^ 2
    linarith) (fun f e h e1 z => by
    --> h✝ : Cc f✝;  e : Space;  e1 : ‖e‖ = 1;  z : ∀ (x : Space), ⟪e, x⟫ = 0 → f x = 0
    --> ⊢ 0 ≤ qq (rp c 0) (fun x => rp c 6 - NN c ‖x‖ / ‖x‖) f
    refine (oddB0 h e1 z v t1 p0 q0 b0 fun x z => ?_).trans (by unfold qq; /-> ⊢ (rp c 0 - 4e-5) * TT f + ∫ (x : Space), (rp c 6 - NN c ‖x‖ / ‖x‖) * f x ^ 2 ≤ rp c 0 * TT f + ∫ (x : Space), (fun x => rp c 6 - NN c ‖x‖ / ‖x‖) x * f x ^ 2 -/ linarith [TT0 f])
    --> x : Space;  z : x ≠ 0
    --> ⊢ 0 ≤ (rp c 0 - 4e-5) * (4 * (rp c 7 + rp c 8 / (‖x‖ + rp c 9)) / ‖x‖ - (rp c 8 / (‖x‖ + rp c 9) ^ 2 + (rp c 7 + rp c 8 / (‖x‖ + rp c 9)) ^ 2)) + (rp c 6 - NN c ‖x‖ / ‖x‖)
    have p := norm_pos_iff.2 z; generalize ‖x‖ = r at *
    --> r : ℝ;  p : 0 < r
    --> ⊢ 0 ≤ (rp c 0 - 4e-5) * (4 * (rp c 7 + rp c 8 / (r + rp c 9)) / r - (rp c 8 / (r + rp c 9) ^ 2 + (rp c 7 + rp c 8 / (r + rp c 9)) ^ 2)) + (rp c 6 - NN c r / r)
    obtain ⟨-, a, b⟩ := hS _ (cellle r)
    --> a : oddA c (rg (cell r)) * rg (cell r) ≤ oddB c (cell r)
    --> b : (if cell r < nr then oddA c (rg (cell r)) * rg (cell r + 1) - oddB c (cell r) else oddA c (rg (cell r))) ≤ 0
    have lo := celllo H p.le; have l0 := rg0 H (Nat.le_of_lt_succ (cellle r))
    --> lo : rg (cell r) ≤ r;  l0 : 0 ≤ rg (cell r)
    have k1 : oddA c r*r ≤ oddA c (rg (cell r))*r := by unfold oddA; /-> ⊢ ((rp c 0 - 4e-5) * (rp c 8 / (r + rp c 9) ^ 2 + (rp c 7 + rp c 8 / (r + rp c 9)) ^ 2) - rp c 6) * r ≤ ((rp c 0 - 4e-5) * (rp c 8 / (rg (cell r) + rp c 9) ^ 2 + (rp c 7 + rp c 8 / (rg (cell r) + rp c 9)) ^ 2) - rp c 6) * r -/ gcongr
    have k2 : oddA c (rg (cell r))*r ≤ oddB c (cell r) := by
      rcases le_or_gt (oddA c (rg (cell r))) 0 with s | s; /-> s : oddA c (rg (cell r)) ≤ 0 -/ nlinarith only [s, a, lo]
      --> s : 0 < oddA c (rg (cell r))
      split_ifs at b with k; nlinarith only [s, b, cellhi k]; /-> k : ¬cell r < nr;  b : oddA c (rg (cell r)) ≤ 0 -/ linarith
    have k3 : oddB c (cell r) ≤ 4*(rp c 0-0.00004)*(rp c 7+rp c 8/(r+rp c 9))-NN c r := by
      unfold oddB; gcongr _*(_+?_)-?_; swap; /-> ⊢ NN c r ≤ NN c (rg (cell r)) -/ exact (NNle H hc l0 lo).2
      --> ⊢ (if cell r < nr then rp c 8 / (rg (cell r + 1) + rp c 9) else 0) ≤ rp c 8 / (r + rp c 9)
      split_ifs with k; have := cellhi k; gcongr; /-> k : ¬cell r < nr  ⊢ 0 ≤ rp c 8 / (r + rp c 9) -/ positivity
    refine (div_nonneg (sub_nonneg.2 ((k1.trans k2).trans k3)) p.le).trans_eq ?_
    --> ⊢ (4 * (rp c 0 - 4e-5) * (rp c 7 + rp c 8 / (r + rp c 9)) - NN c r - oddA c r * r) / r = …
    rw [sub_div, mul_div_cancel_right₀ _ p.ne', oddA]; ring) h
  --> A : qq (rp c 0) (fun x => rp c 6 - NN c ‖x‖ / ‖x‖) (av1 f) ≤ qq (rp c 0) (fun x => rp c 6 - NN c ‖x‖ / ‖x‖) f
  obtain ⟨m, a, b⟩ := radial H hc (act1.cc h).1 (act1.inv f)
  --> m : ℕ → ℝ
  --> a : ∀ (G : ℕ → ℝ), ∫ (x : Space), pw G x * av (fun R x => R x) f x = ∑ i ∈ range nr, 4 * π * (G i * rh i) * m i
  --> b : ∀ (S : ℕ → ℝ), (∀ i < nr + 1, Smin c i ≤ S i) → 4 * π * ∑ i ∈ range nr, ∑ j ∈ range nr, m i * rmat c (S i) i j * m j ≤ qq (rp c 0) (fun x => S (cell ‖x‖) - NN c ‖x‖ / ‖x‖) (av (fun R x => R x) f)
  grw [← A, ← b (fun _ => rp c 6) fun i k => (hS i k).1]
  --> ⊢ 0 ≤ 4 * π * ∑ i ∈ range nr, ∑ j ∈ range nr, m i * rmat c (rp c 6) i j * m j + …
  rw [sum_congr rfl (f := fun k => rL c k*_) fun k j => by rw [← act1.pot (pwDec H (hk k (mem_range.1 j)).2.2).pol.sg (by simp [pw]) h.nice.f0, a, sq, Finset.sum_mul_sum]]
  --> ⊢ 0 ≤ … + ∑ k ∈ range 2, rL c k * ∑ i ∈ range nr, ∑ j ∈ range nr, 4 * π * (rG c k i * rh i) * m i * (4 * π * (rG c k j * rh j) * m j)
  refine (mul_nonneg (show 0 ≤ 4*π by positivity) (P m)).trans_eq ?_
  --> ⊢ 4 * π * ∑ i ∈ range nr, ∑ j ∈ range nr, m i * (fun i j => rmat c (rp c 6) i j + ∑ k ∈ range 2, 4 * π * rL c k * (rG c k i * rh i) * (rG c k j * rh j)) i j * m j = …
  simp only [sum_range_succ, sum_range_zero, zero_add, mul_sum, ← sum_add_distrib]
  exact sum_congr rfl fun i _ => sum_congr rfl fun j _ => by ring
end
end Z
end
end
section
open MeasureTheory Filter Topology Real
open scoped RealInnerProductSpace
noncomputable section
set_option maxHeartbeats 1000000
namespace Z
open Numerics
open Finset (range mem_range sum_range_succ sum_range_zero sum_congr mul_sum sum_mul sum_add_distrib sum_sub_distrib sum_le_sum sum_nonneg sum_comm)
def gs (a : ℝ) (c z : Space) := exp (-a*‖z-c‖^2)
def pt (x y : ℝ) : Space := !₂[x,y,0]
@[simp] theorem pt0 (x y) : pt x y 0 = x := rfl
@[simp] theorem pt1 (x y) : pt x y 1 = y := rfl
@[simp] theorem pt2 (x y) : pt x y 2 = 0 := rfl
theorem pt00 : pt 0 0 = 0 := by ext i; fin_cases i <;> rfl
variable {a b p : ℝ} {f g : Space → ℝ}
lemma gsD (h : 0 < a) (c) : Dec fun z => gs a c z := (Dec.gauss h).shift c
lemma gsH (a c z) : HasFDerivAt (gs a c) ((-2*a*gs a c z)•innerSL ℝ (z-c)) z :=
  ((((hasFDerivAt_id z).sub_const c).norm_sq.const_mul (-a)).exp).congr_fderiv (by ext v; simp [gs]; ring)
theorem gsN (h : 0 < a) (c) : Nice (gs a c) := .of (contDiff_const.mul ((contDiff_id.sub contDiff_const).norm_sq ℝ)).exp (gsH a c) (gsD h c) fun v => by
  --> ⊢ Dec fun x => ((-2 * a * gs a c x) • (innerSL ℝ) (x - c)) v
  have := gsD h c; change Dec fun z => -2*a*gs a c z*⟪z-c,v⟫; /-> this : Dec fun z => gs a c z -/ cl
lemma gsG (a c z) : gr (gs a c) z = (-2*a*gs a c z)•(z-c) := ext_inner_left ℝ fun v => by rw [← fgr, (gsH ..).fderiv, real_inner_smul_right, real_inner_comm]; /-> ⊢ ((-2 * a * gs a c z) • (innerSL ℝ) (z - c)) v = -2 * a * gs a c z * ⟪z - c, v⟫ -/ rfl
lemma gsM (h : 0 < a) (k : 0 < b) (x y u w z) : gs a (pt x y) z*gs b (pt u w) z = pre a x y b u w*gs (a+b) (pt (mid a x b u) (mid a y b w)) z := by
  unfold gs pre mid; simp only [← exp_add]; congr 1; co; simp only [pt0,pt1,pt2]; field_simp; /-> ⊢ (-(a * ((z.ofLp 0 - x) ^ 2 + (z.ofLp 1 - y) ^ 2 + (z.ofLp 2 - 0) ^ 2)) + -(b * ((z.ofLp 0 - u) ^ 2 + (z.ofLp 1 - w) ^ 2 + (z.ofLp 2 - 0) ^ 2))) * (a + b) = -(a * b * ((x - u) ^ 2 + (y - w) ^ 2)) + -((z.ofLp 0 * (a + b) - (a * x + b * u)) ^ 2 + (z.ofLp 1 * (a + b) - (a * y + b * w)) ^ 2 + (z.ofLp 2 - 0) ^ 2 * (a + b) ^ 2) -/ ring
def mom (s : ℝ) : ℕ → ℝ | 0 => 1 | 1 => 0 | n+2 => (n+1)*s*mom s n
lemma mom1 (h : 0 < p) (n) : ∫ x : ℝ, x^n*exp (-p*x^2) = √(π/p)*mom (1/(2*p)) n := …  -- left out, as it's proved elsewhere
lemma mom3 (h : 0 < p) (c : Space) (n : Fin 3 → ℕ) : HI (fun z : Space => (∏ k, (z-c) k^n k)*gs p c z) (vol p*∏ k, mom (1/(2*p)) (n k)) := by
  constructor
  --> ⊢ Integrable (fun z => (∏ k, (z - c).ofLp k ^ n k) * gs p c z) volume
  · have := gsD h c; have := (VP.sub c).p; simp only [Fin.prod_univ_three]; /-> this✝ : Dec fun z => gs p c z;  this : ∀ (k : Fin 3), Pol fun x => (x - c).ofLp k  ⊢ Integrable (fun z => (z - c).ofLp 0 ^ n 0 * (z - c).ofLp 1 ^ n 1 * (z - c).ofLp 2 ^ n 2 * gs p c z) volume -/ cl
  --> ⊢ ∫ (x : Space), (∏ k, (x - c).ofLp k ^ n k) * gs p c x = vol p * ∏ k, mom (1 / (2 * p)) (n k)
  refine (integral_sub_right_eq_self (fun z : Space => (∏ k, z k^n k)*exp (-p*‖z‖^2)) c).trans ?_
  --> ⊢ ∫ (x : Space), (∏ k, x.ofLp k ^ n k) * rexp (-p * ‖x‖ ^ 2) ∂volume = vol p * ∏ k, mom (1 / (2 * p)) (n k)
  rw [← (PiLp.volume_preserving_toLp (Fin 3)).integral_comp (MeasurableEquiv.toLp 2 _).measurableEmbedding]
  --> ⊢ ∫ (x : Fin 3 → ℝ), (∏ k, (WithLp.toLp 2 x).ofLp k ^ n k) * rexp (-p * ‖WithLp.toLp 2 x‖ ^ 2) ∂volume = …
  simp only [EuclideanSpace.real_norm_sq_eq, mul_sum, exp_sum, ← Finset.prod_mul_distrib]
  --> ⊢ ∫ (x : Fin 3 → ℝ), ∏ x_1, x x_1 ^ n x_1 * rexp (-p * x x_1 ^ 2) ∂volume = vol p * ∏ k, mom (1 / (2 * p)) (n k)
  rw [integral_fintype_prod_volume_eq_prod fun k (x : ℝ) => x^n k*exp (-p*x^2)]
  --> ⊢ ∏ i, ∫ (x : ℝ), x ^ n i * rexp (-p * x ^ 2) = vol p * ∏ k, mom (1 / (2 * p)) (n k)
  simp only [mom1 h, Finset.prod_mul_distrib]; congr 1
  --> ⊢ ∏ x, √(π / p) = vol p
  rw [Fin.prod_univ_three, mul_self_sqrt (by positivity), vol, p32, div_eq_mul_one_div π, sqrt_mul pi_pos.le]; /-> ⊢ π * (1 / p) * (√π * √(1 / p)) = π * √π * (1 / p * √(1 / p)) -/ ring
theorem gsI (h : 0 < p) (c) : HI (gs p c) (vol p) := by simpa [mom] using mom3 h c 0
theorem gs2 (h : 0 < p) (c) : ∫ z, gs p c z^2 = vol (2*p) := ((gsI (p := 2*p) (by positivity) c).cg (fun z => by unfold gs; rw [sq, ← exp_add]; ring_nf) rfl).e
def ex7 : Fin 7 → Fin 3 → ℕ := ![![0,0,0],![1,0,0],![0,1,0],![2,0,0],![0,2,0],![0,0,2],![1,1,0]]
def Qp (t k a : ℝ) (c z : Space) := a*(6*t+4*(k*(⟪c,c⟫+⟪c,z-c⟫+a*⟪c,z-c⟫^2)-a*(t+k*⟪c,c⟫)*⟪z-c,z-c⟫))
def co7 (t k a x y u w e : ℝ) : Fin 7 → ℝ := ![EQ t k a x y u w 0-e, DQ t k a x y u w, DQ t k a y x w u, -4*a^2*(t+k*y^2), -4*a^2*(t+k*x^2), -4*a^2*(t+k*(x^2+y^2)), 8*a^2*k*x*y]
lemma QQI (h : 0 < p) (t k a x y b X Y u w e d : ℝ) : HI (fun z => (Qp t k a (pt x y) z-e)*(Qp t k b (pt X Y) z-d)*gs p (pt u w) z)
    (vol p*((EQ t k a x y u w (1/(2*p))-e)*(EQ t k b X Y u w (1/(2*p))-d)+CQ t k a x y b X Y u w (1/(2*p)))) := by
  have q a x y e z : Qp t k a (pt x y) z-e = ∑ i, co7 t k a x y u w e i*∏ k, (z-pt u w) k^ex7 i k := by
    unfold Qp; co; simp [Fin.sum_univ_seven, Fin.prod_univ_three, co7, ex7, EQ, DQ]; ring
  refine (HI.sum .univ fun i _ => HI.sum .univ fun j _ => (mom3 h (pt u w) fun k => ex7 i k+ex7 j k).mul (co7 t k a x y u w e i*co7 t k b X Y u w d j)).cg (fun z => ?_) ?_
  --> z : Space
  --> ⊢ … = ∑ i, ∑ i_1, co7 t k a x y u w e i * co7 t k b X Y u w d i_1 * ((∏ k, (z - pt u w).ofLp k ^ (ex7 i k + ex7 i_1 k)) * gs p (pt u w) z)
  · rw [q, q, Finset.sum_mul_sum]; simp only [sum_mul, Fin.prod_univ_three]; exact sum_congr rfl fun i _ => sum_congr rfl fun j _ => by ring
  --> ⊢ vol p * … = ∑ i, ∑ i_1, co7 t k a x y u w e i * co7 t k b X Y u w d i_1 * (vol p * ∏ k, mom (1 / (2 * p)) (ex7 i k + ex7 i_1 k))
  · generalize 1/(2*p) = s; simp [Fin.sum_univ_seven, Fin.prod_univ_three, ex7, mom]; simp [co7, EQ, DQ, CQ]; /-> s : ℝ  ⊢ (long) -/ ring
lemma QI (h : 0 < p) (t k a x y u w e : ℝ) : HI (fun z => (Qp t k a (pt x y) z-e)*gs p (pt u w) z) (vol p*(EQ t k a x y u w (1/(2*p))-e)) :=
  (QQI h t k a x y 0 0 0 u w e (-1)).cg (by simp [Qp]) (by simp [EQ, CQ, DQ])
def kf (t k : ℝ) (z p q : Space) := (t+k*⟪z,z⟫)*⟪p,q⟫-k*⟪z,p⟫*⟪z,q⟫
lemma QpP (t k a c) : Pol fun z => Qp t k a c z := by unfold Qp; /-> ⊢ Pol fun z => a * (6 * t + 4 * (k * (⟪c, c⟫ + ⟪c, z - c⟫ + a * ⟪c, z - c⟫ ^ 2) - a * (t + k * ⟪c, c⟫) * ⟪z - c, z - c⟫)) -/ cl
lemma kibp (h : 0 < a) (t k : ℝ) (c) (n : Nice f) : HI (fun z => kf t k z (gr (gs a c) z) (gr f z)-Qp t k a c z*gs a c z*f z) 0 := by
  have := ((((((Gr.norm 0).mul (.norm 0)).aff t k).smul (.const (-c))).add (((Gr.lin c 0).aff t k).smul (.id 0))).ibp ((gsN h c).mul n)).mul (-2*a)
  --> this : HI (fun x => -2 * a * ((⟪k • (‖x - 0‖ • un (x - 0) + ‖x - 0‖ • un (x - 0)), -c⟫ + (t + k * (‖x - 0‖ * ‖x - 0‖)) * 0 + (⟪k • c, x - 0⟫ + (t + k * ⟪c, x - 0⟫) * 3)) * (gs a c x * f x) + ⟪(t + k * (‖x - 0‖ * ‖x - 0‖)) • -c + (t + k * ⟪c, x - 0⟫) • (x - 0), gr (fun x => gs a c x * f x) x⟫)) (-2 * a * 0)
  refine this.cg (fun z => ?_) (by simp)
  --> z : Space
  --> ⊢ … = -2 * a * ((⟪k • (‖z - 0‖ • un (z - 0) + ‖z - 0‖ • un (z - 0)), -c⟫ + (t + k * (‖z - 0‖ * ‖z - 0‖)) * 0 + (⟪k • c, z - 0⟫ + (t + k * ⟪c, z - 0⟫) * 3)) * (gs a c z * f z) + ⟪(t + k * (‖z - 0‖ * ‖z - 0‖)) • -c + (t + k * ⟪c, z - 0⟫) • (z - 0), gr (fun x => gs a c x * f x) z⟫)
  rw [(gsN h c).gmul n, gsG, unsm, ← sq]; unfold kf Qp; co; ring
lemma ovE (a x y b u w) : p32*ov a x y b u w = pre a x y b u w*vol (a+b) := by
  simp only [ov, pre, vol, ← sq, mul_one_div]; /-> ⊢ p32 * (rexp (-(a * b / (a + b)) * ((x - u) ^ 2 + (y - w) ^ 2)) * (1 / (a + b) * √(1 / (a + b)))) = rexp (-(a * b / (a + b)) * ((x - u) ^ 2 + (y - w) ^ 2)) * (p32 * (1 / (a + b) * √(1 / (a + b)))) -/ ring
lemma ovI (h : 0 < a) (k : 0 < b) (x y u w) : HI (fun z => gs a (pt x y) z*gs b (pt u w) z) (p32*ov a x y b u w) := ((gsI (add_pos h k) _).mul _).cg (gsM h k x y u w) (ovE ..)
lemma kinI (h : 0 < a) (k : 0 < b) (x y u w) : HI (fun z => ⟪gr (gs a (pt x y)) z,gr (gs b (pt u w)) z⟫) (kin a x y b u w) := by
  refine ((kibp h 1 0 (pt x y) (gsN k (pt u w))).add ((QI (add_pos h k) 1 0 a x y (mid a x b u) (mid a y b w) 0).mul (pre a x y b u w))).cg (fun z => ?_) ?_
  --> z : Space
  --> ⊢ … = kf 1 0 z (gr (gs a (pt x y)) z) (gr (gs b (pt u w)) z) - Qp 1 0 a (pt x y) z * gs a (pt x y) z * gs b (pt u w) z + pre a x y b u w * ((Qp 1 0 a (pt x y) z - 0) * gs (a + b) (pt (mid a x b u) (mid a y b w)) z)
  · unfold kf; /-> ⊢ … = (1 + 0 * ⟪z, z⟫) * ⟪gr (gs a (pt x y)) z, gr (gs b (pt u w)) z⟫ - 0 * ⟪z, gr (gs a (pt x y)) z⟫ * ⟪z, gr (gs b (pt u w)) z⟫ - … + … -/ linear_combination Qp 1 0 a (pt x y) z*gsM h k x y u w z
  --> ⊢ kin a x y b u w = 0 + pre a x y b u w * (vol (a + b) * (EQ 1 0 a x y (mid a x b u) (mid a y b w) (1 / (2 * (a + b))) - 0))
  · simp only [kin, ovE, EQ, mid]; field_simp; ring
theorem pd2p {a b c} (h : 0 < pd2 a b c) : 0 < a ∧ 0 < c-b*b/(4*a) := lt_min_iff.1 h
theorem pd3p {a b c d e f} (h : 0 < pd3 a b c d e f) (x y z : ℝ) (n : ¬(x = 0 ∧ y = 0 ∧ z = 0)) : 0 < a*x^2+b*x*y+c*x*z+d*y^2+e*y*z+f*z^2 := by
  obtain ⟨a0, h⟩ := lt_min_iff.1 h
  --> a0 : 0 < a;  h : 0 < pd2 (d - b * b / (4 * a)) (e - b * c / (2 * a)) (f - c * c / (4 * a))
  obtain ⟨d, rfl⟩ : ∃ D, d = D+b*b/(4*a) := ⟨_, (sub_add_cancel ..).symm⟩
  --> ⊢ 0 < a * x ^ 2 + b * x * y + c * x * z + (d + b * b / (4 * a)) * y ^ 2 + e * y * z + f * z ^ 2
  rw [add_sub_cancel_right] at h; obtain ⟨d0, h⟩ := pd2p h
  --> h✝ : 0 < pd2 d (e - b * c / (2 * a)) (f - c * c / (4 * a));  d0 : 0 < d
  --> h : 0 < f - c * c / (4 * a) - (e - b * c / (2 * a)) * (e - b * c / (2 * a)) / (4 * d)
  refine lt_of_lt_of_eq (b := a*(x+(b*y+c*z)/(2*a))^2+d*(y+(e-b*c/(2*a))*z/(2*d))^2+(f-c*c/(4*a)-(e-b*c/(2*a))*(e-b*c/(2*a))/(4*d))*z^2) ?_ (by field_simp; /-> ⊢ (a * 2 ^ 2 * (a * x * 2 + (b * y + c * z)) ^ 2 * d + (a * y * 2 ^ 2 * d + z * (a * 2 * e - b * c)) ^ 2) * 4 + z ^ 2 * 2 ^ 2 * (a * 2 ^ 2 * d * (a * f * 4 - c ^ 2) - (a * 2 * e - b * c) ^ 2) = a * 2 ^ 4 * d * (a * x * 4 * (a * x + b * y + c * z) + y ^ 2 * (a * d * 4 + b ^ 2) + a * y * z * e * 4 + a * z ^ 2 * f * 4) -/ ring)
  --> ⊢ 0 < a * (x + (b * y + c * z) / (2 * a)) ^ 2 + d * (y + (e - b * c / (2 * a)) * z / (2 * d)) ^ 2 + (f - c * c / (4 * a) - (e - b * c / (2 * a)) * (e - b * c / (2 * a)) / (4 * d)) * z ^ 2
  rcases ne_or_eq z 0 with _ | rfl; /-> h✝ : z ≠ 0 -/ positivity
  --> n : ¬(x = 0 ∧ y = 0 ∧ 0 = 0)
  --> ⊢ 0 < a * (x + (b * y + c * 0) / (2 * a)) ^ 2 + d * (y + (e - b * c / (2 * a)) * 0 / (2 * d)) ^ 2 + … * 0 ^ 2
  rcases ne_or_eq y 0 with _ | rfl; simp; /-> h✝ : y ≠ 0  ⊢ 0 < a * (x + b * y / (2 * a)) ^ 2 + d * y ^ 2 -/ positivity
  --> n : ¬(x = 0 ∧ 0 = 0 ∧ 0 = 0)
  --> ⊢ 0 < a * (x + (b * 0 + c * 0) / (2 * a)) ^ 2 + d * (0 + (e - b * c / (2 * a)) * 0 / (2 * d)) ^ 2 + …
  have : x ≠ 0 := by simpa using n
  simp; /-> ⊢ 0 < a * x ^ 2 -/ positivity
lemma pd4p {a b c d e f g h i j} (k : 0 < pd4 a b c d e f g h i j) (w x y z : ℝ) : 0 ≤ a*w^2+b*w*x+c*w*y+d*w*z+e*x^2+f*x*y+g*x*z+h*y^2+i*y*z+j*z^2 := by
  obtain ⟨a0, k⟩ := lt_min_iff.1 k
  --> a0 : 0 < a
  --> k : 0 < pd3 (e - b * b / (4 * a)) (f - b * c / (2 * a)) (g - b * d / (2 * a)) (h - c * c / (4 * a)) (i - c * d / (2 * a)) (j - d * d / (4 * a))
  by_cases n : x = 0 ∧ y = 0 ∧ z = 0; simp [n]; /-> n : x = 0 ∧ y = 0 ∧ z = 0  ⊢ 0 ≤ a * w ^ 2 -/ positivity
  --> n : ¬(x = 0 ∧ y = 0 ∧ z = 0)
  exact (add_nonneg (pd3p k x y z n).le (mul_nonneg a0.le (sq_nonneg (w+(b*x+c*y+d*z)/(2*a))))).trans_eq (by field_simp; /-> ⊢ 2 * (x * ((e * 4 * a - b ^ 2) * x * 2 + 4 * (a * f * 2 - b * c) * y + 4 * (a * 2 * g - b * d) * z) + 2 * y ^ 2 * (4 * a * h - c ^ 2) + 4 * y * z * (a * 2 * i - c * d) + 2 * z ^ 2 * (4 * a * j - d ^ 2)) + 4 * (a * 2 * w + (b * x + c * y + d * z)) ^ 2 = 4 * a * 2 ^ 2 * (w * (a * w + b * x + c * y + d * z) + e * x ^ 2 + x * f * y + x * g * z + y ^ 2 * h + y * z * i + z ^ 2 * j) -/ ring)
theorem tri (M : ℕ → ℕ → ℝ) (s : ∀ i j, M i j = M j i) (n) : ∑ i ∈ range n, ∑ j ∈ range (i+1), ((if j = i then 1 else 2 : ℕ) : ℝ)*M i j = ∑ i ∈ range n, ∑ j ∈ range n, M i j := by
  induction n with | zero => rfl | succ n i =>
  rw [sum_range_succ, i]; simp only [sum_range_succ, sum_add_distrib, s _ n]
  rw [sum_congr rfl (f := fun j => _*M n j) (g := fun j => 2*M n j) fun j h => by simp [(mem_range.1 h).ne], ← mul_sum]; simp; ring
theorem Nice.gsum {s : Finset ℕ} {F : ℕ → Space → ℝ} (h : ∀ i ∈ s, Nice (F i)) (c : ℕ → ℝ) (x) : gr (fun x => ∑ i ∈ s, c i*F i x) x = ∑ i ∈ s, c i•gr (F i) x :=
  ext_inner_left ℝ fun v => by simp only [inner_sum, real_inner_smul_right, ← fgr, Nice.dsum h]
theorem divt (P : ℕ → Prop) (a n) (h : P a) : ∃ k ≤ n, P (a+k) ∧ (k < n → ¬P (a+k+1)) := by
  classical exact ⟨_, Nat.findGreatest_le (P := fun k => P (a+k)) n, Nat.findGreatest_spec (P := fun k => P (a+k)) n.zero_le h, Nat.findGreatest_is_greatest (P := fun k => P (a+k)) (Nat.lt_succ_self _)⟩
lemma envl (H : Facts) {e} (he : e < nE) {d r : ℝ} (d0 : 0 < d) (r0 : 0 ≤ r) (l : |d-r| ≤ ep e 0) :
    ep e 6/d+(ep e 6/d-∑ k ∈ range 7, fc e k*exp (-fa e k*r^2))^2/(ep e 1+ep e 2/(d*(d+ep e 3))) ≤ (∑ k ∈ range 48, Fc e k*exp (-Fa e k*r^2))+0.00001+ep e 4*exp (-(2*ep e 5)*r^2)/d^2 := by
  obtain ⟨z, n0, gp⟩ := H.2.2.1
  --> z : eg 0 = 0;  n0 : 0 < ne;  gp : ∀ i < ne, 0 < eg (i + 1)
  obtain ⟨p0, p1, sg, f0, F0, C⟩ := H.2.2.2.1 e he
  --> p0 : ∀ k < 6, 0 ≤ ep e k;  p1 : 0 < ep e 1;  sg : |ep e 6| ≤ 1;  f0 : ∀ k < 7, 0 < fa e k
  --> F0 : ∀ k < 48, 0 < Fa e k
  --> C : ∀ i < ne + 1, jlo (ecl e) i + jn (ecl e) i ≤ ne ∧ (jlo (ecl e) i = 0 ∨ eg (jlo (ecl e) i) + ep e 0 ≤ eg i) ∧ (jlo (ecl e) i + jn (ecl e) i = ne ∨ i < ne ∧ eg (i + 1) + ep e 0 ≤ eg (jlo (ecl e) i + jn (ecl e) i + 1)) ∧ ∀ k < jn (ecl e) i + 1, (if jlo (ecl e) i + k = 0 then ezero e i else ecell e i (jlo (ecl e) i + k)) ≤ 0
  have g0 i (h : i ≤ ne) (k : i ≠ 0) : 0 < eg i := by cases i; omega; /-> h : n✝ + 1 ≤ ne;  k : n✝ + 1 ≠ 0  ⊢ 0 < eg (n✝ + 1) -/ exact gp _ h
  obtain ⟨i, i1, i2, i3⟩ := divt (eg · ≤ r) 0 ne (z.le.trans r0); simp only [zero_add, not_le] at i2 i3
  --> i : ℕ;  i1 : i ≤ ne;  i2 : eg i ≤ r;  i3 : i < ne → r < eg (i + 1)
  have i0 : 0 ≤ eg i := by by_cases h : i = 0; rw [h,z]; /-> h : ¬i = 0 -/ exact (g0 i i1 h).le
  have G c a (h : 0 ≤ a) : glo c a i ≤ c*exp (-a*r^2) := by
    unfold glo; simp only [neg_mul]; split_ifs with s k
    --> s : c < 0  ⊢ c * rexp (-(a * eg i ^ 2)) ≤ c * rexp (-(a * r ^ 2))
    · exact mul_le_mul_of_nonpos_left (by gcongr) s.le
    --> s : ¬c < 0;  k : i < ne  ⊢ c * rexp (-(a * eg (i + 1) ^ 2)) ≤ c * rexp (-(a * r ^ 2))
    · have := not_lt.1 s; have := i3 k; /-> this✝ : 0 ≤ c;  this : r < eg (i + 1) -/ gcongr
    --> s : ¬c < 0;  k : ¬i < ne  ⊢ c * 0 ≤ c * rexp (-(a * r ^ 2))
    · have := not_lt.1 s; gcongr; /-> this : 0 ≤ c  ⊢ 0 ≤ rexp (-(a * r ^ 2)) -/ positivity
  have f1 : flo e i ≤ ∑ k ∈ range 7, fc e k*exp (-fa e k*r^2) := sum_le_sum fun k m => G _ _ (f0 k (mem_range.1 m)).le
  have f2 : ∑ k ∈ range 7, fc e k*exp (-fa e k*r^2) ≤ fhi e i := by
    rw [fhi, le_neg, ← Finset.sum_neg_distrib]; /-> ⊢ ∑ k ∈ range 7, glo (-fc e k) (fa e k) i ≤ ∑ x ∈ range 7, -(fc e x * rexp (-fa e x * r ^ 2)) -/ exact sum_le_sum fun k m => (G _ _ (f0 k (mem_range.1 m)).le).trans_eq (by ring)
  have F1 : Flo e i ≤ (∑ k ∈ range 48, Fc e k*exp (-Fa e k*r^2))+0.00001 := add_le_add (sum_le_sum fun k m => G _ _ (F0 k (mem_range.1 m)).le) le_rfl
  have := p0 2 (by omega); have := p0 3 (by omega); have := p0 4 (by omega); have := p0 5 (by omega)
  --> this✝² : 0 ≤ ep e 2;  this✝¹ : 0 ≤ ep e 3;  this✝ : 0 ≤ ep e 4;  this : 0 ≤ ep e 5
  have G1 : Glo e i ≤ _ := G (ep e 4) (2*ep e 5) (by positivity)
  --> G1 : Glo e i ≤ ep e 4 * rexp (-(2 * ep e 5) * r ^ 2)
  have G0 : 0 ≤ Glo e i := by unfold Glo glo; /-> ⊢ 0 ≤ ep e 4 * if ep e 4 < 0 then rexp (-(2 * ep e 5) * eg i ^ 2) else if i < ne then rexp (-(2 * ep e 5) * eg (i + 1) ^ 2) else 0 -/ positivity
  grw [← F1, ← G1]; generalize ∑ k ∈ range 7, fc e k*exp (-fa e k*r^2) = f at *
  --> f : ℝ;  f1 : flo e i ≤ f;  f2 : f ≤ fhi e i
  --> ⊢ ep e 6 / d + (ep e 6 / d - f) ^ 2 / (ep e 1 + ep e 2 / (d * (d + ep e 3))) ≤ Flo e i + Glo e i / d ^ 2
  obtain ⟨c1, c2, c3, C⟩ := C i (by omega); rw [abs_le] at l
  --> l : -ep e 0 ≤ d - r ∧ d - r ≤ ep e 0;  c1 : jlo (ecl e) i + jn (ecl e) i ≤ ne
  --> c2 : jlo (ecl e) i = 0 ∨ eg (jlo (ecl e) i) + ep e 0 ≤ eg i
  --> c3 : jlo (ecl e) i + jn (ecl e) i = ne ∨ i < ne ∧ eg (i + 1) + ep e 0 ≤ eg (jlo (ecl e) i + jn (ecl e) i + 1)
  --> C : ∀ k < jn (ecl e) i + 1, (if jlo (ecl e) i + k = 0 then ezero e i else ecell e i (jlo (ecl e) i + k)) ≤ 0
  obtain ⟨k, k1, j2, j3⟩ := divt (eg · ≤ d) (jlo (ecl e) i) (jn (ecl e) i) (by rcases c2 with h | h; simp [h, z, d0.le]; /-> h : eg (jlo (ecl e) i) + ep e 0 ≤ eg i  ⊢ eg (jlo (ecl e) i) ≤ d -/ linarith [l.1])
  --> k : ℕ;  k1 : k ≤ jn (ecl e) i;  j2 : eg (jlo (ecl e) i + k) ≤ d
  --> j3 : k < jn (ecl e) i → ¬eg (jlo (ecl e) i + k + 1) ≤ d
  have C := C k (by omega); generalize hj : jlo (ecl e) i+k = j at C j2 j3
  --> j : ℕ;  hj : jlo (ecl e) i + k = j;  C : (if j = 0 then ezero e i else ecell e i j) ≤ 0
  --> j2 : eg j ≤ d;  j3 : k < jn (ecl e) i → ¬eg (j + 1) ≤ d
  have j4 (h : j < ne) : d ≤ eg (j+1) := by
    rcases k1.lt_or_eq with s | rfl; /-> s : k < jn (ecl e) i -/ exact (not_le.1 (j3 s)).le
    --> k1 : jn (ecl e) i ≤ jn (ecl e) i;  hj : jlo (ecl e) i + jn (ecl e) i = j
    --> j3 : jn (ecl e) i < jn (ecl e) i → ¬eg (j + 1) ≤ d
    rcases c3 with s | s; omega; rw [hj] at s; /-> s : i < ne ∧ eg (i + 1) + ep e 0 ≤ eg (j + 1) -/ linarith [s.2, i3 s.1, l.2]
  have W0 : 0 < Wlo e j := by unfold Wlo; split_ifs with h; have := gp j h; /-> h : j < ne;  this : 0 < eg (j + 1)  ⊢ 0 < ep e 1 + ep e 2 / (eg (j + 1) * (eg (j + 1) + ep e 3)) -/ all_goals positivity
  have W1 : Wlo e j ≤ ep e 1+ep e 2/(d*(d+ep e 3)) := by unfold Wlo; split_ifs with h; have := j4 h; have := gp j h; gcongr; gcongr; /-> h : ¬j < ne  ⊢ 0 ≤ ep e 2 / (d * (d + ep e 3)) -/ positivity
  grw [← W1]; split_ifs at C with h
  --> h : j = 0;  C : ezero e i ≤ 0
  --> ⊢ ep e 6 / d + (ep e 6 / d - f) ^ 2 / Wlo e j ≤ Flo e i + Glo e i / d ^ 2
  · subst h; have j4 := j4 n0; have := gp 0 n0
    --> hj : jlo (ecl e) i + k = 0;  j2 : eg 0 ≤ d;  j3 : k < jn (ecl e) i → ¬eg (0 + 1) ≤ d
    --> j4✝ : 0 < ne → d ≤ eg (0 + 1);  W0 : 0 < Wlo e 0;  W1 : Wlo e 0 ≤ ep e 1 + ep e 2 / (d * (d + ep e 3))
    --> j4 : d ≤ eg (0 + 1);  this : 0 < eg (0 + 1)
    --> ⊢ ep e 6 / d + (ep e 6 / d - f) ^ 2 / Wlo e 0 ≤ Flo e i + Glo e i / d ^ 2
    have fm : |f| ≤ max (-flo e i) (fhi e i) := abs_le'.2 ⟨le_max_of_le_right f2, le_max_of_le_left (by linarith)⟩
    have := (abs_nonneg _).trans fm
    --> this : 0 ≤ max (-flo e i) (fhi e i)
    have a : (ep e 6-f*d)^2 ≤ (1+max (-flo e i) (fhi e i)*eg 1)^2 := by rw [← sq_abs]; gcongr; /-> ⊢ |ep e 6 - f * d| ≤ 1 + max (-flo e i) (fhi e i) * eg 1 -/ grw [abs_sub, abs_mul, abs_of_pos d0, sg, fm, j4]
    have b : -Flo e i*d^2 ≤ |Flo e i| *eg 1^2 := by grw [neg_le_abs, j4]
    have c : ep e 6*d ≤ eg 1 := by grw [(abs_le.1 sg).2, one_mul, j4]
    unfold ezero at C; grw [← a, ← b, ← c] at C
    --> C : ep e 6 * d - Glo e i + (ep e 6 - f * d) ^ 2 / Wlo e 0 + -Flo e i * d ^ 2 ≤ 0
    exact sub_nonpos.1 (le_of_eq_of_le (by field_simp; ring) (div_nonpos_of_nonpos_of_nonneg C (sq_nonneg d)))
  --> h : ¬j = 0;  C : ecell e i j ≤ 0
  --> ⊢ ep e 6 / d + (ep e 6 / d - f) ^ 2 / Wlo e j ≤ Flo e i + Glo e i / d ^ 2
  · have j0 := g0 j (by omega) h
    --> j0 : 0 < eg j
    have u0 : 0 ≤ ulo j := by unfold ulo; split_ifs with h; have := gp j h; /-> h : j < ne;  this : 0 < eg (j + 1)  ⊢ 0 ≤ 1 / eg (j + 1) -/ all_goals positivity
    have u1 : ulo j ≤ d⁻¹ := by unfold ulo; split_ifs with h; have := j4 h; rw [one_div]; gcongr; /-> h : ¬j < ne  ⊢ 0 ≤ d⁻¹ -/ positivity
    have u2 := inv_anti₀ j0 j2
    --> u2 : d⁻¹ ≤ (eg j)⁻¹
    have s : min (ep e 6*ulo j) (ep e 6/eg j) ≤ ep e 6/d ∧ ep e 6/d ≤ max (ep e 6*ulo j) (ep e 6/eg j) := by
      rcases le_total 0 (ep e 6) with s | s
      --> s : 0 ≤ ep e 6
      exacts [⟨min_le_of_left_le (mul_le_mul_of_nonneg_left u1 s), le_max_of_le_right (mul_le_mul_of_nonneg_left u2 s)⟩, ⟨min_le_of_right_le (mul_le_mul_of_nonpos_left u2 s), le_max_of_le_left (mul_le_mul_of_nonpos_left u1 s)⟩]
    simp only [ecell] at C; generalize min (ep e 6*ulo j) _ = m at *; generalize max (ep e 6*ulo j) _ = M at *
    --> m M : ℝ;  C : M - Glo e i * ulo j ^ 2 + max (M - flo e i) (fhi e i - m) ^ 2 / Wlo e j - Flo e i ≤ 0
    --> s : m ≤ ep e 6 / d ∧ ep e 6 / d ≤ M
    have a : (ep e 6/d-f)^2 ≤ max (M-flo e i) (fhi e i-m)^2 := sq_le_sq' (neg_le.1 (le_max_of_le_right (by linarith [s.1]))) (le_max_of_le_left (by linarith [s.2]))
    grw [← a, u1] at C; /-> C : M - Glo e i * d⁻¹ ^ 2 + (ep e 6 / d - f) ^ 2 / Wlo e j - Flo e i ≤ 0 -/ linear_combination C+s.2
end Z
end
end
section
open MeasureTheory Filter Topology Real
open scoped RealInnerProductSpace
noncomputable section
set_option maxHeartbeats 300000
namespace Z
open Numerics
open Finset (range mem_range sum_range_succ sum_range_zero sum_congr mul_sum sum_mul sum_add_distrib sum_sub_distrib sum_le_sum sum_nonneg sum_comm)
def Lv.sc (v : ℕ) (s : ℕ) (t : ℕ) := (((Nat.cast (if (t = s) then (1 : ℕ) else (2 : ℕ)) : ℝ) * (((Numerics.tc v s) * (Numerics.tc v t)) * (Numerics.pre (Numerics.ta v s) (Numerics.cx v (s / (7 : ℕ))) (Numerics.cy v (s / (7 : ℕ))) (Numerics.ta v t) (Numerics.cx v (t / (7 : ℕ))) (Numerics.cy v (t / (7 : ℕ)))))))
def Lv.sa (v : ℕ) (s : ℕ) (t : ℕ) := (((Numerics.ta v s) + (Numerics.ta v t)))
def Lv.sx (v : ℕ) (s : ℕ) (t : ℕ) := ((Numerics.mid (Numerics.ta v s) (Numerics.cx v (s / (7 : ℕ))) (Numerics.ta v t) (Numerics.cx v (t / (7 : ℕ)))))
def Lv.sy (v : ℕ) (s : ℕ) (t : ℕ) := ((Numerics.mid (Numerics.ta v s) (Numerics.cy v (s / (7 : ℕ))) (Numerics.ta v t) (Numerics.cy v (t / (7 : ℕ)))))
def Lv.sk (v : ℕ) (s : ℕ) (t : ℕ) := ((((Lv.sc v) s t) * (Numerics.ivol ((Lv.sa v) s t))))
def Lv.si (v : ℕ) (s : ℕ) (t : ℕ) := (((1 : ℝ) / ((Lv.sa v) s t)))
def Lv.Fk (v : ℕ) (r : ℕ) (k : ℕ) := (((Numerics.Fc (Numerics.vi v r) k) * (Numerics.ivol (Numerics.Fa (Numerics.vi v r) k))))
def Lv.Fi (v : ℕ) (r : ℕ) (k : ℕ) := (((1 : ℝ) / (Numerics.Fa (Numerics.vi v r) k)))
def Lv.tk (v : ℕ) (t : ℕ) := (((Numerics.tc v t) * (Numerics.ivol (Numerics.ta v t))))
def Lv.ti (v : ℕ) (t : ℕ) := (((1 : ℝ) / (Numerics.ta v t)))
def Lv.ip (v : ℕ) (i : ℕ) (j : ℕ) (p : ℝ) (x : ℝ) (y : ℝ) := ((1 : ℝ) / p)
def Lv.qi (v : ℕ) (i : ℕ) (j : ℕ) (p : ℝ) (x : ℝ) (y : ℝ) := (Numerics.vQ v i p x y)
def Lv.qj (v : ℕ) (i : ℕ) (j : ℕ) (p : ℝ) (x : ℝ) (y : ℝ) := (Numerics.vQ v j p x y)
def Lv.dd (v : ℕ) (i : ℕ) (j : ℕ) (p : ℝ) (x : ℝ) (y : ℝ) (r : ℕ) := ((Numerics.dsq2 (x - (Numerics.cx v r)) (y - (Numerics.cy v r))))
def Lv.q0 (v : ℕ) (i : ℕ) (j : ℕ) (p : ℝ) (x : ℝ) (y : ℝ) (r : ℕ) := ((Numerics.qsum v i j (Numerics.cx v r) (Numerics.cy v r) (0 : ℝ)))
def Lv.q1 (v : ℕ) (i : ℕ) (j : ℕ) (p : ℝ) (x : ℝ) (y : ℝ) (r : ℕ) := (((((Lv.qi v i j p x y) + (Lv.qj v i j p x y)) - (Numerics.qsum v i j (((2 : ℝ) * (Numerics.cx v r)) - x) (((2 : ℝ) * (Numerics.cy v r)) - y) ((-(Lv.ip v i j p x y)) / (2 : ℝ)))) / (2 : ℝ)))
def Lv.q2 (v : ℕ) (i : ℕ) (j : ℕ) (p : ℝ) (x : ℝ) (y : ℝ) (r : ℕ) := (((((Lv.qi v i j p x y) + (Lv.qj v i j p x y)) - ((Lv.q0 v i j p x y) r)) - ((Lv.q1 v i j p x y) r)))
def Lv.sF (v : ℕ) (i : ℕ) (j : ℕ) (p : ℝ) (x : ℝ) (y : ℝ) := (∑ r ∈ Finset.range (3 : ℕ), (∑ k ∈ Finset.range (48 : ℕ), (if (((Lv.Fk v) r k) = (0 : ℝ)) then (0 : ℝ) else (((Lv.Fk v) r k) / (Numerics.gsden ((Lv.dd v i j p x y) r) ((Lv.ip v i j p x y) + ((Lv.Fi v) r k)))))))
def Lv.sQ (v : ℕ) (i : ℕ) (j : ℕ) (p : ℝ) (x : ℝ) (y : ℝ) := (∑ t ∈ Finset.range (21 : ℕ), (if (((Lv.tk v) t) = (0 : ℝ)) then (0 : ℝ) else (((Lv.tk v) t) * ((Numerics.quadr ((Lv.q0 v i j p x y) (t / (7 : ℕ))) ((Lv.q1 v i j p x y) (t / (7 : ℕ))) ((Lv.q2 v i j p x y) (t / (7 : ℕ))) (p / (p + (Numerics.ta v t)))) / (Numerics.gsden ((Lv.dd v i j p x y) (t / (7 : ℕ))) ((Lv.ip v i j p x y) + ((Lv.ti v) t)))))))
def Lv.sf (v : ℕ) (i : ℕ) (j : ℕ) (p : ℝ) (x : ℝ) (y : ℝ) := (∑ s ∈ Finset.range (21 : ℕ), (∑ t ∈ Finset.range (s + (1 : ℕ)), (if (((Lv.sk v) s t) = (0 : ℝ)) then (0 : ℝ) else (((Lv.sk v) s t) / (Numerics.gsden (if ((t / (7 : ℕ)) = (s / (7 : ℕ))) then ((Lv.dd v i j p x y) (s / (7 : ℕ))) else (Numerics.dsq2 (x - ((Lv.sx v) s t)) (y - ((Lv.sy v) s t)))) ((Lv.ip v i j p x y) + ((Lv.si v) s t)))))))
def Lv.en (v : ℕ) (i : ℕ) (j : ℕ) (p : ℝ) (x : ℝ) (y : ℝ) := ((Numerics.pS v i j) * (Numerics.ent v i j p x y (Lv.qi v i j p x y) (Lv.qj v i j p x y) (Lv.sF v i j p x y) (Lv.sQ v i j p x y) (Lv.sf v i j p x y)))
def Lv.hc (v : ℕ) (r : ℕ) (i : ℕ) := ((Numerics.pre (Numerics.ba v i) (Numerics.bx v i) (Numerics.bw v i) (Numerics.ep (Numerics.vi v r) (5 : ℕ)) (Numerics.cx v r) (Numerics.cy v r)))
def Lv.ha (v : ℕ) (r : ℕ) (i : ℕ) := (((Numerics.ba v i) + (Numerics.ep (Numerics.vi v r) (5 : ℕ))))
def Lv.hx (v : ℕ) (r : ℕ) (i : ℕ) := ((Numerics.mid (Numerics.ba v i) (Numerics.bx v i) (Numerics.ep (Numerics.vi v r) (5 : ℕ)) (Numerics.cx v r)))
def Lv.hy (v : ℕ) (r : ℕ) (i : ℕ) := ((Numerics.mid (Numerics.ba v i) (Numerics.bw v i) (Numerics.ep (Numerics.vi v r) (5 : ℕ)) (Numerics.cy v r)))
def Lv.T (v : ℕ) (i : ℕ) (j : ℕ) := ((if (i < j) then (0 : ℝ) else ((Nat.cast (if (j = i) then (1 : ℕ) else (2 : ℕ)) : ℝ) * (((Lv.en v) i j ((Numerics.ba v i) + (Numerics.ba v j)) (Numerics.pX v i j) (Numerics.pY v i j)) - (∑ r ∈ Finset.range (3 : ℕ), (((4 : ℝ) * (Numerics.ep (Numerics.vi v r) (4 : ℕ))) * ((((Lv.hc v) r i) * ((Lv.hc v) r j)) * (Numerics.kin ((Lv.ha v) r i) ((Lv.hx v) r i) ((Lv.hy v) r i) ((Lv.ha v) r j) ((Lv.hx v) r j) ((Lv.hy v) r j)))))))))
def Lv.TC (v : ℕ) (i : ℕ) (k : ℕ) := ((∑ j ∈ Finset.range (Numerics.vi v (6 : ℕ)), (((Lv.T v) i j) * (Numerics.vC k j v))))
def Lv.A (v : ℕ) (q : ℕ) (j : ℕ) := ((Numerics.mA v q j))
def Lv.S (v : ℕ) (q : ℕ) (j : ℕ) := ((Numerics.mS v q j))
def Lv.D (v : ℕ) (q : ℕ) (k : ℕ) := ((((Nat.cast (if (q = k) then (1 : ℕ) else (0 : ℕ)) : ℝ)) - (∑ j ∈ Finset.range (Numerics.vi v (6 : ℕ)), (((Lv.S v) q j) * (Numerics.vC k j v)))))
def Lv.U (v : ℕ) (q : ℕ) (k : ℕ) := ((((((2 : ℝ) / (Numerics.Del v)) * (∑ j ∈ Finset.range (Numerics.vi v (6 : ℕ)), (((Lv.A v) q j) * (Numerics.vC k j v)))) - (((1 : ℝ) / (Numerics.Del v)) * (∑ j ∈ Finset.range (4 : ℕ), (((Lv.S v) q j) * (Numerics.vM k j v))))) + ((2 : ℝ) * ((Lv.D v) q k))))
def Lv.M (v : ℕ) (k : ℕ) (l : ℕ) := ((((∑ i ∈ Finset.range (Numerics.vi v (6 : ℕ)), ((Numerics.vC k i v) * ((Lv.TC v) i l))) + (∑ q ∈ Finset.range (4 : ℕ), ((Numerics.vM k q v) * ((Lv.U v) q l)))) - (∑ q ∈ Finset.range (4 : ℕ), (((Lv.D v) q k) * ((Numerics.La v q) * ((Lv.D v) q l))))))
theorem vertE (v : ℕ) : Numerics.vert v = (Numerics.pd4 (((Lv.M v) (0 : ℕ) (0 : ℕ)) + ((Numerics.vr v (3 : ℕ)) / (Numerics.vol ((1 : ℝ) / (32 : ℝ))))) (((Lv.M v) (0 : ℕ) (1 : ℕ)) + ((Lv.M v) (1 : ℕ) (0 : ℕ))) (((Lv.M v) (0 : ℕ) (2 : ℕ)) + ((Lv.M v) (2 : ℕ) (0 : ℕ))) (((Lv.M v) (0 : ℕ) (3 : ℕ)) + ((Lv.M v) (3 : ℕ) (0 : ℕ))) ((Lv.M v) (1 : ℕ) (1 : ℕ)) (((Lv.M v) (1 : ℕ) (2 : ℕ)) + ((Lv.M v) (2 : ℕ) (1 : ℕ))) (((Lv.M v) (1 : ℕ) (3 : ℕ)) + ((Lv.M v) (3 : ℕ) (1 : ℕ))) ((Lv.M v) (2 : ℕ) (2 : ℕ)) (((Lv.M v) (2 : ℕ) (3 : ℕ)) + ((Lv.M v) (3 : ℕ) (2 : ℕ))) ((Lv.M v) (3 : ℕ) (3 : ℕ))) := rfl
def Lg.n0 (z : ℕ) (i : ℕ) (j : ℕ) := ((Numerics.ga i (0 : ℕ) (0 : ℕ)) + (Numerics.ga j (0 : ℕ) (0 : ℕ)))
def Lg.n1 (z : ℕ) (i : ℕ) (j : ℕ) := ((Numerics.ga i (1 : ℕ) (1 : ℕ)) + (Numerics.ga j (1 : ℕ) (1 : ℕ)))
def Lg.n2 (z : ℕ) (i : ℕ) (j : ℕ) := ((Numerics.ga i (2 : ℕ) (2 : ℕ)) + (Numerics.ga j (2 : ℕ) (2 : ℕ)))
def Lg.n3 (z : ℕ) (i : ℕ) (j : ℕ) := ((Numerics.ga i (0 : ℕ) (1 : ℕ)) + (Numerics.ga j (0 : ℕ) (1 : ℕ)))
def Lg.n4 (z : ℕ) (i : ℕ) (j : ℕ) := ((Numerics.ga i (0 : ℕ) (2 : ℕ)) + (Numerics.ga j (0 : ℕ) (2 : ℕ)))
def Lg.n5 (z : ℕ) (i : ℕ) (j : ℕ) := ((Numerics.ga i (1 : ℕ) (2 : ℕ)) + (Numerics.ga j (1 : ℕ) (2 : ℕ)))
def Lg.a0 (z : ℕ) (i : ℕ) (j : ℕ) := (((Lg.n1 z i j) * (Lg.n2 z i j)) - ((Lg.n5 z i j) * (Lg.n5 z i j)))
def Lg.a1 (z : ℕ) (i : ℕ) (j : ℕ) := (((Lg.n0 z i j) * (Lg.n2 z i j)) - ((Lg.n4 z i j) * (Lg.n4 z i j)))
def Lg.a2 (z : ℕ) (i : ℕ) (j : ℕ) := (((Lg.n0 z i j) * (Lg.n1 z i j)) - ((Lg.n3 z i j) * (Lg.n3 z i j)))
def Lg.a3 (z : ℕ) (i : ℕ) (j : ℕ) := (((Lg.n4 z i j) * (Lg.n5 z i j)) - ((Lg.n3 z i j) * (Lg.n2 z i j)))
def Lg.a4 (z : ℕ) (i : ℕ) (j : ℕ) := (((Lg.n3 z i j) * (Lg.n5 z i j)) - ((Lg.n4 z i j) * (Lg.n1 z i j)))
def Lg.a5 (z : ℕ) (i : ℕ) (j : ℕ) := (((Lg.n3 z i j) * (Lg.n4 z i j)) - ((Lg.n0 z i j) * (Lg.n5 z i j)))
def Lg.d0 (z : ℕ) (i : ℕ) (j : ℕ) := ((((Lg.n0 z i j) * (Lg.a0 z i j)) + ((Lg.n3 z i j) * (Lg.a3 z i j))) + ((Lg.n4 z i j) * (Lg.a4 z i j)))
def Lg.d1 (z : ℕ) (i : ℕ) (j : ℕ) := (((Lg.a0 z i j) + (Lg.a1 z i j)) + (Lg.a2 z i j))
def Lg.d2 (z : ℕ) (i : ℕ) (j : ℕ) := (((Lg.n0 z i j) + (Lg.n1 z i j)) + (Lg.n2 z i j))
def Lg.qA (z : ℕ) (i : ℕ) (j : ℕ) (m : ℕ) (p : ℕ) := ((((((((Lg.a0 z i j) * (Numerics.gZ m p (0 : ℕ))) + ((Lg.a1 z i j) * (Numerics.gZ m p (1 : ℕ)))) + ((Lg.a2 z i j) * (Numerics.gZ m p (2 : ℕ)))) + ((Lg.a3 z i j) * (Numerics.gZ m p (3 : ℕ)))) + ((Lg.a4 z i j) * (Numerics.gZ m p (4 : ℕ)))) + ((Lg.a5 z i j) * (Numerics.gZ m p (5 : ℕ)))))
def Lg.qN (z : ℕ) (i : ℕ) (j : ℕ) (m : ℕ) (p : ℕ) := ((((Lg.d2 z i j) * (Numerics.gN m p)) - (((((((Lg.n0 z i j) * (Numerics.gZ m p (0 : ℕ))) + ((Lg.n1 z i j) * (Numerics.gZ m p (1 : ℕ)))) + ((Lg.n2 z i j) * (Numerics.gZ m p (2 : ℕ)))) + ((Lg.n3 z i j) * (Numerics.gZ m p (3 : ℕ)))) + ((Lg.n4 z i j) * (Numerics.gZ m p (4 : ℕ)))) + ((Lg.n5 z i j) * (Numerics.gZ m p (5 : ℕ))))))
def Lg.row (z : ℕ) (i : ℕ) (j : ℕ) (p : ℕ) (a : ℝ) (b : ℝ) (c : ℝ) := ((((a * (Numerics.gU j p (0 : ℕ))) + (b * (Numerics.gU j p (1 : ℕ)))) + (c * (Numerics.gU j p (2 : ℕ)))))
def Lg.ij (z : ℕ) (i : ℕ) (j : ℕ) (e : ℕ) := ((if (e = (0 : ℕ)) then i else j))
def Lg.P0 (z : ℕ) (i : ℕ) (j : ℕ) (e : ℕ) (p : ℕ) := (((Lg.qA z i j) ((Lg.ij z i j) e) p))
def Lg.P1 (z : ℕ) (i : ℕ) (j : ℕ) (e : ℕ) (p : ℕ) := (((Lg.qN z i j) ((Lg.ij z i j) e) p))
def Lg.X (z : ℕ) (i : ℕ) (j : ℕ) (m : ℕ) (p : ℕ) (k : ℕ) := ((if (m = (0 : ℕ)) then (if (k = (0 : ℕ)) then ((Lg.row z i j) p (Lg.a0 z i j) (Lg.a3 z i j) (Lg.a4 z i j)) else (if (k = (1 : ℕ)) then ((Lg.row z i j) p (Lg.a3 z i j) (Lg.a1 z i j) (Lg.a5 z i j)) else ((Lg.row z i j) p (Lg.a4 z i j) (Lg.a5 z i j) (Lg.a2 z i j)))) else (if (m = (1 : ℕ)) then (((Lg.d2 z i j) * (Numerics.gU j p k)) - (if (k = (0 : ℕ)) then ((Lg.row z i j) p (Lg.n0 z i j) (Lg.n3 z i j) (Lg.n4 z i j)) else (if (k = (1 : ℕ)) then ((Lg.row z i j) p (Lg.n3 z i j) (Lg.n1 z i j) (Lg.n5 z i j)) else ((Lg.row z i j) p (Lg.n4 z i j) (Lg.n5 z i j) (Lg.n2 z i j))))) else (Numerics.gU j p k))))
def Lg.Y (z : ℕ) (i : ℕ) (j : ℕ) (m : ℕ) (p : ℕ) (q : ℕ) := (((((Numerics.gU i p (0 : ℕ)) * ((Lg.X z i j) m q (0 : ℕ))) + ((Numerics.gU i p (1 : ℕ)) * ((Lg.X z i j) m q (1 : ℕ)))) + ((Numerics.gU i p (2 : ℕ)) * ((Lg.X z i j) m q (2 : ℕ)))))
def Lg.D (z : ℕ) (i : ℕ) (j : ℕ) (t : ℝ) (w : ℝ) (h : ℝ) := ((Lg.d0 z i j) + (t * ((Lg.d1 z i j) + (t * ((Lg.d2 z i j) + t)))))
def Lg.D1 (z : ℕ) (i : ℕ) (j : ℕ) (t : ℝ) (w : ℝ) (h : ℝ) := ((Lg.d1 z i j) + (t * (((2 : ℝ) * (Lg.d2 z i j)) + ((3 : ℝ) * t))))
def Lg.u (z : ℕ) (i : ℕ) (j : ℕ) (t : ℝ) (w : ℝ) (h : ℝ) := ((Lg.D1 z i j t w h) / (Lg.D z i j t w h))
def Lg.s (z : ℕ) (i : ℕ) (j : ℕ) (t : ℝ) (w : ℝ) (h : ℝ) := (Real.sqrt (Lg.D z i j t w h))
def Lg.E (z : ℕ) (i : ℕ) (j : ℕ) (t : ℝ) (w : ℝ) (h : ℝ) := (Numerics.gE z)
def Lg.t2 (z : ℕ) (i : ℕ) (j : ℕ) (t : ℝ) (w : ℝ) (h : ℝ) := ((2 : ℝ) * t)
def Lg.r (z : ℕ) (i : ℕ) (j : ℕ) (t : ℝ) (w : ℝ) (h : ℝ) (e : ℕ) (p : ℕ) := (((1 : ℝ) / (Real.sqrt (((Numerics.gO ((Lg.ij z i j) e) p) * (Lg.D z i j t w h)) - (((Lg.P0 z i j) e p) + (t * (((Lg.P1 z i j) e p) + (t * (Numerics.gN ((Lg.ij z i j) e) p)))))))))
def Lg.G (z : ℕ) (i : ℕ) (j : ℕ) (t : ℝ) (w : ℝ) (h : ℝ) (p : ℕ) (q : ℕ) := ((((Lg.Y z i j) (0 : ℕ) p q) + (t * (((Lg.Y z i j) (1 : ℕ) p q) + (t * ((Lg.Y z i j) (2 : ℕ) p q))))))
def Lg.G1 (z : ℕ) (i : ℕ) (j : ℕ) (t : ℝ) (w : ℝ) (h : ℝ) (p : ℕ) (q : ℕ) := ((if (q < (3 : ℕ)) then ((Lg.G z i j t w h) p q) else (((Lg.G z i j t w h) p (q / (5 : ℕ))) - ((Lg.G z i j t w h) p (q / (2 : ℕ))))))
def Lg.v (z : ℕ) (i : ℕ) (j : ℕ) (t : ℝ) (w : ℝ) (h : ℝ) := (∑ p ∈ Finset.range (6 : ℕ), ((Numerics.gQ p) * (((Lg.r z i j t w h) (0 : ℕ) p) + ((Lg.r z i j t w h) (1 : ℕ) p))))
def Lg.kern (z : ℕ) (i : ℕ) (j : ℕ) (t : ℝ) (w : ℝ) (h : ℝ) := (((if (w = (0 : ℝ)) then (0 : ℝ) else (w * ((((((((3.75 : ℝ) * (Lg.u z i j t w h)) * (Lg.u z i j t w h)) - ((((3 : ℝ) * (Lg.d2 z i j)) + ((9 : ℝ) * t)) / (Lg.D z i j t w h))) - (((3 : ℝ) * (Lg.E z i j t w h)) * (Lg.u z i j t w h))) + ((Lg.E z i j t w h) * (Lg.E z i j t w h))) + ((Lg.s z i j t w h) * (((Lg.v z i j t w h) * ((Lg.u z i j t w h) - (Lg.E z i j t w h))) + ((∑ p ∈ Finset.range (6 : ℕ), ((Numerics.gQ p) * (∑ e ∈ Finset.range (2 : ℕ), (((((Lg.r z i j t w h) e p) * ((Lg.r z i j t w h) e p)) * ((Lg.r z i j t w h) e p)) * (((Numerics.gO ((Lg.ij z i j) e) p) * (Lg.D1 z i j t w h)) - (((Lg.P1 z i j) e p) + ((Lg.t2 z i j t w h) * (Numerics.gN ((Lg.ij z i j) e) p)))))))) / (2 : ℝ))))) + ((Lg.D z i j t w h) * (∑ p ∈ Finset.range (6 : ℕ), ((Numerics.gQ p) * (∑ q ∈ Finset.range (6 : ℕ), ((Numerics.gQ q) * (Numerics.asq (if ((j = (i + (1 : ℕ))) ∧ (((i % (2 : ℕ)) = (0 : ℕ)) ∧ (((p * q) = (6 : ℕ)) ∧ (t = (0 : ℝ))))) then (0 : ℝ) else (if (p < (3 : ℕ)) then ((Lg.G1 z i j t w h) p q) else (((Lg.G1 z i j t w h) (p / (5 : ℕ)) q) - ((Lg.G1 z i j t w h) (p / (2 : ℕ)) q)))) (((Lg.r z i j t w h) (0 : ℕ) p) * ((Lg.r z i j t w h) (1 : ℕ) q))))))))))) - (h * ((((1.5 : ℝ) * (Lg.u z i j t w h)) - (Lg.E z i j t w h)) + (((Lg.s z i j t w h) * (Lg.v z i j t w h)) / (2 : ℝ))))) / ((Lg.D z i j t w h) * (Lg.s z i j t w h)))
theorem pairE (z i j : ℕ) : Numerics.pair z i j = (∑ k ∈ Finset.range (Numerics.gK z), ((Lg.kern z i j) (Numerics.tau k) (Numerics.kw z k) (Nat.cast (if (k = (0 : ℕ)) then (1 : ℕ) else (0 : ℕ)) : ℝ))) := rfl
end Z
end
end
section
open MeasureTheory Filter Topology Real
open scoped RealInnerProductSpace
noncomputable section
set_option maxHeartbeats 1000000
namespace Z
open Numerics
open Finset (range mem_range sum_range_succ sum_range_zero sum_congr mul_sum sum_mul sum_add_distrib sum_sub_distrib sum_le_sum sum_nonneg sum_comm)
def KE (k : ℝ) (f : Space → ℝ) := ∫ z, kf tp k z (gr f z) (gr f z)
def Vp (x y z : Space) := ‖z‖⁻¹-‖z-x‖⁻¹-‖z-y‖⁻¹
def PQ (k : ℝ) (x y : Space) (f : Space → ℝ) := KE k f+∫ z, Vp x y z*f z^2
variable {f : Space → ℝ}
theorem Nice.K (n : Nice f) (k) : HI (fun z => kf tp k z (gr f z) (gr f z)) (KE k f) := hi _ (by unfold kf; /-> ⊢ Integrable (fun z => (tp + k * ⟪z, z⟫) * ⟪gr f z, gr f z⟫ - k * ⟪z, gr f z⟫ * ⟪z, gr f z⟫) volume -/ cl)
theorem Nice.P (n : Nice f) (k x y) : HI (fun z => kf tp k z (gr f z) (gr f z)+Vp x y z*f z^2) (PQ k x y f) := (n.K k).add (hi _ (by unfold Vp; /-> ⊢ Integrable (fun z => (‖z‖⁻¹ - ‖z - x‖⁻¹ - ‖z - y‖⁻¹) * f z ^ 2) volume -/ cl))
theorem kfE (t k z p) : kf t k z p p = t*‖p‖^2+k*(‖z‖^2*‖p‖^2-⟪z,p⟫^2) := by simp only [kf, nsq]; /-> ⊢ (t + k * ⟪z, z⟫) * ⟪p, p⟫ - k * ⟪z, p⟫ * ⟪z, p⟫ = t * ⟪p, p⟫ + k * (⟪z, z⟫ * ⟪p, p⟫ - ⟪z, p⟫ ^ 2) -/ ring
def vg (v i : ℕ) := gs (ba v i) (pt (bx v i) (bw v i))
def vc (v r : ℕ) := pt (cx v r) (cy v r)
def vq (v i : ℕ) (z : Space) := Qp (vt v) (kap v) (ba v i) (pt (bx v i) (bw v i)) z-vr v 2
def vf (v : ℕ) (z : Space) := ∑ t ∈ range 21, tc v t*gs (ta v t) (vc v (t/7)) z
def vF (v : ℕ) (z : Space) := ∑ r ∈ range 3, ∑ k ∈ range 48, Fc (vi v r) k*gs (Fa (vi v r) k) (vc v r) z
def vh (v r : ℕ) := gs (ep (vi v r) 5) (vc v r)
def vS (v n : ℕ) (c : ℕ → ℝ) (z : Space) := ∑ i ∈ range n, c i*vg v i z
def vA (v : ℕ) (c : ℕ → ℝ) (z : Space) := ∑ i ∈ range (vi v 6), c i*((vq v i z-vf v z)*vg v i z)
theorem itz (a b : ℝ) : (if a = 0 then 0 else a*b) = a*b := by split_ifs with h <;> simp [h]
theorem sum2 {s t : Finset ℕ} {f g : ℕ → ℕ → ℝ} (h : ∀ i j, f i j = g i j) : ∑ i ∈ s, ∑ j ∈ t, f i j = ∑ i ∈ s, ∑ j ∈ t, g i j := by simp only [h]
lemma sms (s t : Finset ℕ) (c d u w : ℕ → ℝ) : (∑ i ∈ s, c i*u i)*∑ j ∈ t, d j*w j = ∑ i ∈ s, ∑ j ∈ t, c i*d j*(u i*w j) := by rw [Finset.sum_mul_sum]; exact sum2 fun _ _ => by ring
lemma envp {s f W F : ℝ} (w : 0 < W) (h : s+(s-f)^2/W ≤ F) (a b : ℝ) : s*a^2+2*(s-f)*a*b ≤ F*a^2+W*b^2 := by
  grw [← h]; /-> ⊢ s * a ^ 2 + 2 * (s - f) * a * b ≤ (s + (s - f) ^ 2 / W) * a ^ 2 + W * b ^ 2 -/ exact sub_nonneg.1 <| (show 0 ≤ ((s-f)*a-W*b)^2/W by positivity).trans_eq (by field_simp; /-> ⊢ ((s - f) * a - W * b) ^ 2 = a ^ 2 * (s * W + (s - f) ^ 2) + W ^ 2 * b ^ 2 - a * W * (s * a + (s - f) * b * 2) -/ ring)
lemma itd (a b : ℝ) : (if a = 0 then 0 else a/b) = a/b := by split_ifs with h <;> simp [h]
lemma ovFast {p b : ℝ} (h : 0 < p) (k : 0 < b) (x y u w) : p32*ov p x y b u w = vol p*(ivol b/gsden (dsq2 (x-u) (y-w)) (1/p+1/b)) := by
  have e : -(p*b*(1/(p+b)))*((x-u)*(x-u)+(y-w)*(y-w)) = -(((x-u)*(x-u)+(y-w)*(y-w))/(1/p+1/b)) := by field_simp; /-> ⊢ -(((x - u) ^ 2 + (y - w) ^ 2) * (b + p)) = -((p + b) * ((x - u) ^ 2 + (y - w) ^ 2)) -/ ring
  have r : 1/(p+b) = 1/p*(1/b)/(1/p+1/b) := by field_simp; /-> ⊢ b + p = p + b -/ ring
  simp only [ov, vol, ivol, gsden, dsq2]
  --> ⊢ p32 * (rexp (-(p * b * (1 / (p + b))) * ((x - u) * (x - u) + (y - w) * (y - w))) * (1 / (p + b) * √(1 / (p + b)))) = p32 * (1 / p * √(1 / p)) * (1 / b * √(1 / b) / (rexp (((x - u) * (x - u) + (y - w) * (y - w)) / (1 / p + 1 / b)) * ((1 / p + 1 / b) * √(1 / p + 1 / b))))
  rw [e, exp_neg, r, sqrt_div (x := 1/p*(1/b)) (by positivity), sqrt_mul (x := 1/p) (by positivity)]
  --> ⊢ p32 * ((rexp …)⁻¹ * (1 / p * (1 / b) / (1 / p + 1 / b) * (√(1 / p) * √(1 / b) / √(1 / p + 1 / b)))) = p32 * (1 / p * √(1 / p)) * (1 / b * √(1 / b) / (rexp (((x - u) * (x - u) + (y - w) * (y - w)) / (1 / p + 1 / b)) * …))
  generalize 1/p+1/b = s; /-> s : ℝ  ⊢ p32 * ((rexp (… / s))⁻¹ * (1 / p * (1 / b) / s * (√(1 / p) * √(1 / b) / √s))) = p32 * (1 / p * √(1 / p)) * (1 / b * √(1 / b) / (rexp (… / s) * (s * √s))) -/ ring
lemma ovJ {p b : ℝ} (h : 0 < p) (k : 0 < b) (x y u w) : HI (fun z => gs p (pt x y) z*gs b (pt u w) z) (vol p*(ivol b/gsden (dsq2 (x-u) (y-w)) (1/p+1/b))) :=
  (ovI h k x y u w).cg (fun z => by ring) (by rw [← ovFast h k])
lemma qLine (v i j r : ℕ) (p x y t : ℝ) : quadr (Lv.q0 v i j p x y r) (Lv.q1 v i j p x y r) (Lv.q2 v i j p x y r) t = qsum v i j (cx v r+t*(x-cx v r)) (cy v r+t*(y-cy v r)) (t/(2*p)) := by
  simp only [quadr, Lv.q0, Lv.q1, Lv.q2, Lv.qi, Lv.qj, Lv.ip, qsum, vQ, EQ]; ring
lemma qFast {p a : ℝ} (h : 0 < p) (k : 0 < a) (v i j r : ℕ) (x y : ℝ) : quadr (Lv.q0 v i j p x y r) (Lv.q1 v i j p x y r) (Lv.q2 v i j p x y r) (p/(p+a)) = vQ v i (p+a) (mid p x a (cx v r)) (mid p y a (cy v r))+vQ v j (p+a) (mid p x a (cx v r)) (mid p y a (cy v r)) := by
  have e (x c : ℝ) : c+p/(p+a)*(x-c) = mid p x a c := by rw [mid]; field_simp; /-> ⊢ c * (p + a) + p * (x - c) = p * x + c * a -/ ring
  rw [qLine, e, e, show p/(p+a)/(2*p) = 1/(2*(p+a)) by field_simp]; simp only [qsum, vQ]; ring
variable (H : Facts)
include H
lemma base1 {c} (hc : c < nc) {x v : Space} {h : ℝ} (l : ‖x-v‖ ≤ h) (n : Nice f) :
    0 ≤ tbase c h*TT f+(∫ z, (ebase c-NN c ‖z-x‖/‖z-x‖)*f z^2)+∑ k ∈ range 2, 22*rL c k*(∫ z, gs (ral c k) v z*f z)^2 := by
  have p := (NNpol H hc).shift x
  --> p : Pol fun x_1 => NN c ‖x_1 - x‖
  wlog C : Cc f generalizing f
  --> this : ∀ {f : Space → ℝ}, Nice f → Cc f → 0 ≤ (tbase c h * TT f + ∫ (z : Space), (ebase c - NN c ‖z - x‖ / ‖z - x‖) * f z ^ 2) + ∑ k ∈ range 2, 22 * rL c k * (∫ (z : Space), gs (ral c k) v z * f z) ^ 2
  --> C : ¬Cc f
  · obtain ⟨k, a, b, -⟩ := bump Space
    --> k : Space → ℝ;  a : Cc k;  b : k 0 = 1
    exact limLe tendsto_const_nhds ((((cutT a b n).const_mul _).add (cut2 a b n (by cl))).add (tendsto_finsetSum _ fun k m => ((cut1 a b n (gsD ((H.2.1 c hc).2.2.2.2.2.1 k (mem_range.1 m)).1 v).pol.sg).pow 2).const_mul _)) fun s z => this (a.cut n z).nice (a.cut n z)
  --> C : Cc f
  have B := base0 H hc (C.shift x)
  --> B : 0 ≤ (qq (rp c 0) (fun x => rp c 6 - NN c ‖x‖ / ‖x‖) fun x_1 => f (x_1 + x)) + ∑ k ∈ range 2, rL c k * (∫ (x_1 : Space), pw (rG c k) x_1 * f (x_1 + x)) ^ 2
  have e (V : Space → ℝ) (g : ℝ → ℝ) : ∫ z, V z*g (f (z+x)) = ∫ z, V (z-x)*g (f z) := by rw [← integral_sub_right_eq_self _ x]; /-> ⊢ ∫ (x_1 : Space), V (x_1 - x) * g (f (x_1 - x + x)) ∂volume = ∫ (z : Space), V (z - x) * g (f z) -/ simp
  rw [qq, Tshift, e _ (·^2)] at B
  --> B : 0 ≤ (rp c 0 * TT f + ∫ (z : Space), (rp c 6 - NN c ‖z - x‖ / ‖z - x‖) * f z ^ 2) + …
  have K k (m : k < 2) : rL c k*(∫ z, pw (rG c k) z*f (z+x))^2 ≤ rL c k*(22*(gerr c k*∫ z, f z^2)+1.1*(vol (2*ral c k)*(h^2*TT f))+22*(∫ z, gs (ral c k) v z*f z)^2) := by
    obtain ⟨a0, L0, G0⟩ := (H.2.1 c hc).2.2.2.2.2.1 k m
    --> a0 : 0 < ral c k;  L0 : 0 ≤ rL c k;  G0 : rG c k 0 = 0
    refine mul_le_mul_of_nonneg_left ?_ L0
    --> ⊢ (∫ (z : Space), pw (rG c k) z * f (z + x)) ^ 2 ≤ 22 * (gerr c k * ∫ (z : Space), f z ^ 2) + 1.1 * (vol (2 * ral c k) * (h ^ 2 * TT f)) + 22 * (∫ (z : Space), gs (ral c k) v z * f z) ^ 2
    have d := pwDec H G0; have d1 := d.shift x; have g := gsD a0; have := TT0 f
    --> d : Dec (pw (rG c k));  d1 : Dec fun x_1 => pw (rG c k) (x_1 - x)
    --> g : ∀ (c_1 : Space), Dec fun z => gs (ral c k) c_1 z;  this : 0 ≤ TT f
    have t := transl C (g v) (x-v); rw [gs2 a0] at t
    --> t : ((∫ (x_1 : Space), gs (ral c k) v (x_1 - (x - v)) * f x_1) - ∫ (x : Space), gs (ral c k) v x * f x) ^ 2 ≤ vol (2 * ral c k) * (‖x - v‖ ^ 2 * TT f)
    have : 0 ≤ vol (2*ral c k) := by unfold vol p32; /-> ⊢ 0 ≤ π * √π * (1 / (2 * ral c k) * √(1 / (2 * ral c k))) -/ positivity
    grw [l] at t; simp only [show ∀ z, gs (ral c k) v (z-(x-v)) = gs (ral c k) x z by simp [gs, sub_sub]] at t
    --> t : ((∫ (x_1 : Space), gs (ral c k) x x_1 * f x_1) - …) ^ 2 ≤ vol (2 * ral c k) * (h ^ 2 * TT f)
    have s := csI (μ := volume) (f := fun z => pw (rG c k) (z-x)-gs (ral c k) x z) (g := f) (by cl) (by cl) (by cl)
    --> s : (∫ (x_1 : Space), (pw (rG c k) (x_1 - x) - gs (ral c k) x x_1) * f x_1) ^ 2 ≤ (∫ (x_1 : Space), (pw (rG c k) (x_1 - x) - gs (ral c k) x x_1) ^ 2) * ∫ (x : Space), f x ^ 2
    have q : ∫ z, (pw (rG c k) (z-x)-gs (ral c k) x z)^2 = gerr c k := by
      rw [← integral_add_right_eq_self _ x]
      --> ⊢ ∫ (x_1 : Space), (pw (rG c k) (x_1 + x - x) - gs (ral c k) x (x_1 + x)) ^ 2 ∂volume = gerr c k
      refine ((((hi fun z => gs (ral c k) 0 z^2).sub ((cellHI H (fun i r => rG c k i*(r*exp (-ral c k*r^2))) (by fun_prop)).mul 2)).add (hi fun z => pw (rG c k) z*pw (rG c k) z)).cg (fun z => ?_) ?_).e
      --> z : Space
      --> ⊢ (pw (rG c k) (z + x - x) - gs (ral c k) x (z + x)) ^ 2 = (gs (ral c k) 0 z ^ 2 - 2 * if cell ‖z‖ < nr then rG c k (cell ‖z‖) * (‖z‖ * rexp (-ral c k * ‖z‖ ^ 2)) / ‖z‖ ^ 2 else 0) + pw (rG c k) z * pw (rG c k) z
      · simp only [gs, pw, add_sub_cancel_right, sub_zero]; split_ifs; swap; /-> h✝ : ¬cell ‖z‖ < nr  ⊢ (0 - rexp (-ral c k * ‖z‖ ^ 2)) ^ 2 = rexp (-ral c k * ‖z‖ ^ 2) ^ 2 - 2 * 0 + 0 * 0 -/ ring
        --> h✝ : cell ‖z‖ < nr
        --> ⊢ (rG c k (cell ‖z‖) / ‖z‖ - rexp (-ral c k * ‖z‖ ^ 2)) ^ 2 = rexp (-ral c k * ‖z‖ ^ 2) ^ 2 - 2 * (… / ‖z‖ ^ 2) + rG c k (cell ‖z‖) / ‖z‖ * (rG c k (cell ‖z‖) / ‖z‖)
        by_cases h : ‖z‖ = 0; simp [h]; field_simp; /-> l : ‖x - v‖ ≤ h✝¹;  t : … ≤ vol (2 * ral c k) * (h✝¹ ^ 2 * TT f);  h : ¬‖z‖ = 0  ⊢ (rG c k (cell ‖z‖) - ‖z‖ * rexp (-(‖z‖ ^ 2 * ral c k))) ^ 2 = ‖z‖ * rexp (-(‖z‖ ^ 2 * ral c k)) * (‖z‖ * rexp (-(‖z‖ ^ 2 * ral c k)) - rG c k (cell ‖z‖) * 2) + rG c k (cell ‖z‖) ^ 2 -/ ring
      --> ⊢ gerr c k = (∫ (x : Space), gs (ral c k) 0 x ^ 2) - 2 * (4 * π * ∑ i ∈ range nr, ∫ (r : ℝ) in rg i..rg (i + 1), rG c k i * (r * rexp (-ral c k * r ^ 2))) + ∫ (x : Space), pw (rG c k) x * pw (rG c k) x
      · rw [gs2 a0, pwpw H, gerr]; simp only [← sq, intervalIntegral.integral_const_mul]; congr 5; ext i
        --> i : ℕ
        --> ⊢ rG c k i * ((rexp (-ral c k * rg i ^ 2) - rexp (-ral c k * rg (i + 1) ^ 2)) / (2 * ral c k)) = rG c k i * ∫ (x : ℝ) in rg i..rg (i + 1), x * rexp (-ral c k * x ^ 2)
        rw [intervalIntegral.integral_eq_sub_of_hasDerivAt (fun r _ => (((hasDerivAt_pow 2 r).const_mul (-ral c k)).exp.div_const (-2*ral c k)).congr_deriv (by norm_num; field_simp)) (Continuous.intervalIntegrable (by fun_prop) _ _)]; /-> ⊢ … = rG c k i * (rexp (-ral c k * rg (i + 1) ^ 2) / (-2 * ral c k) - rexp (-ral c k * rg i ^ 2) / (-2 * ral c k)) -/ ring
    rw [q] at s; simp only [sub_mul] at s; rw [integral_sub (by cl) (by cl)] at s
    --> s : ((∫ (a : Space), pw (rG c k) (a - x) * f a) - ∫ (a : Space), gs (ral c k) x a * f a) ^ 2 ≤ gerr c k * ∫ (x : Space), f x ^ 2
    rw [e _ fun t => t]; grw [← s, ← t]
    --> ⊢ (∫ (z : Space), pw (rG c k) (z - x) * f z) ^ 2 ≤ 22 * ((∫ (a : Space), pw (rG c k) (a - x) * f a) - ∫ (a : Space), gs (ral c k) x a * f a) ^ 2 + 1.1 * ((∫ (x_1 : Space), gs (ral c k) x x_1 * f x_1) - ∫ (x : Space), gs (ral c k) v x * f x) ^ 2 + …
    generalize ∫ z, pw (rG c k) (z-x)*f z = a; generalize ∫ z, gs (ral c k) x z*f z = b; generalize ∫ z, gs (ral c k) v z*f z = c
    --> hc : c✝ < nc;  p : Pol fun x_1 => NN c✝ ‖x_1 - x‖
    --> B : 0 ≤ (rp c✝ 0 * TT f + ∫ (z : Space), (rp c✝ 6 - NN c✝ ‖z - x‖ / ‖z - x‖) * f z ^ 2) + ∑ k ∈ range 2, rL c✝ k * (∫ (x_1 : Space), pw (rG c✝ k) x_1 * f (x_1 + x)) ^ 2
    --> a0 : 0 < ral c✝ k;  L0 : 0 ≤ rL c✝ k;  G0 : rG c✝ k 0 = 0;  d : Dec (pw (rG c✝ k))
    --> d1 : Dec fun x_1 => pw (rG c✝ k) (x_1 - x);  g : ∀ (c : Space), Dec fun z => gs (ral c✝ k) c z
    --> this : 0 ≤ vol (2 * ral c✝ k)
    --> t : ((∫ (x_1 : Space), gs (ral c✝ k) x x_1 * f x_1) - ∫ (x : Space), gs (ral c✝ k) v x * f x) ^ 2 ≤ vol (2 * ral c✝ k) * (h ^ 2 * TT f)
    --> q : ∫ (z : Space), (pw (rG c✝ k) (z - x) - gs (ral c✝ k) x z) ^ 2 = gerr c✝ k
    --> s : ((∫ (a : Space), pw (rG c✝ k) (a - x) * f a) - ∫ (a : Space), gs (ral c✝ k) x a * f a) ^ 2 ≤ gerr c✝ k * ∫ (x : Space), f x ^ 2
    --> a b c : ℝ  ⊢ a ^ 2 ≤ 22 * (a - b) ^ 2 + 1.1 * (b - c) ^ 2 + 22 * c ^ 2
    linarith [sq_nonneg (a-b-c), sq_nonneg (10*(a-b+c)-(b-c))]
  have := (hi fun z => (ebase c-NN c ‖z-x‖/‖z-x‖)*f z^2).eq ((hi fun z => (rp c 6-NN c ‖z-x‖/‖z-x‖)*f z^2).add ((hi fun z => f z^2).mul (ebase c-rp c 6))) fun z => by ring
  --> this : ∫ (x_1 : Space), (ebase c - NN c ‖x_1 - x‖ / ‖x_1 - x‖) * f x_1 ^ 2 = (∫ (x_1 : Space), (rp c 6 - NN c ‖x_1 - x‖ / ‖x_1 - x‖) * f x_1 ^ 2) + (ebase c - rp c 6) * ∫ (x : Space), f x ^ 2
  rw [this]; simp only [tbase, ebase, sum_range_succ, sum_range_zero] at B ⊢; linarith [K 0 (by simp), K 1 (by simp)]
variable {v : ℕ} (hv : v < nv)
include hv
lemma ba0 {i} (m : i ∈ range (vi v 6)) : 0 < ba v i := (H.2.2.2.2.1 v hv).2.2.2.2.2.2.2.2.2.2.2.1 i (mem_range.1 m)
lemma r4 {i} (m : i ∈ range 4) : i ∈ range (vi v 6) := Finset.range_mono (H.2.2.2.2.1 v hv).2.2.2.2.2.2.2.2.2.2.1 m
lemma viE {r} (m : r ∈ range 3) : vi v r < nE := (H.2.2.2.2.1 v hv).1 r (mem_range.1 m)
lemma ta0 {t} (m : t ∈ range 21) : 0 < ta v t := (H.2.2.2.1 _ (viE H hv (by simp at *; omega))).2.2.2.1 _ (by omega)
theorem ep0 (r k) (m : r ∈ range 3 := by simp) (h : k < 6 := by simp) : 0 ≤ ep (vi v r) k := (H.2.2.2.1 _ (viE H hv m)).1 k h
lemma ents {i j} (mi : i ∈ range (vi v 6)) (mj : j ∈ range (vi v 6)) : HI (fun z => vg v i z*vg v j z) (mS v i j) ∧ HI (fun z => vg v i z*((vq v j z-vf v z)*vg v j z)) (mA v i j) ∧
    HI (fun z => ((vq v i z+vq v j z)/2-0.00003-vF v z-(vq v i z-vf v z)*(vq v j z-vf v z)/Del v)*(vg v i z*vg v j z)) (Lv.en v i j (ba v i+ba v j) (pX v i j) (pY v i j)) := by
  have e z : vg v i z*vg v j z = pS v i j*gs (ba v i+ba v j) (pt (pX v i j) (pY v i j)) z := gsM (ba0 H hv mi) (ba0 H hv mj) ..
  have h := add_pos (ba0 H hv mi) (ba0 H hv mj)
  --> h : 0 < ba v i + ba v j
  simp only [mul_left_comm (vg v i _), e, mS, mA, Lv.en, itz]
  generalize ba v i+ba v j = p at h; generalize pX v i j = x; generalize pY v i j = y
  --> p : ℝ;  h : 0 < p;  x y : ℝ  ⊢ (long)
  have Q i {p} (h : 0 < p) x y : HI (fun z => vq v i z*gs p (pt x y) z) (vol p*vQ v i p x y) := QI h ..
  have f1 : HI (fun z => vf v z*gs p (pt x y) z) (p32*∑ t ∈ range 21, tc v t*ov p x y (ta v t) (cx v (t/7)) (cy v (t/7))) := by
    simp only [vf, vc, sum_mul, mul_sum]; /-> ⊢ HI (fun z => ∑ i ∈ range 21, tc v i * gs (ta v i) (pt (cx v (i / 7)) (cy v (i / 7))) z * gs p (pt x y) z) (∑ i ∈ range 21, p32 * (tc v i * ov p x y (ta v i) (cx v (i / 7)) (cy v (i / 7)))) -/ exact .sum _ fun t m => ((ovI h (ta0 H hv m) x y (cx v (t/7)) (cy v (t/7))).mul (tc v t)).cg (fun z => by ring) (by ring)
  have F1 : HI (fun z => vF v z*gs p (pt x y) z) (vol p*Lv.sF v i j p x y) := by
    simp only [vF, Lv.sF, itd, vc, sum_mul, mul_sum]
    --> ⊢ HI (fun z => ∑ x_1 ∈ range 3, ∑ i ∈ range 48, Fc (vi v x_1) i * gs (Fa (vi v x_1) i) (pt (cx v x_1) (cy v x_1)) z * gs p (pt x y) z) (∑ x_1 ∈ range 3, ∑ i_1 ∈ range 48, vol p * (Lv.Fk v x_1 i_1 / gsden (Lv.dd v i j p x y x_1) (Lv.ip v i j p x y + Lv.Fi v x_1 i_1)))
    exact .sum _ fun r m => .sum _ fun k n => ((ovJ h ((H.2.2.2.1 _ (viE H hv m)).2.2.2.2.1 k (mem_range.1 n)) x y (cx v r) (cy v r)).mul (Fc (vi v r) k)).cg (fun z => by ring) (by simp only [Lv.Fk, Lv.Fi, Lv.dd, Lv.ip]; /-> r : ℕ;  m : r ∈ range 3;  k : ℕ;  n : k ∈ range 48  ⊢ vol p * (Fc (vi v r) k * ivol (Fa (vi v r) k) / gsden (dsq2 (x - cx v r) (y - cy v r)) (1 / p + 1 / Fa (vi v r) k)) = Fc (vi v r) k * (vol p * (ivol (Fa (vi v r) k) / gsden (dsq2 (x - cx v r) (y - cy v r)) (1 / p + 1 / Fa (vi v r) k))) -/ ring)
  have fQ : HI (fun z => vf v z*((vq v i z+vq v j z)*gs p (pt x y) z)) (vol p*Lv.sQ v i j p x y) := by
    simp only [vf, Lv.sQ, itz, vc, sum_mul, mul_sum]; refine .sum _ fun t m => ?_
    --> t : ℕ;  m : t ∈ range 21
    --> ⊢ HI (fun z => tc v t * gs (ta v t) (pt (cx v (t / 7)) (cy v (t / 7))) z * …) (vol p * (Lv.tk v t * (quadr (Lv.q0 v i j p x y (t / 7)) (Lv.q1 v i j p x y (t / 7)) (Lv.q2 v i j p x y (t / 7)) (p / (p + ta v t)) / gsden (Lv.dd v i j p x y (t / 7)) (Lv.ip v i j p x y + Lv.ti v t))))
    have a := ta0 H hv m; have Q i := Q i (add_pos h a) (mid p x (ta v t) (cx v (t/7))) (mid p y (ta v t) (cy v (t/7)))
    --> a : 0 < ta v t
    --> Q : ∀ (i : ℕ), HI (fun z => vq v i z * gs (p + ta v t) (pt (mid p x (ta v t) (cx v (t / 7))) (mid p y (ta v t) (cy v (t / 7)))) z) (vol (p + ta v t) * vQ v i (p + ta v t) (mid p x (ta v t) (cx v (t / 7))) (mid p y (ta v t) (cy v (t / 7))))
    refine (((Q i).add (Q j)).mul (tc v t*pre p x y (ta v t) (cx v (t/7)) (cy v (t/7)))).cg (fun z => ?_) ?_
    --> z : Space
    --> ⊢ … = tc v t * pre p x y (ta v t) (cx v (t / 7)) (cy v (t / 7)) * (vq v i z * gs (p + ta v t) (pt (mid p x (ta v t) (cx v (t / 7))) (mid p y (ta v t) (cy v (t / 7)))) z + vq v j z * gs (p + ta v t) (pt (mid p x (ta v t) (cx v (t / 7))) (mid p y (ta v t) (cy v (t / 7)))) z)
    · linear_combination tc v t*(vq v i z+vq v j z)*gsM h a x y (cx v (t/7)) (cy v (t/7)) z
    --> ⊢ vol p * … = tc v t * pre p x y (ta v t) (cx v (t / 7)) (cy v (t / 7)) * (vol (p + ta v t) * vQ v i (p + ta v t) (mid p x (ta v t) (cx v (t / 7))) (mid p y (ta v t) (cy v (t / 7))) + vol (p + ta v t) * vQ v j (p + ta v t) (mid p x (ta v t) (cx v (t / 7))) (mid p y (ta v t) (cy v (t / 7))))
    · have o := ovFast h a x y (cx v (t/7)) (cy v (t/7)); rw [ovE] at o
      --> o : pre p x y (ta v t) (cx v (t / 7)) (cy v (t / 7)) * vol (p + ta v t) = vol p * (ivol (ta v t) / gsden (dsq2 (x - cx v (t / 7)) (y - cy v (t / 7))) (1 / p + 1 / ta v t))
      rw [← mul_add, ← qFast h a]; generalize quadr _ _ _ _ = q; simp only [Lv.tk, Lv.ti, Lv.dd, Lv.ip]
      --> q : ℝ
      --> ⊢ vol p * (tc v t * ivol (ta v t) * (q / gsden (dsq2 (x - cx v (t / 7)) (y - cy v (t / 7))) (1 / p + 1 / ta v t))) = … * (vol (p + ta v t) * q)
      first | linear_combination tc v t*q*o | linear_combination -tc v t*q*o
  have ff : HI (fun z => vf v z*vf v z*gs p (pt x y) z) (vol p*Lv.sf v i j p x y) := by
    have e z := tri (fun s t => tc v s*tc v t*(gs (ta v s) (vc v (s/7)) z*gs (ta v t) (vc v (t/7)) z)) (fun _ _ => by ring) 21
    --> e : ∀ (z : Space), ∑ i ∈ range 21, ∑ j ∈ range (i + 1), ↑(if j = i then 1 else 2) * (tc v i * tc v j * (gs (ta v i) (vc v (i / 7)) z * gs (ta v j) (vc v (j / 7)) z)) = ∑ i ∈ range 21, ∑ j ∈ range 21, tc v i * tc v j * (gs (ta v i) (vc v (i / 7)) z * gs (ta v j) (vc v (j / 7)) z)
    simp only [vf, sms, ← e]; simp only [Lv.sf, itd, vc, sum_mul, mul_sum]; refine .sum _ fun s m => .sum _ fun t n => ?_
    --> s : ℕ;  m : s ∈ range 21;  t : ℕ;  n : t ∈ range (s + 1)
    --> ⊢ HI (fun z => ↑(if t = s then 1 else 2) * (tc v s * tc v t * (gs (ta v s) (pt (cx v (s / 7)) (cy v (s / 7))) z * gs (ta v t) (pt (cx v (t / 7)) (cy v (t / 7))) z)) * gs p (pt x y) z) (vol p * (Lv.sk v s t / gsden (if t / 7 = s / 7 then Lv.dd v i j p x y (s / 7) else dsq2 (x - Lv.sx v s t) (y - Lv.sy v s t)) (Lv.ip v i j p x y + Lv.si v s t)))
    have a := ta0 H hv m; have b := ta0 H hv (t := t) (by simp only [mem_range] at *; /-> a : 0 < ta v s;  mi : i < vi v 6;  mj : j < vi v 6;  m : s < 21;  n : t < s + 1  ⊢ t < 21 -/ omega)
    --> a : 0 < ta v s;  b : 0 < ta v t
    have d : (if t/7 = s/7 then Lv.dd v i j p x y (s/7) else dsq2 (x-Lv.sx v s t) (y-Lv.sy v s t)) = dsq2 (x-Lv.sx v s t) (y-Lv.sy v s t) := by
      have e c : mid (ta v s) c (ta v t) c = c := by rw [mid, ← add_mul]; /-> ⊢ (ta v s + ta v t) * c / (ta v s + ta v t) = c -/ exact mul_div_cancel_left₀ _ (add_pos a b).ne'
      refine ite_eq_right_iff.2 fun q => ?_; /-> q : t / 7 = s / 7  ⊢ Lv.dd v i j p x y (s / 7) = dsq2 (x - Lv.sx v s t) (y - Lv.sy v s t) -/ rw [Lv.dd, Lv.sx, Lv.sy, q, e, e]
    refine ((ovJ h (add_pos a b) x y (Lv.sx v s t) (Lv.sy v s t)).mul (Lv.sc v s t)).cg (fun z => ?_) (by rw [d]; simp only [Lv.sk, Lv.si, Lv.ip, Lv.sa]; /-> ⊢ vol p * (Lv.sc v s t * ivol (ta v s + ta v t) / gsden (dsq2 (x - Lv.sx v s t) (y - Lv.sy v s t)) (1 / p + 1 / (ta v s + ta v t))) = Lv.sc v s t * (vol p * (ivol (ta v s + ta v t) / gsden (dsq2 (x - Lv.sx v s t) (y - Lv.sy v s t)) (1 / p + 1 / (ta v s + ta v t)))) -/ ring)
    --> z : Space
    --> ⊢ … = Lv.sc v s t * (gs p (pt x y) z * gs (ta v s + ta v t) (pt (Lv.sx v s t) (Lv.sy v s t)) z)
    rw [gsM a b, Lv.sc, Lv.sx, Lv.sy]; ring
  have QQ : HI (fun z => vq v i z*vq v j z*gs p (pt x y) z) (vol p*(vQ v i p x y*vQ v j p x y+_)) := QQI h ..
  --> QQ : HI (fun z => vq v i z * vq v j z * gs p (pt x y) z) (vol p * (vQ v i p x y * vQ v j p x y + CQ (vt v) (kap v) (ba v i) (bx v i) (bw v i) (ba v j) (bx v j) (bw v j) x y (1 / (2 * p))))
  --> ⊢ (long)
  exact ⟨(gsI h _).mul _, (((Q j h x y).sub f1).mul (pS v i j)).cg (fun z => by ring) rfl,
    (((((((Q i h x y).add (Q j h x y)).mul (1/2)).sub ((gsI h (pt x y)).mul 0.00003)).sub F1).sub (((QQ.sub fQ).add ff).mul (1/Del v))).mul (pS v i j)).cg (fun z => by ring) (by simp only [ent, Lv.qi, Lv.qj]; ring)⟩
lemma vSN (c) : Nice (vS v (vi v 6) c) := Nice.sum (fun _ m => gsN (ba0 H hv m) _) c
lemma vTI (c : ℕ → ℝ) (X : ℕ → Space) : ∃ a, HI (fun z => vS v (vi v 6) c z*vA v c z+(vf v z-0.00003-vF v z)*vS v (vi v 6) c z^2-(Del v)⁻¹*vA v c z^2-∑ r ∈ range 3, ep (vi v r) 4*((‖z-X r‖^2)⁻¹*(vS v (vi v 6) c z*vh v r z)^2)) a ∧
    ∑ i ∈ range (vi v 6), ∑ j ∈ range (vi v 6), c i*c j*Lv.T v i j ≤ a := by
  let G r i := gs (Lv.ha v r i) (pt (Lv.hx v r i) (Lv.hy v r i))
  have h0 {r i} (m : r ∈ range 3) (n : i ∈ range (vi v 6)) : 0 < Lv.ha v r i := add_pos_of_pos_of_nonneg (ba0 H hv n) (ep0 H hv r 5 m)
  have A := HI.sum (range (vi v 6)) fun i m => HI.sum (range (i+1)) fun j n => have n : j ∈ range (vi v 6) := by simp only [mem_range] at *; /-> h0 : ∀ {r i : ℕ}, r < 3 → i < vi v 6 → 0 < Lv.ha v r i;  m : i < vi v 6;  n : j < i + 1  ⊢ j < vi v 6 -/ omega
    (((ents H hv m n).2.2.sub (HI.sum (range 3) fun r k => ((kinI (h0 k m) (h0 k n) (Lv.hx v r i) (Lv.hy v r i) (Lv.hx v r j) (Lv.hy v r j)).mul (Lv.hc v r i*Lv.hc v r j)).mul (4*ep (vi v r) 4))).mul (c i*c j)).mul (if j = i then 1 else 2 : ℕ)
  have N r (m : r ∈ range 3) := Nice.sum (F := G r) (fun i n => gsN (h0 m n) _) fun i => c i*Lv.hc v r i
  --> N : ∀ r ∈ range 3, Nice fun x => ∑ i ∈ range (vi v 6), c i * Lv.hc v r i * G r i x
  have e r (m : r ∈ range 3) z : vS v (vi v 6) c z*vh v r z = ∑ i ∈ range (vi v 6), c i*Lv.hc v r i*G r i z := by
    rw [vS, sum_mul]; refine sum_congr rfl fun i n => ?_
    --> i : ℕ;  n : i ∈ range (vi v 6)  ⊢ c i * vg v i z * vh v r z = c i * Lv.hc v r i * G r i z
    have := h0 m n; simp only [G, vg, vh, vc, Lv.hc, Lv.ha, Lv.hx, Lv.hy, gs, pre, mid, mul_assoc (c i), ← exp_add] at this ⊢
    --> this : 0 < ba v i + ep (vi v r) 5
    --> ⊢ c i * rexp (-ba v i * ‖z - pt (bx v i) (bw v i)‖ ^ 2 + -ep (vi v r) 5 * ‖z - pt (cx v r) (cy v r)‖ ^ 2) = c i * rexp (-(ba v i * ep (vi v r) 5 / (ba v i + ep (vi v r) 5)) * ((bx v i - cx v r) ^ 2 + (bw v i - cy v r) ^ 2) + -(ba v i + ep (vi v r) 5) * ‖z - pt ((ba v i * bx v i + ep (vi v r) 5 * cx v r) / (ba v i + ep (vi v r) 5)) ((ba v i * bw v i + ep (vi v r) 5 * cy v r) / (ba v i + ep (vi v r) 5))‖ ^ 2)
    congr 2; co; simp only [pt0,pt1,pt2]; field_simp; /-> ⊢ (-(ba v i * ((z.ofLp 0 - bx v i) ^ 2 + (z.ofLp 1 - bw v i) ^ 2 + (z.ofLp 2 - 0) ^ 2)) + -(ep (vi v r) 5 * ((z.ofLp 0 - cx v r) ^ 2 + (z.ofLp 1 - cy v r) ^ 2 + (z.ofLp 2 - 0) ^ 2))) * (ba v i + ep (vi v r) 5) = -(ba v i * ep (vi v r) 5 * …) + -((z.ofLp 0 * (ba v i + ep (vi v r) 5) - …) ^ 2 + (z.ofLp 1 * (ba v i + ep (vi v r) 5) - …) ^ 2 + (z.ofLp 2 - 0) ^ 2 * (ba v i + ep (vi v r) 5) ^ 2) -/ ring
  have B := HI.sum (range 3) fun r m => (((N r m).T.mul 4).sub (hi _ ((sg2c (X r)).int (N r m).f0.sq))).mul (ep (vi v r) 4)
  refine ⟨_, (A.add B).cg (fun z => ?_) rfl, le_add_of_le_of_nonneg (sum_le_sum fun i m => ?_) (sum_nonneg fun r m => mul_nonneg (ep0 H hv r 4 m) (sub_nonneg.2 (hardy (N r m) _)))⟩
  --> z : Space  ⊢ (long)
  · rw [tri]; swap; intro i j; simp only [sum_range_succ, sum_range_zero, real_inner_comm (gr (gs (Lv.ha v _ i) _) z)]; /-> i j : ℕ  ⊢ (long) -/ ring
    have g r (m : r ∈ range 3) : ‖gr (fun z => ∑ i ∈ range (vi v 6), c i*Lv.hc v r i*G r i z) z‖^2 = ∑ i ∈ range (vi v 6), ∑ j ∈ range (vi v 6), c i*Lv.hc v r i*(c j*Lv.hc v r j*⟪gr (G r i) z,gr (G r j) z⟫) := by
      rw [Nice.gsum (F := G r) fun i n => gsN (h0 m n) _, nsq, sum_inner]; simp only [inner_sum]; /-> ⊢ ∑ x ∈ range (vi v 6), ∑ i ∈ range (vi v 6), ⟪(c x * Lv.hc v r x) • gr (G r x) z, (c i * Lv.hc v r i) • gr (G r i) z⟫ = … -/ exact sum2 fun _ _ => by ex; /-> ⊢ c x✝ * Lv.hc v r x✝ * (c x✝¹ * Lv.hc v r x✝¹ * ⟪gr (G r x✝¹) z, gr (G r x✝) z⟫) = c x✝¹ * Lv.hc v r x✝¹ * (c x✝ * Lv.hc v r x✝ * ⟪gr (G r x✝¹) z, gr (G r x✝) z⟫) -/ ring
    simp only [sum_range_succ, sum_range_zero]
    rw [g 0 (by simp), g 1 (by simp), g 2 (by simp), ← e 0 (by simp), ← e 1 (by simp), ← e 2 (by simp)]
    have k (a b p q r x y z X Y Z : ℝ) (h : a = b+p*x+q*y+r*z) : a-(0+p*X+q*Y+r*Z) = b+(0+p*(x-X)+q*(y-Y)+r*(z-Z)) := by linarith
    apply k; rw [show vS v (vi v 6) c z*vA v c z = 1/2*(vS v (vi v 6) c z*vA v c z+vA v c z*vS v (vi v 6) c z) by ring]; simp only [sq, vS, vA, sms]; simp only [mul_sum, ← sum_add_distrib, ← sum_sub_distrib, G]; exact sum2 fun _ _ => by ring
  --> i : ℕ;  m : i ∈ range (vi v 6)
  --> ⊢ … ≤ ∑ i_1 ∈ range (i + 1), ↑(if i_1 = i then 1 else 2) * (c i * c i_1 * (Lv.en v i i_1 (ba v i + ba v i_1) (pX v i i_1) (pY v i i_1) - ∑ i_2 ∈ range 3, 4 * ep (vi v i_2) 4 * (Lv.hc v i_2 i * Lv.hc v i_2 i_1 * kin (Lv.ha v i_2 i) (Lv.hx v i_2 i) (Lv.hy v i_2 i) (Lv.ha v i_2 i_1) (Lv.hx v i_2 i_1) (Lv.hy v i_2 i_1))))
  · rw [← Finset.sum_subset (Finset.range_mono (Nat.succ_le_of_lt (mem_range.1 m))) fun j _ n => by rw [Lv.T, if_pos (by simpa using n), mul_zero]]
    --> ⊢ ∑ x ∈ range i.succ, c i * c x * Lv.T v i x ≤ …
    exact sum_le_sum fun j n => by rw [Lv.T, if_neg (by simpa using n)]; /-> j : ℕ;  n : j ∈ range i.succ  ⊢ (long) -/ exact le_of_eq (by ring)
set_option maxRecDepth 4000 in
theorem vertex0 {x : Space} (l : ‖x-vc v 0‖ ≤ ep (vi v 0) 0) (xa : ‖x‖ ≤ rp (vi v 3) 3) (n : Nice f) :
    vr v 2*∫ z, f z^2 ≤ PQ (kap v) x (pt (RN (vi v 5)) 0) f-0.91*vr v 4*TT f+vr v 3/vol (1/32)*(∫ z, gs (1/64) 0 z*f z)^2 := by
  obtain ⟨-, R, a1, a2, a3, a4, s0, s1, s2, tb, -, -, D01, P⟩ := H.2.2.2.2.1 v hv
  --> R : ∀ r < 2, vi v (r + 3) < nc ∧ ep (vi v r) 2 = rp (vi v (r + 3)) 4 ∧ ep (vi v r) 3 = rp (vi v (r + 3)) 5
  --> a1 : rp (vi v 3) 2 = rp (vi v 3) 3;  a2 : rp (vi v 4) 1 = 1;  a3 : rL (vi v 4) 1 = 0
  --> a4 : ep (vi v 2) 3 = 0;  s0 : ep (vi v 0) 6 = 1;  s1 : ep (vi v 1) 6 = 1;  s2 : ep (vi v 2) 6 = -1
  --> tb : tbase (vi v 3) (ep (vi v 0) 0) + tbase (vi v 4) 0 + 4 * ep (vi v 2) 2 ≤ vt v
  --> D01 : 0 < min (Del v) (Delmax v - Del v);  P : 0 < vert v
  obtain ⟨D0, Dmx⟩ := lt_min_iff.1 D01; clear D01
  --> D0 : 0 < Del v;  Dmx : 0 < Delmax v - Del v
  obtain ⟨c3, x2, x3⟩ := R 0 (by simp); obtain ⟨c4, y2, y3⟩ := R 1 (by simp); simp only [Nat.reduceAdd] at c3 c4 x2 x3 y2 y3
  --> c3 : vi v 3 < nc;  x2 : ep (vi v 0) 2 = rp (vi v 3) 4;  x3 : ep (vi v 0) 3 = rp (vi v 3) 5
  --> c4 : vi v 4 < nc;  y2 : ep (vi v 1) 2 = rp (vi v 4) 4;  y3 : ep (vi v 1) 3 = rp (vi v 4) 5
  obtain ⟨c, hc⟩ : ∃ c : ℕ → ℝ, ∀ k, ∫ z, vg v k z*f z = c k := ⟨_, fun _ => rfl⟩
  let γ j := ∑ k ∈ range 4, vC k j v*c k
  let μ j := ∑ k ∈ range 4, vM k j v*c k
  let δ q := c q-∑ j ∈ range (vi v 6), γ j*mS v q j
  have p := vSN H hv γ
  --> p : Nice (vS v (vi v 6) γ)
  obtain ⟨χ, m, e0, e1⟩ : ∃ χ, Nice χ ∧ (∀ z, f z = vS v (vi v 6) γ z+χ z) ∧ ∀ z, gr f z = gr (vS v (vi v 6) γ) z+gr χ z := ⟨_, n.lin p 1 (-1), by simp, fun z => by rw [n.glin p]; /-> z : Space  ⊢ gr f z = gr (vS v (vi v 6) γ) z + (1 • gr f z + -1 • gr (vS v (vi v 6) γ) z) -/ simp⟩
  have dl q (k : q ∈ range 4) : HI (fun z => vg v q z*χ z) (δ q) := ((hi (fun z => vg v q z*f z) ((gsD (ba0 H hv (r4 H hv k)) _).pol.sg.int n.f0)).sub (HI.sum _ fun j n => (ents H hv (r4 H hv k) n).1.mul (γ j))).cg
    (fun z => by simp only [mul_left_comm _ (vg v q z), ← mul_sum, e0, vS]; ring) (by rw [hc])
  obtain ⟨a, T, Ta⟩ := vTI H hv γ fun r => if r = 0 then x else vc v r
  --> a : ℝ
  --> T : HI (fun z => vS v (vi v 6) γ z * vA v γ z + (vf v z - 3e-5 - vF v z) * vS v (vi v 6) γ z ^ 2 - (Del v)⁻¹ * vA v γ z ^ 2 - ∑ r ∈ range 3, ep (vi v r) 4 * ((‖z - if r = 0 then x else vc v r‖ ^ 2)⁻¹ * (vS v (vi v 6) γ z * vh v r z) ^ 2)) a
  --> Ta : ∑ i ∈ range (vi v 6), ∑ j ∈ range (vi v 6), γ i * γ j * Lv.T v i j ≤ a
  have I1 := HI.sum (range 4) fun q k => HI.sum _ fun j n => (ents H hv (r4 H hv k) n).2.1.mul (μ q*γ j)
  --> I1 : HI (fun x => ∑ i ∈ range 4, ∑ i_1 ∈ range (vi v 6), μ i * γ i_1 * (vg v i x * ((vq v i_1 x - vf v x) * vg v i_1 x))) (∑ i ∈ range 4, ∑ i_1 ∈ range (vi v 6), μ i * γ i_1 * mA v i i_1)
  have I2 := HI.sum (range 4) fun q k => HI.sum (range 4) fun j n => (ents H hv (r4 H hv k) (r4 H hv n)).1.mul (μ q*μ j)
  --> I2 : HI (fun x => ∑ i ∈ range 4, ∑ i_1 ∈ range 4, μ i * μ i_1 * (vg v i x * vg v i_1 x)) (∑ i ∈ range 4, ∑ i_1 ∈ range 4, μ i * μ i_1 * mS v i i_1)
  have I1 := I1.cg (g := fun z => vS v 4 μ z*vA v γ z) (fun z => sms ..) rfl
  --> I1 : HI (fun z => vS v 4 μ z * vA v γ z) (∑ i ∈ range 4, ∑ i_1 ∈ range (vi v 6), μ i * γ i_1 * mA v i i_1)
  have I2 := I2.cg (g := fun z => vS v 4 μ z*vS v 4 μ z) (fun z => sms ..) rfl
  --> I2 : HI (fun z => vS v 4 μ z * vS v 4 μ z) (∑ i ∈ range 4, ∑ i_1 ∈ range 4, μ i * μ i_1 * mS v i i_1)
  have I3 := (HI.sum _ fun q k => (dl q k).mul (μ q)).cg (g := fun z => vS v 4 μ z*χ z) (fun z => by simp only [vS, sum_mul, mul_assoc]) rfl
  --> I3 : HI (fun z => vS v 4 μ z * χ z) (∑ i ∈ range 4, μ i * δ i)
  have K {g} (n : Nice g) : HI (fun z => kf (vt v) (kap v) z (gr (vS v (vi v 6) γ) z) (gr g z)-g z*(vA v γ z+(vf v z+vr v 2)*vS v (vi v 6) γ z)) 0 :=
    (HI.sum _ fun j m => (kibp (ba0 H hv m) (vt v) (kap v) (pt (bx v j) (bw v j)) n).mul (γ j)).cg (fun z => by
      --> g : Space → ℝ;  n : Nice g;  z : Space
      --> ⊢ kf (vt v) (kap v) z (gr (vS v (vi v 6) γ) z) (gr g z) - g z * (vA v γ z + (vf v z + vr v 2) * vS v (vi v 6) γ z) = ∑ i ∈ range (vi v 6), γ i * (kf (vt v) (kap v) z (gr (gs (ba v i) (pt (bx v i) (bw v i))) z) (gr g z) - Qp (vt v) (kap v) (ba v i) (pt (bx v i) (bw v i)) z * gs (ba v i) (pt (bx v i) (bw v i)) z * g z)
      unfold vS; rw [Nice.gsum (F := vg v) fun _ m => gsN (ba0 H hv m) _]
      --> ⊢ kf (vt v) (kap v) z (∑ i ∈ range (vi v 6), γ i • gr (vg v i) z) (gr g z) - g z * (vA v γ z + (vf v z + vr v 2) * ∑ i ∈ range (vi v 6), γ i * vg v i z) = …
      simp only [kf, vA, vq, vg, sum_inner, inner_sum, mul_sum, sum_mul, ← sum_add_distrib, ← sum_sub_distrib]; exact sum_congr rfl fun _ _ => by ex; ring) (by simp)
  have B1 := base1 H c3 l m; have B2 := base1 H c4 (x := vc v 1) (v := vc v 1) (h := 0) (by simp) m
  --> B1 : 0 ≤ (tbase (vi v 3) (ep (vi v 0) 0) * TT χ + ∫ (z : Space), (ebase (vi v 3) - NN (vi v 3) ‖z - x‖ / ‖z - x‖) * χ z ^ 2) + ∑ k ∈ range 2, 22 * rL (vi v 3) k * (∫ (z : Space), gs (ral (vi v 3) k) (vc v 0) z * χ z) ^ 2
  --> B2 : 0 ≤ (tbase (vi v 4) 0 * TT χ + ∫ (z : Space), (ebase (vi v 4) - NN (vi v 4) ‖z - vc v 1‖ / ‖z - vc v 1‖) * χ z ^ 2) + ∑ k ∈ range 2, 22 * rL (vi v 4) k * (∫ (z : Space), gs (ral (vi v 4) k) (vc v 1) z * χ z) ^ 2
  have B3 := mul_le_mul_of_nonneg_left (hardy m (vc v 2)) (ep0 H hv 2 2)
  --> B3 : ep (vi v 2) 2 * ∫ (x : Space), (‖x - vc v 2‖ ^ 2)⁻¹ * χ x ^ 2 ≤ ep (vi v 2) 2 * (4 * TT χ)
  have p1 := (NNpol H c3).shift x; have p2 := (NNpol H c4).shift (vc v 1)
  --> p1 : Pol fun x_1 => NN (vi v 3) ‖x_1 - x‖;  p2 : Pol fun x => NN (vi v 4) ‖x - vc v 1‖
  have v2 : vc v 2 = 0 := pt00
  have Z := (((((((((T.add (I1.mul (2/Del v))).sub (I2.mul (1/Del v))).add (I3.mul 2)).add (K p)).add ((K m).mul 2)).add (m.T.mul (vt v))).add (hi fun z => (ebase (vi v 3)-NN (vi v 3) ‖z-x‖/‖z-x‖)*χ z^2)).add
    (hi fun z => (ebase (vi v 4)-NN (vi v 4) ‖z-vc v 1‖/‖z-vc v 1‖)*χ z^2)).sub ((hi fun z => (‖z-vc v 2‖^2)⁻¹*χ z^2).mul (ep (vi v 2) 2))).lea ((((n.P (kap v) x (vc v 1)).sub (n.T.mul (0.91*vr v 4))).cg (g := fun z => kf (vt v) (kap v) z (gr f z) (gr f z)+Vp x (vc v 1) z*f z^2) (fun z => by rw [kfE, kfE, vt]; ring) rfl).sub ((hi fun z => f z^2).mul (vr v 2))) (by
      filter_upwards [aene x, aene (vc v 1), aene (vc v 2)] with z z0 z1 z2
      --> z : Space;  z0 : z - x ≠ 0;  z1 : z - vc v 1 ≠ 0;  z2 : z - vc v 2 ≠ 0  ⊢ (long)
      rw [← norm_pos_iff] at z0 z1 z2
      --> z0 : 0 < ‖z - x‖;  z1 : 0 < ‖z - vc v 1‖;  z2 : 0 < ‖z - vc v 2‖  ⊢ (long)
      have E r (m : r ∈ range 3) x (z0 : 0 < ‖z-x‖) (l : ‖x-vc v r‖ ≤ ep (vi v r) 0) := envp (by have := ep0 H hv r 2 m; have := ep0 H hv r 3 m; have := (H.2.2.2.1 _ (viE H hv m)).2.1; positivity)
        (envl H (viE H hv m) z0 (norm_nonneg (z-vc v r)) ((abs_norm_sub_norm_le _ _).trans (by rwa [sub_sub_sub_cancel_left, norm_sub_rev]))) (vS v (vi v 6) γ z) (χ z)
      have E0 := E 0 (by simp) x z0 l; have E1 := E 1 (by simp) _ z1 (by simpa using ep0 H hv 1 0); have E2 := E 2 (by simp) _ z2 (by simpa using ep0 H hv 2 0)
      have eh r : exp (-(2*ep (vi v r) 5)*‖z-vc v r‖^2) = vh v r z^2 := by rw [vh, gs, ← exp_nat_mul]; /-> ⊢ rexp (-(2 * ep (vi v r) 5) * ‖z - vc v r‖ ^ 2) = rexp (↑2 * (-ep (vi v r) 5 * ‖z - vc v r‖ ^ 2)) -/ ring_nf
      have ef : vf v z = ∑ r ∈ range 3, ∑ k ∈ range 7, fc (vi v r) k*exp (-fa (vi v r) k*‖z-vc v r‖^2) := by simp only [vf, sum_range_succ, sum_range_zero, tc, ta, gs, Nat.reduceDiv, Nat.reduceMod, zero_add, add_assoc]
      have k0 : 0 ≤ kap v*(‖z‖^2*‖gr χ z‖^2-⟪z,gr χ z⟫^2) := mul_nonneg (by unfold kap; positivity) (sub_nonneg.2 (cs3 _ _))
      have k1 (p q : Space) : kf (vt v) (kap v) z (p+q) (p+q) = kf (vt v) (kap v) z p p+2*kf (vt v) (kap v) z p q+kf (vt v) (kap v) z q q := by unfold kf; co; ring
      have n1 : ‖z-x‖⁻¹-‖z‖⁻¹+ep (vi v 0) 2/(‖z-x‖*(‖z-x‖+ep (vi v 0) 3)) ≤ NN (vi v 3) ‖z-x‖/‖z-x‖ := by
        have := rp0 H c3 3; have := rp0 H c3 5
        --> this✝ : 0 ≤ rp (vi v 3) 3;  this : 0 ≤ rp (vi v 3) 5
        have : (‖z-x‖+rp (vi v 3) 3)⁻¹ ≤ ‖z‖⁻¹ := inv_anti₀ (by simpa [v2] using z2) (by linarith only [xa, norm_sub_norm_le z x])
        grw [NN, ← rp0 H c3 1, ← this, a1, x2, x3]; /-> ⊢ ‖z - x‖⁻¹ - (‖z - x‖ + rp (vi v 3) 3)⁻¹ + rp (vi v 3) 4 / (‖z - x‖ * (‖z - x‖ + rp (vi v 3) 5)) ≤ (0 + rp (vi v 3) 3 / (‖z - x‖ + rp (vi v 3) 3) + rp (vi v 3) 4 / (‖z - x‖ + rp (vi v 3) 5)) / ‖z - x‖ -/ exact le_of_eq (by field_simp; /-> ⊢ (‖z - x‖ + rp (vi v 3) 3 - ‖z - x‖) * (‖z - x‖ + rp (vi v 3) 5) + (‖z - x‖ + rp (vi v 3) 3) * rp (vi v 3) 4 = (‖z - x‖ + rp (vi v 3) 5) * ((‖z - x‖ + rp (vi v 3) 3) * 0 + rp (vi v 3) 3) + (‖z - x‖ + rp (vi v 3) 3) * rp (vi v 3) 4 -/ ring)
      have n2 : ‖z-vc v 1‖⁻¹+ep (vi v 1) 2/(‖z-vc v 1‖*(‖z-vc v 1‖+ep (vi v 1) 3)) ≤ NN (vi v 4) ‖z-vc v 1‖/‖z-vc v 1‖ := by
        have := rp0 H c4 3; have := rp0 H c4 5
        --> this✝ : 0 ≤ rp (vi v 4) 3;  this : 0 ≤ rp (vi v 4) 5
        grw [NN, ← rp0 H c4 2, a2, y2, y3]; /-> ⊢ ‖z - vc v 1‖⁻¹ + rp (vi v 4) 4 / (‖z - vc v 1‖ * (‖z - vc v 1‖ + rp (vi v 4) 5)) ≤ (1 + 0 / (‖z - vc v 1‖ + rp (vi v 4) 3) + rp (vi v 4) 4 / (‖z - vc v 1‖ + rp (vi v 4) 5)) / ‖z - vc v 1‖ -/ exact le_of_eq (by field_simp; /-> ⊢ (‖z - vc v 1‖ + rp (vi v 4) 5 + rp (vi v 4) 4) * (‖z - vc v 1‖ + rp (vi v 4) 3) = (‖z - vc v 1‖ + rp (vi v 4) 5) * (‖z - vc v 1‖ + rp (vi v 4) 3 + 0) + rp (vi v 4) 4 * (‖z - vc v 1‖ + rp (vi v 4) 3) -/ ring)
      have s3 (f : ℕ → ℝ) : ∑ r ∈ range 3, f r = f 0+f 1+f 2 := by simp [sum_range_succ]
      rw [e0, e1, k1, kfE _ _ _ (gr χ z), ef]; rw [eh] at E0 E1 E2; simp only [vF, s3, gs, Vp, v2, sub_zero, s0, s1, s2, a4, add_zero, if_true, one_ne_zero, OfNat.ofNat_ne_zero, if_false] at E0 E1 E2 ⊢
      --> E0 : 1 / ‖z - x‖ * vS v (vi v 6) γ z ^ 2 + 2 * (1 / ‖z - x‖ - ∑ k ∈ range 7, fc (vi v 0) k * rexp (-fa (vi v 0) k * ‖z - vc v 0‖ ^ 2)) * vS v (vi v 6) γ z * χ z ≤ (∑ k ∈ range 48, Fc (vi v 0) k * rexp (-Fa (vi v 0) k * ‖z - vc v 0‖ ^ 2) + 1e-5 + ep (vi v 0) 4 * vh v 0 z ^ 2 / ‖z - x‖ ^ 2) * vS v (vi v 6) γ z ^ 2 + (ep (vi v 0) 1 + ep (vi v 0) 2 / (‖z - x‖ * (‖z - x‖ + ep (vi v 0) 3))) * χ z ^ 2
      --> E1 : 1 / ‖z - vc v 1‖ * vS v (vi v 6) γ z ^ 2 + 2 * (1 / ‖z - vc v 1‖ - ∑ k ∈ range 7, fc (vi v 1) k * rexp (-fa (vi v 1) k * ‖z - vc v 1‖ ^ 2)) * vS v (vi v 6) γ z * χ z ≤ (∑ k ∈ range 48, Fc (vi v 1) k * rexp (-Fa (vi v 1) k * ‖z - vc v 1‖ ^ 2) + 1e-5 + ep (vi v 1) 4 * vh v 1 z ^ 2 / ‖z - vc v 1‖ ^ 2) * vS v (vi v 6) γ z ^ 2 + (ep (vi v 1) 1 + ep (vi v 1) 2 / (‖z - vc v 1‖ * (‖z - vc v 1‖ + ep (vi v 1) 3))) * χ z ^ 2
      --> E2 : -1 / ‖z‖ * vS v (vi v 6) γ z ^ 2 + 2 * (-1 / ‖z‖ - ∑ x ∈ range 7, fc (vi v 2) x * rexp (-fa (vi v 2) x * ‖z‖ ^ 2)) * vS v (vi v 6) γ z * χ z ≤ (∑ x ∈ range 48, Fc (vi v 2) x * rexp (-Fa (vi v 2) x * ‖z‖ ^ 2) + 1e-5 + ep (vi v 2) 4 * vh v 2 z ^ 2 / ‖z‖ ^ 2) * vS v (vi v 6) γ z ^ 2 + (ep (vi v 2) 1 + ep (vi v 2) 2 / (‖z‖ * ‖z‖)) * χ z ^ 2
      --> ⊢ (long)
      have eD : Del v ≤ -vr v 2-ebase (vi v 3)-ebase (vi v 4)-(ep (vi v 0) 1+ep (vi v 1) 1+ep (vi v 2) 1) := by rw [Delmax, s3] at Dmx; /-> Dmx : 0 < -vr v 2 - ebase (vi v 3) - ebase (vi v 4) - (ep (vi v 0) 1 + ep (vi v 1) 1 + ep (vi v 2) 1) - Del v -/ exact (sub_pos.1 Dmx).le
      linear_combination E0+E1+E2+k0+χ z^2*(n1+n2)+(Del v)⁻¹*sq_nonneg (vA v γ z-vS v 4 μ z+Del v*χ z)+(2*(vA v γ z-vS v 4 μ z)*χ z+Del v*χ z^2)*mul_inv_cancel₀ D0.ne'
        +χ z^2*eD)
  have d1 : ∫ z, gs (ral (vi v 3) 0) (vc v 0) z*χ z = _ := (dl 1 (by simp)).e
  --> d1 : ∫ (z : Space), gs (ral (vi v 3) 0) (vc v 0) z * χ z = δ 1
  have d2 : ∫ z, gs (ral (vi v 3) 1) (vc v 0) z*χ z = _ := (dl 2 (by simp)).e
  --> d2 : ∫ (z : Space), gs (ral (vi v 3) 1) (vc v 0) z * χ z = δ 2
  have d3 : ∫ z, gs (ral (vi v 4) 0) (vc v 1) z*χ z = _ := (dl 3 (by simp)).e
  --> d3 : ∫ (z : Space), gs (ral (vi v 4) 0) (vc v 1) z * χ z = δ 3
  have d0 : ∫ z, gs (1/64) (pt 0 0) z*f z = _ := hc 0
  --> d0 : ∫ (z : Space), gs (1 / 64) (pt 0 0) z * f z = c 0
  rw [pt00] at d0; rw [d0, show pt (RN (vi v 5)) 0 = vc v 1 from rfl]
  --> d0 : ∫ (z : Space), gs (1 / 64) 0 z * f z = c 0
  --> ⊢ vr v 2 * ∫ (z : Space), f z ^ 2 ≤ PQ (kap v) x (vc v 1) f - 0.91 * vr v 4 * TT f + vr v 3 / vol (1 / 32) * c 0 ^ 2
  rw [vertE] at P; have P := pd4p P (c 0) (c 1) (c 2) (c 3)
  --> P✝ : 0 < pd4 (Lv.M v 0 0 + vr v 3 / vol (1 / 32)) (Lv.M v 0 1 + Lv.M v 1 0) (Lv.M v 0 2 + Lv.M v 2 0) (Lv.M v 0 3 + Lv.M v 3 0) (Lv.M v 1 1) (Lv.M v 1 2 + Lv.M v 2 1) (Lv.M v 1 3 + Lv.M v 3 1) (Lv.M v 2 2) (Lv.M v 2 3 + Lv.M v 3 2) (Lv.M v 3 3)
  --> P : 0 ≤ (Lv.M v 0 0 + vr v 3 / vol (1 / 32)) * c 0 ^ 2 + (Lv.M v 0 1 + Lv.M v 1 0) * c 0 * c 1 + (Lv.M v 0 2 + Lv.M v 2 0) * c 0 * c 2 + (Lv.M v 0 3 + Lv.M v 3 0) * c 0 * c 3 + Lv.M v 1 1 * c 1 ^ 2 + (Lv.M v 1 2 + Lv.M v 2 1) * c 1 * c 2 + (Lv.M v 1 3 + Lv.M v 3 1) * c 1 * c 3 + Lv.M v 2 2 * c 2 ^ 2 + (Lv.M v 2 3 + Lv.M v 3 2) * c 2 * c 3 + Lv.M v 3 3 * c 3 ^ 2
  have s4 (f : ℕ → ℝ) : ∑ r ∈ range 4, f r = f 0+f 1+f 2+f 3 := by simp [sum_range_succ]
  have g1 (u : ℕ → ℝ) : ∑ j ∈ range (vi v 6), γ j*u j = ∑ k ∈ range 4, c k*∑ j ∈ range (vi v 6), u j*vC k j v := by
    simp only [γ, s4, mul_sum, ← sum_add_distrib]; /-> ⊢ ∑ x ∈ range (vi v 6), (vC 0 x v * c 0 + vC 1 x v * c 1 + vC 2 x v * c 2 + vC 3 x v * c 3) * u x = ∑ x ∈ range (vi v 6), (c 0 * (u x * vC 0 x v) + c 1 * (u x * vC 1 x v) + c 2 * (u x * vC 2 x v) + c 3 * (u x * vC 3 x v)) -/ exact sum_congr rfl fun _ _ => by ring
  have g2 : ∑ i ∈ range (vi v 6), ∑ j ∈ range (vi v 6), γ i*γ j*Lv.T v i j = ∑ k ∈ range 4, ∑ l ∈ range 4, c k*c l*∑ i ∈ range (vi v 6), vC k i v*Lv.TC v i l := by
    simp only [γ, s4, Lv.TC, mul_sum, ← sum_add_distrib]; exact sum2 fun _ _ => by ring
  rw [g2] at Ta; simp only [δ, mul_assoc (μ _) (γ _), ← mul_sum, g1] at Z d1 d2 d3
  --> Ta : ∑ k ∈ range 4, ∑ l ∈ range 4, c k * c l * ∑ i ∈ range (vi v 6), vC k i v * Lv.TC v i l ≤ a
  --> d1 : … = c 1 - ∑ k ∈ range 4, c k * ∑ j ∈ range (vi v 6), mS v 1 j * vC k j v
  --> d2 : … = c 2 - ∑ k ∈ range 4, c k * ∑ j ∈ range (vi v 6), mS v 2 j * vC k j v
  --> d3 : … = c 3 - ∑ k ∈ range 4, c k * ∑ j ∈ range (vi v 6), mS v 3 j * vC k j v
  simp only [sum_range_succ, sum_range_zero, d1, d2, d3, a3] at B1 B2
  --> B2 : 0 ≤ … + (0 + 22 * rL (vi v 4) 0 * (c 3 - (0 + c 0 * ∑ j ∈ range (vi v 6), mS v 3 j * vC 0 j v + c 1 * ∑ j ∈ range (vi v 6), mS v 3 j * vC 1 j v + c 2 * ∑ j ∈ range (vi v 6), mS v 3 j * vC 2 j v + c 3 * ∑ j ∈ range (vi v 6), mS v 3 j * vC 3 j v)) ^ 2 + 22 * 0 * (∫ (z : Space), gs (ral (vi v 4) 1) (vc v 1) z * χ z) ^ 2)
  simp only [μ, Lv.M, Lv.U, Lv.D, Lv.A, Lv.S, La, s4, Nat.reduceEqDiff, ↓reduceIte, Nat.reduceSub, Nat.cast_one, Nat.cast_zero, one_ne_zero, zero_ne_one] at P Z Ta
  linear_combination Z+Ta+P+B1+B2+B3+mul_le_mul_of_nonneg_right tb (TT0 χ)
end Z
end
end
section
open MeasureTheory Filter Topology Real
open scoped RealInnerProductSpace
noncomputable section
set_option maxHeartbeats 300000
namespace Z
open Numerics
open Finset (range mem_range sum_range_succ sum_range_zero sum_congr mul_sum sum_mul sum_add_distrib sum_sub_distrib sum_le_sum sum_nonneg sum_comm)
theorem ka0 (x y) : 0 ≤ ka x y := by unfold ka; /-> ⊢ 0 ≤ 1 / (2 * (‖x‖ ^ 2 + ‖y‖ ^ 2)) -/ positivity
theorem hy2 (r s) : hy r s^2 = r^2+s^2 := sq_sqrt (by positivity)
theorem hyc (r s) : hy r s = hy s r := by simp [hy, add_comm]
theorem hyle (r s) : s ≤ hy r s := le_sqrt_of_sq_le (by nlinarith)
theorem czb (x y) : -1 ≤ cz x y ∧ cz x y ≤ 1 := abs_le.1 ((abs_real_inner_le_norm _ _).trans (mul_le_one₀ (unle _) (norm_nonneg _) (unle _)))
theorem czE (x y : Space) : ⟪x,y⟫ = ‖x‖*‖y‖*cz x y := by
  conv_lhs => rw [← unsm x, ← unsm y]
  --> ⊢ ⟪‖x‖ • un x, ‖y‖ • un y⟫ = ‖x‖ * ‖y‖ * cz x y
  rw [real_inner_smul_left, real_inner_smul_right, cz, mul_assoc]
theorem lawc (x y : Space) : ‖x-y‖^2 = (‖x‖-‖y‖)^2+2*‖x‖*‖y‖*(1-cz x y) := by rw [norm_sub_sq_real, czE]; /-> ⊢ ‖x‖ ^ 2 - 2 * (‖x‖ * ‖y‖ * cz x y) + ‖y‖ ^ 2 = (‖x‖ - ‖y‖) ^ 2 + 2 * ‖x‖ * ‖y‖ * (1 - cz x y) -/ ring
theorem mu0 : 0 < mu ∧ 0 < 1-mu := by norm_num [mu]
section
variable {f d : Space → ℝ} {F : Space → Space} {x y : Space} {k E : ℝ}
lemma pB (h : Dv F d) (n : Nice f) (l : ∀ᵐ z, ∀ a p, E*a^2 ≤ kf tp k z p p+Vp x y z*a^2+(d z*a^2+2*a*⟪F z,p⟫)) : E*∫ z, f z^2 ≤ PQ k x y f := by
  have := ((hi fun z => f z^2).mul E).lea ((n.P k x y).add (h.sq n)) (l.mono fun z h => h _ _)
  --> this : E * ∫ (x : Space), f x ^ 2 ≤ PQ k x y f + 0
  linarith
lemma crudeA {m c a b R g : ℝ} (m0 : 0 < m) (c0 : 0 ≤ c) (a0 : 0 < a) (b0 : 0 < b) (R0 : 0 < R) (h : R^2 = (a-b)^2+2*a*b*(1-g)) (g0 : -1 ≤ g) (g1 : g ≤ 1)
    (e1 : 2*c/R+2*m*(1-c)^2 ≤ E) (e2 : 6*c/R+2*m*c^2 ≤ E) :
    c*((a+b-R)/(a*b))+3*c*(1-g)/R+m*((1-c)^2*(1+g)+c^2*((a-b)^2/R^2)*(1-g)) ≤ E := by
  have p : 0 ≤ 1-g := by linarith
  have q : 0 ≤ 1+g := by linarith
  have A : (a+b-R)/(a*b) ≤ (1+g)/R := by rw [div_le_div_iff₀ (by positivity) R0]; /-> ⊢ (a + b - R) * R ≤ (1 + g) * (a * b) -/ linarith [sq_nonneg (a+b-R)]
  have B : (a-b)^2/R^2 ≤ 1 := by rw [div_le_one (by positivity), h]; /-> ⊢ (a - b) ^ 2 ≤ (a - b) ^ 2 + 2 * a * b * (1 - g) -/ exact le_add_of_nonneg_right (by positivity)
  grw [A, B]; /-> ⊢ c * ((1 + g) / R) + 3 * c * (1 - g) / R + m * ((1 - c) ^ 2 * (1 + g) + c ^ 2 * 1 * (1 - g)) ≤ E -/ linear_combination (1+g)/2*e1+(1-g)/2*e2
lemma crude0 (n : Nice f) (k0 : 0 ≤ k) (z : x-y ≠ 0) {c : ℝ} (c0 : 0 ≤ c) (e1 : 2*c/‖x-y‖+2*mp*(1-c)^2 ≤ E) (e2 : 6*c/‖x-y‖+2*mp*c^2 ≤ E) : -E*∫ z, f z^2 ≤ PQ k x y f := by
  have R0 := norm_pos_iff.2 z; have m0 : 0 < mp := by norm_num [mp]
  --> R0 : 0 < ‖x - y‖
  have D := (Gr.norm x).add ((Gr.norm y).aff 0 (-1))
  --> D : Gr (fun x_1 => ‖x_1 - x‖ + (0 + -1 * ‖x_1 - y‖)) fun x_1 => un (x_1 - x) + -1 • un (x_1 - y)
  refine pB (((D.aff ((1-c)/2) (-c/2/‖x-y‖)).smul (Dv.un x)).add ((D.aff ((1-c)/2) (c/2/‖x-y‖)).smul (Dv.un y))) n ?_
  filter_upwards [aene x, aene y] with z zx zy a p
  --> z : Space;  zx : z - x ≠ 0;  zy : z - y ≠ 0;  a : ℝ;  p : Space  ⊢ (long)
  have L := lawc (z-x) (z-y); rw [sub_sub_sub_cancel_left, norm_sub_rev] at L
  --> L : ‖x - y‖ ^ 2 = (‖z - x‖ - ‖z - y‖) ^ 2 + 2 * ‖z - x‖ * ‖z - y‖ * (1 - cz (z - x) (z - y))
  --> ⊢ (long)
  have a0 := norm_pos_iff.2 zx; have b0 := norm_pos_iff.2 zy
  --> a0 : 0 < ‖z - x‖;  b0 : 0 < ‖z - y‖  ⊢ (long)
  have A := crudeA m0 c0 a0 b0 R0 L (czb _ _).1 (czb _ _).2 e1 e2
  --> A : c * ((‖z - x‖ + ‖z - y‖ - ‖x - y‖) / (‖z - x‖ * ‖z - y‖)) + 3 * c * (1 - cz (z - x) (z - y)) / ‖x - y‖ + mp * ((1 - c) ^ 2 * (1 + cz (z - x) (z - y)) + c ^ 2 * ((‖z - x‖ - ‖z - y‖) ^ 2 / ‖x - y‖ ^ 2) * (1 - cz (z - x) (z - y))) ≤ E
  --> ⊢ (long)
  have S := sqv (2*mp*a) (((1-c)/2-c/2/‖x-y‖*(‖z-x‖-‖z-y‖))•un (z-x)+((1-c)/2+c/2/‖x-y‖*(‖z-x‖-‖z-y‖))•un (z-y)) p
  have g : ⟪un (z-x),un (z-y)⟫ = cz (z-x) (z-y) := rfl
  have g' := (real_inner_comm _ _).trans g
  --> g' : ⟪un (z - y), un (z - x)⟫ = cz (z - x) (z - y)  ⊢ (long)
  simp only [kfE, Vp, tp, inner_add_left, inner_add_right, real_inner_smul_left, real_inner_smul_right, unun zx, unun zy, g, g'] at S ⊢
  have G : cz (z-x) (z-y) = 1-(‖x-y‖^2-(‖z-x‖-‖z-y‖)^2)/(2*‖z-x‖*‖z-y‖) := by rw [L]; field_simp; /-> ⊢ cz (z - x) (z - y) * ‖z - x‖ * ‖z - y‖ * 2 = ‖z - x‖ * ‖z - y‖ * 2 - ((‖z - x‖ - ‖z - y‖) ^ 2 + ‖z - x‖ * ‖z - y‖ * 2 * (1 - cz (z - x) (z - y)) - (‖z - x‖ - ‖z - y‖) ^ 2) -/ ring
  rw [← sub_nonneg] at A ⊢
  --> A : 0 ≤ E - (c * ((‖z - x‖ + ‖z - y‖ - ‖x - y‖) / (‖z - x‖ * ‖z - y‖)) + 3 * c * (1 - cz (z - x) (z - y)) / ‖x - y‖ + mp * ((1 - c) ^ 2 * (1 + cz (z - x) (z - y)) + c ^ 2 * ((‖z - x‖ - ‖z - y‖) ^ 2 / ‖x - y‖ ^ 2) * (1 - cz (z - x) (z - y))))
  --> ⊢ (long)
  refine (add_nonneg (add_nonneg (mul_nonneg A (sq_nonneg a)) (div_nonneg S (show 0 ≤ 2*mp by positivity))) (add_nonneg (mul_nonneg k0 (sub_nonneg.2 (cs3 z p))) (show 0 ≤ ‖z‖⁻¹*a^2 by positivity))).trans_eq ?_
  rw [G]; generalize ‖z‖⁻¹ = u; field_simp; /-> u : ℝ  ⊢ (long) -/ ring
lemma crude1 (n : Nice f) (k0 : 0 ≤ k) (z : x-y ≠ 0) (e : 2*mp ≤ E ∨ mp/2+2/‖x-y‖ ≤ E ∨ 0.75*mp+1/‖x-y‖ ≤ E) : -E*∫ z, f z^2 ≤ PQ k x y f := by
  have R0 := norm_pos_iff.2 z; have m0 : 0 < mp := by norm_num [mp]
  --> R0 : 0 < ‖x - y‖
  rcases e with e | e; /-> e : 2 * mp ≤ E -/ exact crude0 n k0 z le_rfl (by simpa) (by simp; /-> ⊢ 0 ≤ E -/ linarith)
  --> e : mp / 2 + 2 / ‖x - y‖ ≤ E ∨ 0.75 * mp + 1 / ‖x - y‖ ≤ E
  obtain ⟨u, h⟩ : ∃ u, u = 1/(mp*‖x-y‖+1) := ⟨_, rfl⟩
  have u0 : 0 < u := by rw [h]; /-> ⊢ 0 < 1 / (mp * ‖x - y‖ + 1) -/ positivity
  have u1 : 0 < 1-u := by rw [h, sub_pos, div_lt_one (by positivity)]; /-> ⊢ 1 < mp * ‖x - y‖ + 1 -/ linarith [mul_pos m0 R0]
  have R : ‖x-y‖ = (1-u)/(u*mp) := by rw [h]; field_simp; /-> ⊢ ‖x - y‖ * mp = ‖x - y‖ * mp + 1 - 1 -/ ring
  have K : mp*(1/2+2*u+u^2/2) ≤ E := by
    rcases e with e | e <;> refine le_trans ?_ e <;> rw [R] <;> field_simp
    --> e : mp / 2 + 2 / ‖x - y‖ ≤ E  ⊢ (1 + 2 ^ 2 * u + u ^ 2) * (1 - u) ≤ 1 - u + 2 ^ 2 * u
    nlinarith [pow_pos u0 3, pow_pos u0 2]
    --> e : 0.75 * mp + 1 / ‖x - y‖ ≤ E  ⊢ (1 + 2 ^ 2 * u + u ^ 2) * (1 - u) ≤ 2 * (0.75 * (1 - u) + u)
    nlinarith [sq_nonneg (u-0.35), mul_nonneg u0.le (sq_nonneg (u-0.35))]
  refine crude0 n k0 z (c := (1-u)/2) (by positivity) ?_ ?_ <;> refine le_trans (le_of_eq ?_) K <;> rw [R] <;> field_simp <;> ring
lemma farY {e n : Space} (e1 : ⟪e,e⟫ = 1) (n1 : ⟪n,n⟫ = 1) (a : ℝ) (p) :
    0 ≤ 2.257*‖p‖^2-0.489*⟪e,p⟫^2+2*a*((0.5203-0.0203*⟪e,n⟫^2)*⟪n,p⟫-0.0406*⟪e,n⟫*⟪e,p⟫)+0.1202*a^2 := by
  have S := sqv (a*(0.5203-0.0203*⟪e,n⟫^2)*(1000/2257)) (n-⟪e,n⟫•e) (p-⟪e,p⟫•e)
  --> S : 0 ≤ ‖p - ⟪e, p⟫ • e‖ ^ 2 + 2 * (a * (0.5203 - 203e-4 * ⟪e, n⟫ ^ 2) * (1000 / 2257)) * ⟪n - ⟪e, n⟫ • e, p - ⟪e, p⟫ • e⟫ + ⟪n - ⟪e, n⟫ • e, n - ⟪e, n⟫ • e⟫ * (a * (0.5203 - 203e-4 * ⟪e, n⟫ ^ 2) * (1000 / 2257)) ^ 2
  have C := cs3 e n
  --> C : ⟪e, n⟫ ^ 2 ≤ ‖e‖ ^ 2 * ‖n‖ ^ 2
  simp only [nsq, inner_sub_left, inner_sub_right, real_inner_smul_left, real_inner_smul_right, e1, n1, real_inner_comm e p, real_inner_comm e n] at S C ⊢
  --> S : 0 ≤ ⟪p, p⟫ - ⟪e, p⟫ * ⟪e, p⟫ - (⟪e, p⟫ * ⟪e, p⟫ - ⟪e, p⟫ * (⟪e, p⟫ * 1)) + … * (⟪n, p⟫ - ⟪e, n⟫ * ⟪e, p⟫ - (⟪e, p⟫ * ⟪e, n⟫ - ⟪e, p⟫ * (⟪e, n⟫ * 1))) + (1 - ⟪e, n⟫ * ⟪e, n⟫ - (⟪e, n⟫ * ⟪e, n⟫ - ⟪e, n⟫ * (⟪e, n⟫ * 1))) * …
  --> C : ⟪e, n⟫ ^ 2 ≤ 1 * 1  ⊢ 0 ≤ 2.257 * ⟪p, p⟫ - 0.489 * ⟪e, p⟫ ^ 2 + … + 0.1202 * a ^ 2
  generalize ⟪e,n⟫ = c at *
  --> c : ℝ
  --> S : 0 ≤ … + 2 * (a * (0.5203 - 203e-4 * c ^ 2) * (1000 / 2257)) * (⟪n, p⟫ - c * ⟪e, p⟫ - (⟪e, p⟫ * c - ⟪e, p⟫ * (c * 1))) + (1 - c * c - (c * c - c * (c * 1))) * (a * (0.5203 - 203e-4 * c ^ 2) * (1000 / 2257)) ^ 2
  --> C : c ^ 2 ≤ 1 * 1
  --> ⊢ 0 ≤ 2.257 * ⟪p, p⟫ - 0.489 * ⟪e, p⟫ ^ 2 + 2 * a * ((0.5203 - 203e-4 * c ^ 2) * ⟪n, p⟫ - 406e-4 * c * ⟪e, p⟫) + 0.1202 * a ^ 2
  linarith [sq_nonneg (⟪e,p⟫+a*c*(0.4797-0.0203*c^2)*(1000/1768)), sq_nonneg (a*(c^2-0.3)), mul_le_mul_of_nonneg_left C (sq_nonneg (a*c^2)), mul_le_mul_of_nonneg_left C (sq_nonneg a), sq_nonneg (a*c)]
lemma farK (x5 : ‖x‖ ≤ 5) (y4 : 4000 ≤ ‖y‖) (z p) {w : ℝ} (w0 : 0 ≤ w) (w1 : 0 ≤ 1-w) (h : w*‖z-y‖^2 = 62500*(1-w)) :
    w*(2.257*‖p‖^2-0.489*⟪un y,p⟫^2)+(1-w)*1.67*‖p‖^2 ≤ kf tp (ka x y) z p p := by
  have k0 := ka0 x y; have x0 := norm_nonneg x
  --> k0 : 0 ≤ ka x y;  x0 : 0 ≤ ‖x‖
  have k1 : ka x y ≤ 1/32000000 := one_div_le_one_div_of_le (by norm_num) (by nlinarith only [y4])
  have k2 : 0.489 ≤ 0.98*‖y‖^2*ka x y := by rw [ka, mul_one_div, le_div_iff₀ (by positivity)]; /-> ⊢ 0.489 * (2 * (‖x‖ ^ 2 + ‖y‖ ^ 2)) ≤ 0.98 * ‖y‖ ^ 2 -/ nlinarith only [y4, x5, x0]
  have A : 0.98*‖y‖^2*(‖p‖^2-⟪un y,p⟫^2)-49*‖z-y‖^2*‖p‖^2 ≤ ‖z‖^2*‖p‖^2-⟪z,p⟫^2 := by
    have a := cs3 ((50:ℝ)•z-(49:ℝ)•y) p
    --> a : ⟪50 • z - 49 • y, p⟫ ^ 2 ≤ ‖50 • z - 49 • y‖ ^ 2 * ‖p‖ ^ 2
    have b : ⟪y,p⟫^2 = ‖y‖^2*⟪un y,p⟫^2 := by rw [← mul_pow, ← real_inner_smul_left, unsm]
    simp only [nsq, inner_sub_left, inner_sub_right, real_inner_smul_left, real_inner_smul_right, real_inner_comm y z] at a b ⊢
    --> a : (50 * ⟪z, p⟫ - 49 * ⟪y, p⟫) ^ 2 ≤ (50 * (50 * ⟪z, z⟫) - 50 * (49 * ⟪y, z⟫) - (49 * (50 * ⟪y, z⟫) - 49 * (49 * ⟪y, y⟫))) * ⟪p, p⟫
    --> b : ⟪y, p⟫ ^ 2 = ⟪y, y⟫ * ⟪un y, p⟫ ^ 2
    --> ⊢ 0.98 * ⟪y, y⟫ * (⟪p, p⟫ - ⟪un y, p⟫ ^ 2) - 49 * (⟪z, z⟫ - ⟪y, z⟫ - (⟪y, z⟫ - ⟪y, y⟫)) * ⟪p, p⟫ ≤ ⟪z, z⟫ * ⟪p, p⟫ - ⟪z, p⟫ ^ 2
    linarith [sq_nonneg (⟪z,p⟫-⟪y,p⟫)]
  have B : 0 ≤ ‖p‖^2-⟪un y,p⟫^2 := by have := cs3 (un y) p; grw [unle] at this; /-> this : ⟪un y, p⟫ ^ 2 ≤ 1 ^ 2 * ‖p‖ ^ 2 -/ linarith
  have t : 1.768 ≤ tp := by norm_num [tp, mp]
  rw [kfE]
  --> ⊢ … ≤ tp * ‖p‖ ^ 2 + ka x y * (‖z‖ ^ 2 * ‖p‖ ^ 2 - ⟪z, p⟫ ^ 2)
  linear_combination (ka x y*w)*A+(ka x y*(1-w))*cs3 z p+(w*(‖p‖^2-⟪un y,p⟫^2))*k2+(49*ka x y*‖p‖^2)*h+(49*62500*(1-w)*‖p‖^2)*k1+‖p‖^2*t+(0.002296875*‖p‖^2)*w1
lemma farS {r d w u X : ℝ} (r0 : 0 < r) (d0 : 0 < d) (u0 : 0 < u) (ur : u ≤ r+5) (rd : 3995 ≤ r+d) (w0 : 0 ≤ w) (w1 : 0 ≤ 1-w) (h : w*d^2 = 62500*(1-w)) (x : X ≤ 1.1) :
    -0.122 ≤ u⁻¹-r⁻¹-(1-w)*d⁻¹-0.1202*w+(1-w)*(1.67*((0.2+0.515*(r+5)⁻¹)*(2/r)-0.515*(r+5)⁻¹^2-(0.2+0.515*(r+5)⁻¹)^2))-w^2*(2*d/62500)*X := by
  have A : -0.07+1.01*(5/(r*(r+5))) ≤ 1.67*((0.2+0.515*(r+5)⁻¹)*(2/r)-0.515*(r+5)⁻¹^2-(0.2+0.515*(r+5)⁻¹)^2) := by
    field_simp; /-> ⊢ (r + 5) * (-(7e-2 * r * (r + 5)) + 1.01 * 5) ≤ 1.67 * ((r + 5) * ((r + 5) * 0.2 + 0.515) * 2 - r * 0.515 - r * ((r + 5) * 0.2 + 0.515) ^ 2) -/ linarith [pow_pos r0 2, pow_pos r0 3]
  have B : -(5/(r*(r+5))) ≤ u⁻¹-r⁻¹ := by
    have : (r+5)⁻¹ ≤ u⁻¹ := by gcongr
    grw [← this]; apply le_of_eq; field_simp; /-> ⊢ -5 = r - (r + 5) -/ ring
  have U : 0 ≤ 5/(r*(r+5)) := by positivity
  have C : (1.01*w-0.01)*(5/(r*(r+5))) ≤ 0.00001 := by
    rcases le_total d 2500 with k | k
    --> k : d ≤ 2500
    · have : 1000 ≤ r := by linarith
      have : 5/(r*(r+5)) ≤ 5/(1000*(1000+5)) := by gcongr
      linarith [mul_nonneg w1 U]
    --> k : 2500 ≤ d
    · have : w*2500^2 ≤ w*d^2 := by gcongr
      exact (mul_nonpos_of_nonpos_of_nonneg (by linarith) U).trans (by norm_num)
  have D : w^2*(2*d/62500)*X ≤ w*(2*d/62500)*1.1 := by grw [x]; gcongr; /-> ⊢ w ^ 2 ≤ w -/ nlinarith only [w0, w1]
  have F : (1-w)*d⁻¹ = w*d/62500 := by field_simp; /-> ⊢ (1 - w) * 62500 = w * d ^ 2 -/ linarith
  grw [← A, ← B, D, F]
  --> ⊢ -0.122 ≤ -(5 / (r * (r + 5))) - w * d / 62500 - 0.1202 * w + (1 - w) * (-7e-2 + 1.01 * (5 / (r * (r + 5)))) - w * (2 * d / 62500) * 1.1
  linarith [mul_nonneg w0 (sq_nonneg (d-32))]
lemma far (n : Nice f) (x5 : ‖x‖ ≤ 5) (y4 : 4000 ≤ ‖y‖) : -0.122*∫ z, f z^2 ≤ PQ (ka x y) x y f := by
  have e1 := unun (x := y) (norm_pos_iff.1 (by linarith))
  --> e1 : ⟪un y, un y⟫ = 1
  have C := Gr.cos (un y) y
  --> C : Gr (fun x => ⟪un y, un (x - y)⟫) fun x => ‖x - y‖⁻¹ • (un y - ⟪un y, un (x - y)⟫ • un (x - y))
  have W := (((Gr.norm y).mul (Gr.norm y)).aff 1 (1/62500)).inv one_pos fun z => le_add_of_nonneg_right (by positivity)
  --> W : Gr (fun x => (1 + 1 / 62500 * (‖x - y‖ * ‖x - y‖))⁻¹) fun x => -(1 + 1 / 62500 * (‖x - y‖ * ‖x - y‖))⁻¹ ^ 2 • (1 / 62500) • (‖x - y‖ • un (x - y) + ‖x - y‖ • un (x - y))
  refine pB ((W.smul ((((C.mul C).aff 0.5203 (-0.0203)).smul (Dv.un y)).add ((C.aff 0 (-0.0406)).smul (Dv.const (un y))))).add ((W.aff 1.67 (-1.67)).smul (((Gr.rinv x (a := 5) (by simp)).aff 0.2 0.515).smul (Dv.un x)))) n ?_
  clear C W
  filter_upwards [aene x, aene y, ae0] with z zx zy z0 a p
  --> z : Space;  zx : z - x ≠ 0;  zy : z - y ≠ 0;  z0 : z ≠ 0;  a : ℝ;  p : Space  ⊢ (long)
  generalize hw : (1+1/62500*(‖z-y‖*‖z-y‖))⁻¹ = w
  --> w : ℝ;  hw : (1 + 1 / 62500 * (‖z - y‖ * ‖z - y‖))⁻¹ = w  ⊢ (long)
  have w0 : 0 ≤ w := by rw [← hw]; /-> ⊢ 0 ≤ (1 + 1 / 62500 * (‖z - y‖ * ‖z - y‖))⁻¹ -/ positivity
  have h : w*‖z-y‖^2 = 62500*(1-w) := by rw [← hw]; field_simp; /-> ⊢ ‖z - y‖ ^ 2 = 62500 + ‖z - y‖ ^ 2 - 62500 -/ ring
  have w1 : 0 ≤ 1-w := by linarith [mul_nonneg w0 (sq_nonneg ‖z-y‖)]
  have S := farS (X := 0.5203-0.0609*⟪un y,un (z-y)⟫^2-1.67*(0.2+0.515*(‖z-x‖+5)⁻¹)*cz (z-y) (z-x)) (norm_pos_iff.2 zx) (norm_pos_iff.2 zy) (norm_pos_iff.2 z0) (by linarith [norm_sub_norm_le z x])
    (by linarith [norm_sub_norm_le z x, norm_sub_norm_le y z, norm_sub_rev y z]) w0 w1 h (by
      --> ⊢ 0.5203 - 609e-4 * ⟪un y, un (z - y)⟫ ^ 2 - 1.67 * (0.2 + 0.515 * (‖z - x‖ + 5)⁻¹) * cz (z - y) (z - x) ≤ 1.1
      have a : (‖z-x‖+5)⁻¹ ≤ (0+5)⁻¹ := by gcongr; /-> ⊢ 0 ≤ ‖z - x‖ -/ simp
      have b : 0 ≤ (‖z-x‖+5)⁻¹ := by positivity
      norm_num at a
      --> a : (‖z - x‖ + 5)⁻¹ ≤ 1 / 5
      nlinarith only [a, b, (czb (z-y) (z-x)).1, sq_nonneg ⟪un y,un (z-y)⟫])
  --> S : -0.122 ≤ ‖z‖⁻¹ - ‖z - x‖⁻¹ - (1 - w) * ‖z - y‖⁻¹ - 0.1202 * w + (1 - w) * (1.67 * ((0.2 + 0.515 * (‖z - x‖ + 5)⁻¹) * (2 / ‖z - x‖) - 0.515 * (‖z - x‖ + 5)⁻¹ ^ 2 - (0.2 + 0.515 * (‖z - x‖ + 5)⁻¹) ^ 2)) - w ^ 2 * (2 * ‖z - y‖ / 62500) * (0.5203 - 609e-4 * ⟪un y, un (z - y)⟫ ^ 2 - 1.67 * (0.2 + 0.515 * (‖z - x‖ + 5)⁻¹) * cz (z - y) (z - x))
  --> ⊢ (long)
  have D := sqv (a*(0.2+0.515*(‖z-x‖+5)⁻¹)) (un (z-x)) p
  --> D : 0 ≤ ‖p‖ ^ 2 + 2 * (a * (0.2 + 0.515 * (‖z - x‖ + 5)⁻¹)) * ⟪un (z - x), p⟫ + ⟪un (z - x), un (z - x)⟫ * (a * (0.2 + 0.515 * (‖z - x‖ + 5)⁻¹)) ^ 2
  --> ⊢ (long)
  simp only [cz, Vp, inner_add_left, inner_add_right, inner_sub_left, real_inner_smul_left, real_inner_smul_right, unun zx, unun zy, e1, real_inner_comm (un y) (un (z-y))] at S D ⊢
  --> S : -0.122 ≤ … - w ^ 2 * (2 * ‖z - y‖ / 62500) * (… - … * ⟪un (z - y), un (z - x)⟫)
  --> D : 0 ≤ ‖p‖ ^ 2 + 2 * (a * (0.2 + 0.515 * (‖z - x‖ + 5)⁻¹)) * ⟪un (z - x), p⟫ + 1 * (a * (0.2 + 0.515 * (‖z - x‖ + 5)⁻¹)) ^ 2
  --> ⊢ (long)
  generalize (‖z-x‖+5)⁻¹ = v at *
  --> v : ℝ
  --> S : -0.122 ≤ … + (1 - w) * (1.67 * ((0.2 + 0.515 * v) * (2 / ‖z - x‖) - 0.515 * v ^ 2 - (0.2 + 0.515 * v) ^ 2)) - w ^ 2 * (2 * ‖z - y‖ / 62500) * (… - 1.67 * (0.2 + 0.515 * v) * ⟪un (z - y), un (z - x)⟫)
  --> D : 0 ≤ ‖p‖ ^ 2 + 2 * (a * (0.2 + 0.515 * v)) * ⟪un (z - x), p⟫ + 1 * (a * (0.2 + 0.515 * v)) ^ 2
  --> ⊢ (long)
  linear_combination a^2*S+(1.67*(1-w))*D+w*farY e1 (unun zy) a p+farK x5 y4 z p w0 w1 h
lemma rfsub (h : ‖x‖ = ‖y‖) : rf (x-y) x = y := by unfold rf; /-> ⊢ (ℝ ∙ (x - y))ᗮ.reflection x = y -/ exact Submodule.reflection_sub h
lemma frame {a b : Space} (h : ‖a‖ = ‖x‖) (k : ‖b‖ = ‖y‖) (l : ⟪a,b⟫ = ⟪x,y⟫) : ∃ R : Iso, R a = x ∧ R b = y := by
  have A := rfsub k
  --> A : (rf (b - y)) b = y
  refine ⟨(rf (b-y)).trans (rf (rf (b-y) a-x)), by rw [LinearIsometryEquiv.trans_apply]; exact rfsub ((LinearIsometryEquiv.norm_map _ _).trans h), ?_⟩
  --> ⊢ (LinearIsometryEquiv.trans (rf (b - y)) (rf ((rf (b - y)) a - x))) b = y
  rw [LinearIsometryEquiv.trans_apply, A]
  --> ⊢ (rf ((rf (b - y)) a - x)) y = y
  refine Submodule.reflection_mem_subspace_eq_self (Submodule.mem_orthogonal_singleton_iff_inner_right.2 ?_)
  --> ⊢ ⟪(rf (b - y)) a - x, y⟫ = 0
  rw [inner_sub_left, ← l, ← (rf (b-y)).inner_map_map a b, A, sub_self]
end
end Z
end
end
section
open MeasureTheory Filter Topology Real
open scoped RealInnerProductSpace
noncomputable section
set_option maxHeartbeats 300000
namespace Z
open Numerics
open Finset (range mem_range sum_range_succ sum_range_zero sum_congr mul_sum sum_mul sum_add_distrib sum_sub_distrib sum_le_sum sum_nonneg sum_comm)
theorem vol0 {a : ℝ} (h : 0 < a) : 0 < vol a := by unfold vol p32; /-> ⊢ 0 < π * √π * (1 / a * √(1 / a)) -/ positivity
lemma vol2 {a : ℝ} (h : 0 < a) : vol a^2 = p32^2/a^3 := by rw [vol, mul_pow, mul_pow, sq_sqrt (by positivity)]; /-> ⊢ p32 ^ 2 * ((1 / a) ^ 2 * (1 / a)) = p32 ^ 2 / a ^ 3 -/ ring
lemma vols {a s : ℝ} (k : 0 < s) : vol (a/s^2) = s^3*vol a := by
  rw [vol, vol, show 1/(a/s^2) = s^2*(1/a) by rw [one_div_div]; ring, sqrt_mul (sq_nonneg _), sqrt_sq k.le]; /-> ⊢ p32 * (s ^ 2 * (1 / a) * (s * √(1 / a))) = s ^ 3 * (p32 * (1 / a * √(1 / a))) -/ ring
def g0 (z : Space) := (√(vol (1/32)))⁻¹*gs (1/64) 0 z
theorem g0D : Dec g0 := by have := gsD (a := 1/64) (by simp) 0; unfold g0; /-> this : Dec fun z => gs (1 / 64) 0 z  ⊢ Dec fun z => (√(vol (1 / 32)))⁻¹ * gs (1 / 64) 0 z -/ cl
theorem g0I : HI (fun z => g0 z^2) 1 := by
  have := g0D; have v := vol0 (a := 1/32) (by simp); refine ⟨by cl, ?_⟩
  --> this : Dec g0;  v : 0 < vol (1 / 32)  ⊢ ∫ (x : Space), g0 x ^ 2 = 1
  simp only [g0, mul_pow, integral_const_mul]; rw [gs2 (by simp), inv_pow, sq_sqrt v.le]; /-> ⊢ (vol (1 / 32))⁻¹ * vol (2 * (1 / 64)) = 1 -/ norm_num [v.ne']
theorem g0B {f} (n : Dec f) : (∫ z, g0 z*f z)^2 ≤ ∫ z, f z^2 := by
  have := g0D; /-> this : Dec g0 -/ simpa [g0I.e] using csI (μ := volume) (f := g0) (g := f) (by cl) (by cl) (by cl)
def gnn (s : ℝ) (z : Space) := (√(s^3*vol (1/32)))⁻¹*gs (1/64/s^2) 0 z
lemma gnD {s : ℝ} (h : 0 < s) : Dec (gnn s) := by have := gsD (a := 1/64/s^2) (by positivity) 0; unfold gnn; /-> this : Dec fun z => gs (1 / 64 / s ^ 2) 0 z  ⊢ Dec fun z => (√(s ^ 3 * vol (1 / 32)))⁻¹ * gs (1 / 64 / s ^ 2) 0 z -/ cl
lemma gnI {s t : ℝ} (h : 0 < s) (k : 0 < t) : HI (fun z => gnn s z*gnn t z) √((2*s*t/(s^2+t^2))^3) := by
  have v := vol0 (a := 1/32) (by simp); have p : 0 < 1/64/s^2+1/64/t^2 := by positivity
  --> v : 0 < vol (1 / 32)
  have := vol0 p
  --> this : 0 < vol (1 / 64 / s ^ 2 + 1 / 64 / t ^ 2)
  refine ((gsI p 0).mul ((√(s^3*vol (1/32)))⁻¹*(√(t^3*vol (1/32)))⁻¹)).cg (fun z => by simp only [gnn, gs, neg_add, add_mul, exp_add]; ring) ?_
  --> ⊢ … = (√(s ^ 3 * vol (1 / 32)))⁻¹ * (√(t ^ 3 * vol (1 / 32)))⁻¹ * vol (1 / 64 / s ^ 2 + 1 / 64 / t ^ 2)
  rw [sqrt_eq_iff_eq_sq (by positivity) (by positivity)]
  --> ⊢ (2 * s * t / (s ^ 2 + t ^ 2)) ^ 3 = (… * …) ^ 2
  rw [mul_pow, mul_pow, inv_pow, inv_pow, sq_sqrt (by positivity), sq_sqrt (by positivity), vol2 p, show p32^2 = vol (1/32)^2/32^3 by rw [vol2 (by simp)]; /-> ⊢ p32 ^ 2 = p32 ^ 2 / (1 / 32) ^ 3 / 32 ^ 3 -/ ring]
  --> ⊢ (2 * s * t / (s ^ 2 + t ^ 2)) ^ 3 = (s ^ 3 * vol (1 / 32))⁻¹ * (t ^ 3 * vol (1 / 32))⁻¹ * (vol (1 / 32) ^ 2 / 32 ^ 3 / (1 / 64 / s ^ 2 + 1 / 64 / t ^ 2) ^ 3)
  generalize vol (1/32) = V at *; field_simp; /-> V : ℝ;  v : 0 < V  ⊢ 2 ^ 3 * 32 ^ 3 * (t ^ 2 + s ^ 2) ^ 3 = (s ^ 2 + t ^ 2) ^ 3 * 64 ^ 3 -/ ring
lemma gn1 {s : ℝ} (h : 0 < s) : HI (fun z => gnn s z*gnn s z) 1 := (gnI h h).cg (fun _ => rfl) (by rw [show 2*s*s/(s^2+s^2) = 1 by field_simp; ring]; /-> ⊢ 1 = √(1 ^ 3) -/ simp)
lemma gnL {s : ℝ} (h : 0 < s) : 2-2*√((2*s*1/(s^2+1^2))^3) ≤ 1.5*log s^2 := by
  have A := cosh_le_exp_half_sq (log s)
  --> A : cosh (log s) ≤ rexp (log s ^ 2 / 2)
  have B : exp (-(3/4)*log s^2) ≤ √((2*s*1/(s^2+1^2))^3) := le_sqrt_of_sq_le (by
    --> ⊢ rexp (-(3 / 4) * log s ^ 2) ^ 2 ≤ (2 * s * 1 / (s ^ 2 + 1 ^ 2)) ^ 3
    rw [show 2*s*1/(s^2+1^2) = (cosh (log s))⁻¹ by rw [cosh_log h]; /-> ⊢ 2 * s * 1 / (s ^ 2 + 1 ^ 2) = ((s + s⁻¹) / 2)⁻¹ -/ field_simp]
    --> ⊢ rexp (-(3 / 4) * log s ^ 2) ^ 2 ≤ (cosh (log s))⁻¹ ^ 3
    refine le_trans (le_of_eq ?_) (pow_le_pow_left₀ (by positivity) (inv_anti₀ (cosh_pos _) A) 3)
    --> ⊢ rexp (-(3 / 4) * log s ^ 2) ^ 2 = (rexp (log s ^ 2 / 2))⁻¹ ^ 3
    rw [← exp_neg, ← exp_nat_mul, ← exp_nat_mul]; congr 1; push_cast; /-> ⊢ 2 * (-(3 / 4) * log s ^ 2) = 3 * -(log s ^ 2 / 2) -/ ring)
  linarith [add_one_le_exp (-(3/4)*log s^2)]
lemma projS {f} (n : Dec f) {s t a b N : ℝ} (s0 : 0 < s) (t0 : 0 < t) (a0 : 0 ≤ a) (b0 : 0 ≤ b) (h : 1.5*(a*log s+b*log t)^2+a*b*(1.5*log (s/t)^2-2+2*√((2*s*t/(s^2+t^2))^3)) ≤ N) :
    a*(∫ z, gnn s z*f z)^2+b*(∫ z, gnn t z*f z)^2 ≤ (a+b+2*√N)*(∫ z, g0 z*f z)^2+(a*(1.5*log s^2)+b*(1.5*log t^2)+√N/2)*∫ z, f z^2 := by
  rw [show g0 = gnn 1 by ext; simp [g0, gnn]]; rw [log_div s0.ne' t0.ne'] at h
  --> h : 1.5 * (a * log s + b * log t) ^ 2 + a * b * (1.5 * (log s - log t) ^ 2 - 2 + …) ≤ N
  --> ⊢ … ≤ (a + b + 2 * √N) * (∫ (z : Space), gnn 1 z * f z) ^ 2 + …
  have d1 := gnD s0; have d2 := gnD t0; have d3 := gnD one_pos
  --> d1 : Dec (gnn s);  d2 : Dec (gnn t);  d3 : Dec (gnn 1)
  have o1 := gnI s0 one_pos; have o2 := gnI t0 one_pos; have o3 := gnI s0 t0; have l1 := gnL s0; have l2 := gnL t0
  --> o1 : HI (fun z => gnn s z * gnn 1 z) √((2 * s * 1 / (s ^ 2 + 1 ^ 2)) ^ 3)
  --> o2 : HI (fun z => gnn t z * gnn 1 z) √((2 * t * 1 / (t ^ 2 + 1 ^ 2)) ^ 3)
  --> o3 : HI (fun z => gnn s z * gnn t z) √((2 * s * t / (s ^ 2 + t ^ 2)) ^ 3)
  --> l1 : 2 - 2 * √((2 * s * 1 / (s ^ 2 + 1 ^ 2)) ^ 3) ≤ 1.5 * log s ^ 2
  --> l2 : 2 - 2 * √((2 * t * 1 / (t ^ 2 + 1 ^ 2)) ^ 3) ≤ 1.5 * log t ^ 2
  generalize √((2*s*1/(s^2+1^2))^3) = p at *; generalize √((2*t*1/(t^2+1^2))^3) = q at *; generalize √((2*s*t/(s^2+t^2))^3) = r at *
  --> p : ℝ;  o1 : HI (fun z => gnn s z * gnn 1 z) p;  l1 : 2 - 2 * p ≤ 1.5 * log s ^ 2;  q : ℝ
  --> o2 : HI (fun z => gnn t z * gnn 1 z) q;  l2 : 2 - 2 * q ≤ 1.5 * log t ^ 2;  r : ℝ
  --> h : 1.5 * (a * log s + b * log t) ^ 2 + a * b * (1.5 * (log s - log t) ^ 2 - 2 + 2 * r) ≤ N
  --> o3 : HI (fun z => gnn s z * gnn t z) r
  have C (a b : ℝ) : (a*(∫ z, gnn s z*f z)+b*(∫ z, gnn t z*f z)-(a+b)*∫ z, gnn 1 z*f z)^2 ≤ ((a+b)*(a*(2-2*p)+b*(2-2*q))-a*b*(2-2*r))*∫ z, f z^2 := by
    convert csI (μ := volume) (f := fun z => a*gnn s z+b*gnn t z-(a+b)*gnn 1 z) (g := f) (by cl) (by cl) (by cl) using 2
    --> ⊢ … - … = ∫ (x : Space), (a * gnn s x + b * gnn t x - (a + b) * gnn 1 x) * f x
    exact (((((hi fun z => gnn s z*f z).mul a).add ((hi fun z => gnn t z*f z).mul b)).sub ((hi fun z => gnn 1 z*f z).mul (a+b))).cg (fun z => by ring) rfl).e.symm
    --> ⊢ … - a * b * (2 - 2 * r) = ∫ (x : Space), (a * gnn s x + b * gnn t x - (a + b) * gnn 1 x) ^ 2
    exact ((((((((gn1 s0).mul (a^2)).add ((gn1 t0).mul (b^2))).add ((gn1 one_pos).mul ((a+b)^2))).add (o3.mul (2*a*b))).sub (o1.mul (2*a*(a+b)))).sub (o2.mul (2*b*(a+b)))).cg (fun z => by ring) (by ring)).e.symm
  have F := (sq_nonneg _).trans (g0B n)
  --> F : 0 ≤ ∫ (z : Space), f z ^ 2
  generalize ∫ z, gnn s z*f z = A at *; generalize ∫ z, gnn t z*f z = B at *; generalize ∫ z, gnn 1 z*f z = u at *; generalize ∫ z, f z^2 = M at *
  --> A B u M : ℝ;  F : 0 ≤ M;  C : ∀ (a b : ℝ), (a * A + b * B - (a + b) * u) ^ 2 ≤ … * M
  --> ⊢ a * A ^ 2 + b * B ^ 2 ≤ (a + b + 2 * √N) * u ^ 2 + … * M
  have N2 : N ≤ √N^2 := by rw [sq_sqrt']; /-> ⊢ N ≤ max N 0 -/ simp
  have X : (a*A+b*B-(a+b)*u)^2 ≤ √N^2*M := by linear_combination C a b+M*h+M*N2+(M*(a+b)*a)*l1+(M*(a+b)*b)*l2
  have Y : 2*u*(a*A+b*B-(a+b)*u) ≤ √N*(2*u^2+M/2) := le_of_sq_le_sq (by linear_combination (4*u^2)*X+sq_nonneg (√N*(2*u^2-M/2))) (by positivity)
  linear_combination Y+a*C 1 0+b*C 0 1+(a*M)*l1+(b*M)*l2
lemma dipole {f} (n : Nice f) (x v : Space) : 0 ≤ 0.91*‖x-v‖*TT f+∫ z, (‖z-v‖⁻¹-‖z-x‖⁻¹)*f z^2 := by
  by_cases e : x = v; /-> e : x = v -/ simp [e]
  --> e : ¬x = v
  have h0 := norm_pos_iff.2 (sub_ne_zero.2 e)
  --> h0 : 0 < ‖x - v‖
  have S := ((Gr.norm x).add (Gr.norm v)).inv h0 fun z => by simpa only [dist_eq_norm] using dist_triangle_left x v z
  --> S : Gr (fun x_1 => (‖x_1 - x‖ + ‖x_1 - v‖)⁻¹) fun x_1 => -(‖x_1 - x‖ + ‖x_1 - v‖)⁻¹ ^ 2 • (un (x_1 - x) + un (x_1 - v))
  refine (((S.aff (0.46/‖x-v‖) (1/2)).smul (Dv.un x)).add ((S.aff (-0.46/‖x-v‖) (1/2)).smul (Dv.un v))).barta n (by cl) (by positivity) ?_
  filter_upwards [aene x, aene v] with z zx zy
  --> z : Space;  zx : z - x ≠ 0;  zy : z - v ≠ 0  ⊢ (long)
  have L := lawc (z-x) (z-v); rw [sub_sub_sub_cancel_left, norm_sub_rev] at L
  --> L : ‖x - v‖ ^ 2 = (‖z - x‖ - ‖z - v‖) ^ 2 + 2 * ‖z - x‖ * ‖z - v‖ * (1 - cz (z - x) (z - v))
  --> ⊢ (long)
  have a0 := norm_pos_iff.2 zx; have b0 := norm_pos_iff.2 zy
  --> a0 : 0 < ‖z - x‖;  b0 : 0 < ‖z - v‖  ⊢ (long)
  have g : ⟪un (z-x),un (z-v)⟫ = 1-(‖x-v‖^2-(‖z-x‖-‖z-v‖)^2)/(2*‖z-x‖*‖z-v‖) := by rw [L, cz]; field_simp; /-> ⊢ ⟪un (z - x), un (z - v)⟫ * ‖z - x‖ * ‖z - v‖ * 2 = ‖z - x‖ * ‖z - v‖ * 2 - ((‖z - x‖ - ‖z - v‖) ^ 2 + ‖z - x‖ * ‖z - v‖ * 2 * (1 - ⟪un (z - x), un (z - v)⟫) - (‖z - x‖ - ‖z - v‖) ^ 2) -/ ring
  have g' := (real_inner_comm _ _).trans g
  --> g' : ⟪un (z - v), un (z - x)⟫ = 1 - (‖x - v‖ ^ 2 - (‖z - x‖ - ‖z - v‖) ^ 2) / (2 * ‖z - x‖ * ‖z - v‖)
  --> ⊢ (long)
  simp only [inner_add_left, inner_add_right, real_inner_smul_left, real_inner_smul_right, unun zx, unun zy, g, g']
  clear S L g g'; generalize ‖x-v‖ = h at *; generalize ‖z-x‖ = a at *; generalize ‖z-v‖ = b at *
  --> h : ℝ;  h0 : 0 < h;  a : ℝ;  a0 : 0 < a;  b : ℝ;  b0 : 0 < b  ⊢ (long)
  have P : 0 ≤ 0.91*(0.25+0.92*((b-a)/h)-0.2116*(1-((b-a)/h)^2))-(b-a)/h := by linarith [sq_nonneg ((b-a)/h-0.1628/0.385112)]
  refine (mul_nonneg (show 0 ≤ h/(a*b) by positivity) (add_nonneg P (show 0 ≤ 0.6825*h^2/(a+b)^2 by positivity))).trans_eq ?_
  field_simp; ring
lemma vertex (H : Facts) {v f} (hv : v < nv) {x : Space} (l : ‖x-vc v 0‖ ≤ vrad v) (xa : ‖x‖ ≤ rp (vi v 3) 3) (va : ‖vc v 0‖ ≤ rp (vi v 3) 3) (h0 : 0 ≤ vr v 4) (n : Nice f) :
    vr v 2*∫ z, f z^2 ≤ PQ (kap v) x (pt (RN (vi v 5)) 0) f+vr v 3/vol (1/32)*(∫ z, gs (1/64) 0 z*f z)^2 := by
  have T := TT0 f
  --> T : 0 ≤ TT f
  rcases le_max_iff.1 l with l | l; /-> l : ‖x - vc v 0‖ ≤ ep (vi v 0) 0 -/ linarith [vertex0 H hv l xa n, mul_nonneg h0 T]
  --> l : ‖x - vc v 0‖ ≤ vr v 4
  have A := vertex0 H hv (x := vc v 0) (by simpa using ep0 H hv 0 0) va n
  --> A : vr v 2 * ∫ (z : Space), f z ^ 2 ≤ PQ (kap v) (vc v 0) (pt (RN (vi v 5)) 0) f - 0.91 * vr v 4 * TT f + vr v 3 / vol (1 / 32) * (∫ (z : Space), gs (1 / 64) 0 z * f z) ^ 2
  have B := ((n.P (kap v) (vc v 0) (pt (RN (vi v 5)) 0)).add (hi fun z => (‖z-vc v 0‖⁻¹-‖z-x‖⁻¹)*f z^2)).eq (n.P (kap v) x (pt (RN (vi v 5)) 0)) fun z => by unfold Vp; /-> z : Space  ⊢ kf tp (kap v) z (gr f z) (gr f z) + (‖z‖⁻¹ - ‖z - vc v 0‖⁻¹ - ‖z - pt (RN (vi v 5)) 0‖⁻¹) * f z ^ 2 + (‖z - vc v 0‖⁻¹ - ‖z - x‖⁻¹) * f z ^ 2 = kf tp (kap v) z (gr f z) (gr f z) + (‖z‖⁻¹ - ‖z - x‖⁻¹ - ‖z - pt (RN (vi v 5)) 0‖⁻¹) * f z ^ 2 -/ ring
  --> B : PQ (kap v) (vc v 0) (pt (RN (vi v 5)) 0) f + ∫ (x_1 : Space), (‖x_1 - vc v 0‖⁻¹ - ‖x_1 - x‖⁻¹) * f x_1 ^ 2 = PQ (kap v) x (pt (RN (vi v 5)) 0) f
  linarith [dipole n x (vc v 0), mul_le_mul_of_nonneg_right l T]
lemma scaleP {k k' b l s : ℝ} {x y f} (h : ∀ f, Nice f → b*∫ z, f z^2 ≤ PQ k x y f+l/vol (1/32)*(∫ z, gs (1/64) 0 z*f z)^2) (l0 : 0 ≤ l) (s0 : 0 < s) (hk : k ≤ s^2*k') (R : Iso) (n : Nice f) :
    s⁻¹*(b*(∫ z, f z^2)-l*(∫ z, gnn s z*f z)^2) ≤ s*KE k' f+∫ z, Vp (s•R x) (s•R y) z*f z^2 := by
  obtain ⟨L, hL⟩ : ∃ L : Space ≃L[ℝ] Space, ∀ z, L z = s•R z := ⟨(R.toLinearEquiv.trans (LinearEquiv.smulOfNeZero ℝ _ s s0.ne')).toContinuousLinearEquiv, fun _ => rfl⟩
  have I (g G : Space → ℝ) (c : ℝ) (e : ∀ z, g z = c*G (s•R z)) : ∫ z, g z = c/s^3*∫ z, G z := by
    rw [iiso R (g := fun z => c*G (s•z)) e, integral_const_mul, Measure.integral_comp_smul_of_nonneg _ _ _ (hR := s0.le)]; simp; /-> ⊢ c * ((s ^ 3)⁻¹ * ∫ (x : Space), G x) = c / s ^ 3 * ∫ (x : Space), G x -/ ring
  have m := n.equiv L; have A := h _ m
  --> m : Nice fun x => f (L x)
  --> A : b * ∫ (z : Space), f (L z) ^ 2 ≤ (PQ k x y fun x => f (L x)) + l / vol (1 / 32) * (∫ (z : Space), gs (1 / 64) 0 z * f (L z)) ^ 2
  have G (z) : R (gr (fun z => f (L z)) z) = s•gr f (s•R z) := ext_inner_left ℝ fun v => by
    --> z v : Space  ⊢ ⟪v, R (gr (fun z => f (L z)) z)⟫ = ⟪v, s • gr f (s • R z)⟫
    obtain ⟨v, rfl⟩ := R.surjective v
    --> ⊢ ⟪R v, R (gr (fun z => f (L z)) z)⟫ = ⟪R v, s • gr f (s • R z)⟫
    rw [R.inner_map_map, ← fgr, dequiv, fgr, hL, hL, real_inner_smul_left, real_inner_smul_right]
  have K := (m.K k).le (m.K (s^2*k')) fun z => by rw [kfE, kfE]; gcongr; /-> z : Space  ⊢ 0 ≤ ‖z‖ ^ 2 * ‖gr (fun x => f (L x)) z‖ ^ 2 - ⟪z, gr (fun x => f (L x)) z⟫ ^ 2 -/ exact sub_nonneg.2 (cs3 _ _)
  --> K : (KE k fun x => f (L x)) ≤ KE (s ^ 2 * k') fun x => f (L x)
  have K' : KE (s^2*k') (fun z => f (L z)) = s^2/s^3*KE k' f := I _ _ _ fun z => by
    --> z : Space
    --> ⊢ kf tp (s ^ 2 * k') z (gr (fun z => f (L z)) z) (gr (fun z => f (L z)) z) = s ^ 2 * kf tp k' (s • R z) (gr f (s • R z)) (gr f (s • R z))
    rw [kfE, kfE, ← R.norm_map (gr _ z), ← R.inner_map_map z, G]
    --> ⊢ tp * ‖s • gr f (s • R z)‖ ^ 2 + s ^ 2 * k' * (‖z‖ ^ 2 * ‖s • gr f (s • R z)‖ ^ 2 - ⟪R z, s • gr f (s • R z)⟫ ^ 2) = s ^ 2 * (tp * ‖gr f (s • R z)‖ ^ 2 + k' * (‖s • R z‖ ^ 2 * ‖gr f (s • R z)‖ ^ 2 - ⟪s • R z, gr f (s • R z)⟫ ^ 2))
    simp only [norm_smul, real_inner_smul_left, real_inner_smul_right, R.norm_map, norm_of_nonneg s0.le]; /-> ⊢ tp * (s * ‖gr f (s • R z)‖) ^ 2 + s ^ 2 * k' * (‖z‖ ^ 2 * (s * ‖gr f (s • R z)‖) ^ 2 - (s * ⟪R z, gr f (s • R z)⟫) ^ 2) = s ^ 2 * (tp * ‖gr f (s • R z)‖ ^ 2 + k' * ((s * ‖z‖) ^ 2 * ‖gr f (s • R z)‖ ^ 2 - (s * ⟪R z, gr f (s • R z)⟫) ^ 2)) -/ ring
  unfold PQ at A; grw [K, K'] at A; simp only [hL] at A
  --> A : b * ∫ (z : Space), f (s • R z) ^ 2 ≤ (s ^ 2 / s ^ 3 * KE k' f + ∫ (z : Space), Vp x y z * f (s • R z) ^ 2) + l / vol (1 / 32) * (∫ (z : Space), gs (1 / 64) 0 z * f (s • R z)) ^ 2
  rw [I (fun z => f (s•R z)^2) (fun z => f z^2) 1 (by simp), I (fun z => Vp x y z*f (s•R z)^2) (fun z => Vp (s•R x) (s•R y) z*f z^2) s (fun z => by
    --> A : b * (1 / s ^ 3 * ∫ (z : Space), f z ^ 2) ≤ …;  z : Space
    --> ⊢ Vp x y z * f (s • R z) ^ 2 = s * (Vp (s • R x) (s • R y) (s • R z) * f (s • R z) ^ 2)
    simp only [Vp, ← smul_sub, ← R.map_sub, norm_smul, R.norm_map, norm_of_nonneg s0.le]; /-> ⊢ (‖z‖⁻¹ - ‖z - x‖⁻¹ - ‖z - y‖⁻¹) * f (s • R z) ^ 2 = s * (((s * ‖z‖)⁻¹ - (s * ‖z - x‖)⁻¹ - (s * ‖z - y‖)⁻¹) * f (s • R z) ^ 2) -/ field_simp),
    I (fun z => gs (1/64) 0 z*f (s•R z)) (fun z => gs (1/64/s^2) 0 z*f z) 1 (fun z => by
    --> A : b * (1 / s ^ 3 * ∫ (z : Space), f z ^ 2) ≤ (s ^ 2 / s ^ 3 * KE k' f + s / s ^ 3 * ∫ (z : Space), Vp (s • R x) (s • R y) z * f z ^ 2) + …
    --> z : Space  ⊢ gs (1 / 64) 0 z * f (s • R z) = 1 * (gs (1 / 64 / s ^ 2) 0 (s • R z) * f (s • R z))
    simp only [gs, sub_zero, norm_smul, R.norm_map, norm_of_nonneg s0.le, one_mul]; congr 2; field_simp)] at A
  --> A : b * (1 / s ^ 3 * ∫ (z : Space), f z ^ 2) ≤ (s ^ 2 / s ^ 3 * KE k' f + s / s ^ 3 * ∫ (z : Space), Vp (s • R x) (s • R y) z * f z ^ 2) + l / vol (1 / 32) * (1 / s ^ 3 * ∫ (z : Space), gs (1 / 64 / s ^ 2) 0 z * f z) ^ 2
  have v := vol0 (a := 1/32) (by simp)
  --> v : 0 < vol (1 / 32)
  simp only [gnn, mul_assoc, integral_const_mul]; rw [mul_pow, inv_pow, sq_sqrt (by positivity)]
  --> ⊢ s⁻¹ * ((b * ∫ (z : Space), f z ^ 2) - l * ((s ^ 3 * vol (1 / 32))⁻¹ * (∫ (a : Space), gs (1 / 64 / s ^ 2) 0 a * f a) ^ 2)) ≤ …
  generalize ∫ z, gs (1/64/s^2) 0 z*f z = u at *
  --> u : ℝ;  A : … ≤ … + l / vol (1 / 32) * (1 / s ^ 3 * u) ^ 2
  --> ⊢ s⁻¹ * ((b * ∫ (z : Space), f z ^ 2) - l * ((s ^ 3 * vol (1 / 32))⁻¹ * u ^ 2)) ≤ …
  refine le_trans (le_of_eq ?_) ((mul_le_mul_of_nonneg_left (sub_le_iff_le_add.2 A) (sq_nonneg s)).trans_eq ?_) <;> field_simp
end Z
end
end
section
open MeasureTheory Filter Topology Real
open scoped RealInnerProductSpace
noncomputable section
set_option maxHeartbeats 300000
namespace Z
open Numerics
open Finset (range mem_range sum_range_succ sum_range_zero sum_congr mul_sum sum_mul sum_add_distrib sum_sub_distrib sum_le_sum sum_nonneg sum_comm)
def om0 (c i j l : ℕ) : ℝ := if j = nr then CC-(if i < nr ∧ rg (i+1) ≤ 5 then 0.186 else if i < nr ∧ rg (i+1) ≤ 100 then 0.281 else 0.341) else if rg (j+1) ≤ 0.3 then CC else
  Wlow c i j l ((1-mu)*wA i j) ((1-mu)/(2*hyp (i+1) (j+1))) ((1-mu)*mu*wC i j) ((rg (j+1)-rg i)^2) (2*rg (i+1)*rg (j+1)) (wE i j)+CC
def om (c i j l : ℕ) := om0 c (min i j) (max i j) l
def acl (t : ℝ) : ℕ := min ⌊t*96/π⌋₊ 95
def Om (c : ℕ) (x y : Space) := om c (cell ‖x‖) (cell ‖y‖) (acl (arccos (cz x y)))
def WW (x y : Space) := W0 ‖x‖ ‖y‖ (cz x y)
theorem acl96 (t) : acl t < 96 := by unfold acl; /-> ⊢ min ⌊t * 96 / π⌋₊ 95 < 96 -/ omega
lemma aclB {t : ℝ} (a : 0 ≤ t) (b : t ≤ π) : acl t*π/96 ≤ t ∧ t ≤ (acl t+1 : ℕ)*π/96 := by
  have A : (acl t : ℝ) ≤ t*96/π := (Nat.cast_le.2 (min_le_left _ _)).trans (Nat.floor_le (by positivity))
  have B : t*96/π ≤ (acl t+1 : ℕ) := by
    rw [acl, min_def]; split_ifs; exact (Nat.lt_succ_floor _).le; rw [div_le_iff₀ pi_pos]; push_cast; /-> h✝ : ¬⌊t * 96 / π⌋₊ ≤ 95  ⊢ t * 96 ≤ 96 * π -/ linarith
  rw [le_div_iff₀ pi_pos] at A; rw [div_le_iff₀ pi_pos] at B; /-> A : ↑(acl t) * π ≤ t * 96;  B : t * 96 ≤ ↑(acl t + 1) * π -/ constructor <;> linarith
theorem wl1 : ∑ l ∈ range 96, wl l = 1 := by
  simp only [wl]; rw [← Finset.sum_div, Finset.sum_range_sub']; /-> ⊢ (cs 0 - cs 96) / 2 = 1 -/ simp [cs]
theorem W0b {r s c : ℝ} (r0 : 0 ≤ r) (s0 : 0 ≤ s) (h : -1 ≤ c ∧ c ≤ 1) : |W0 r s c| ≤ 0.3*(hy r s)⁻¹+0.0636+0.128*(r*s/hy r s^2) ∧ r*s/hy r s^2 ≤ 1/2 := by
  have q0 : 0 ≤ hy r s := sqrt_nonneg _
  have T : r*s/hy r s^2 ≤ 1/2 := div_le_of_le_mul₀ (sq_nonneg _) (by simp) (by rw [hy2]; /-> ⊢ r * s ≤ 1 / 2 * (r ^ 2 + s ^ 2) -/ linarith [sq_nonneg (r-s)])
  have t0 : 0 ≤ r*s/hy r s^2 := by positivity
  have a0 : 0 ≤ 2/(hy r s+r+s) := by positivity
  have A : 2/(hy r s+r+s) ≤ (hy r s)⁻¹ := by
    rcases q0.eq_or_lt with z | z
    --> z : 0 = hy r s
    · rw [show hy r s+r+s = 0 by linarith [hyle r s, hyle s r, hyc r s], ← z]; /-> ⊢ 2 / 0 ≤ 0⁻¹ -/ simp
    --> z : 0 < hy r s
    have : hy r s ≤ r+s := sqrt_le_iff.2 ⟨by positivity, by nlinarith only [r0, s0]⟩
    field_simp; /-> ⊢ 2 * hy r s ≤ hy r s + r + s -/ linarith
  refine ⟨?_, T⟩; have u0 := inv_nonneg.2 q0
  --> u0 : 0 ≤ (hy r s)⁻¹  ⊢ |W0 r s c| ≤ 0.3 * (hy r s)⁻¹ + 636e-4 + 0.128 * (r * s / hy r s ^ 2)
  unfold W0; generalize 2/(hy r s+r+s) = a at *; generalize r*s/hy r s^2 = t at *
  --> a : ℝ;  a0 : 0 ≤ a;  A : a ≤ (hy r s)⁻¹;  t : ℝ;  T : t ≤ 1 / 2;  t0 : 0 ≤ t
  --> ⊢ |(1 - mu) * (-a - t / hy r s + c / (2 * hy r s) - mu / 2 - mu * c * t)| ≤ 0.3 * (hy r s)⁻¹ + 636e-4 + 0.128 * t
  rw [div_eq_mul_inv t, show c/(2*hy r s) = c*(hy r s)⁻¹/2 by ring]; generalize (hy r s)⁻¹ = u at *
  --> u : ℝ;  u0 : 0 ≤ u;  A : a ≤ u
  --> ⊢ |(1 - mu) * (-a - t * u + c * u / 2 - mu / 2 - mu * c * t)| ≤ 0.3 * u + 636e-4 + 0.128 * t
  have m : mu = 549692154/646302154 := by norm_num [mu]
  rw [m, abs_le]; /-> ⊢ -(0.3 * u + 636e-4 + 0.128 * t) ≤ (1 - 549692154 / 646302154) * (-a - t * u + c * u / 2 - 549692154 / 646302154 / 2 - 549692154 / 646302154 * c * t) ∧ (1 - 549692154 / 646302154) * (-a - t * u + c * u / 2 - 549692154 / 646302154 / 2 - 549692154 / 646302154 * c * t) ≤ 0.3 * u + 636e-4 + 0.128 * t -/ constructor <;> linarith [mul_le_mul_of_nonneg_left h.1 u0, mul_le_mul_of_nonneg_left h.2 u0, mul_le_mul_of_nonneg_left h.1 t0, mul_le_mul_of_nonneg_left h.2 t0, mul_le_mul_of_nonneg_left T u0, mul_nonneg t0 u0]
section
variable (H : Facts) {f : Space → ℝ} {x y : Space}
include H
lemma om0K {c i j} (hc : c < 2) (h : i ≤ j) (k : j < nr+1) : (∀ l < 96, 0 < om0 c i j l) ∧ K0 i j c = ∑ l ∈ range 96, wl l/om0 c i j l := by
  obtain ⟨C, -, w, K⟩ := H.2.2.2.2.2.2.2.1
  --> C : 0.35 < CC;  w : ∀ l < 96, 1e-4 ≤ wl l;  K : ∀ i < nr + 1, ∀ j < nr + 1, ∀ c < 2, K0 i j c < 10000
  have K := K i (by omega) j k c hc
  --> K : K0 i j c < 10000
  unfold K0 at K ⊢; unfold om0; rw [if_neg h.not_gt] at K ⊢
  --> K : (if j = nr then 1 / (CC - if i < nr ∧ rg (i + 1) ≤ 5 then 0.186 else if i < nr ∧ rg (i + 1) ≤ 100 then 0.281 else 0.341) else if rg (j + 1) ≤ 0.3 then 1 / CC else Ksum c i j ((1 - mu) * wA i j) ((1 - mu) / (2 * hyp (i + 1) (j + 1))) ((1 - mu) * mu * wC i j) ((rg (j + 1) - rg i) ^ 2) (2 * rg (i + 1) * rg (j + 1)) (wE i j)) < 10000
  --> ⊢ (long)
  by_cases a : j = nr
  --> a : j = nr  ⊢ (long)
  · simp only [if_pos a, ← Finset.sum_div, wl1, and_true]; intros; /-> a✝ : l✝ < 96  ⊢ 0 < CC - if i < nr ∧ rg (i + 1) ≤ 5 then 0.186 else if i < nr ∧ rg (i + 1) ≤ 100 then 0.281 else 0.341 -/ split_ifs <;> linarith
  --> a : ¬j = nr  ⊢ (long)
  by_cases b : rg (j+1) ≤ 0.3
  --> b : rg (j + 1) ≤ 0.3  ⊢ (long)
  · simp only [if_neg a, if_pos b, ← Finset.sum_div, wl1, and_true]; intros; /-> a✝ : l✝ < 96  ⊢ 0 < CC -/ linarith
  --> b : ¬rg (j + 1) ≤ 0.3  ⊢ (long)
  simp only [if_neg a, if_neg b, Ksum] at K ⊢
  --> K : ∑ l ∈ range 96, wl l / max (Wlow c i j l ((1 - mu) * wA i j) … ((1 - mu) * mu * wC i j) ((rg (j + 1) - rg i) ^ 2) (2 * rg (i + 1) * rg (j + 1)) (wE i j) + CC) 1e-9 < 10000
  --> ⊢ (long)
  have key (W : ℕ → ℝ) (K : ∑ l ∈ range 96, wl l/max (W l) 0.000000001 < 10000) (l) (h : l < 96) : 0.000000001 ≤ W l := by
    by_contra! z
    --> z : W l < 1e-9  ⊢ False
    have := (Finset.single_le_sum (f := fun l => wl l/max (W l) 0.000000001) (fun l h => div_nonneg (by linarith [w l (mem_range.1 h)]) (by positivity)) (mem_range.2 h)).trans_lt K
    --> this : wl l / max (W l) 1e-9 < 10000
    simp only [max_eq_right z.le] at this; rw [div_lt_iff₀ (by norm_num)] at this; /-> this : wl l < 10000 * 1e-9 -/ linarith [w l h]
  exact ⟨fun l h => lt_of_lt_of_le (by norm_num) (key _ K l h), sum_congr rfl fun l h => by rw [max_eq_left (key _ K l (mem_range.1 h))]⟩
theorem omK {c i j} (hc : c < 2) (h : i < nr+1) (k : j < nr+1) : (∀ l < 96, 0 < om c i j l) ∧ KK c i j = ∑ l ∈ range 96, wl l/om c i j l := by
  unfold KK om; split_ifs with a
  --> a : i ≤ j
  --> ⊢ (∀ l < 96, 0 < om0 c (min i j) (max i j) l) ∧ K0 i j c = ∑ l ∈ range 96, wl l / om0 c (min i j) (max i j) l
  rw [min_eq_left a, max_eq_right a]; /-> ⊢ (∀ l < 96, 0 < om0 c i j l) ∧ K0 i j c = ∑ l ∈ range 96, wl l / om0 c i j l -/ exact om0K H hc a k
  --> a : ¬i ≤ j
  --> ⊢ (∀ l < 96, 0 < om0 c (min i j) (max i j) l) ∧ K0 j i c = ∑ l ∈ range 96, wl l / om0 c (min i j) (max i j) l
  have a := le_of_not_ge a; rw [min_eq_right a, max_eq_left a]; /-> a : j ≤ i  ⊢ (∀ l < 96, 0 < om0 c j i l) ∧ K0 j i c = ∑ l ∈ range 96, wl l / om0 c j i l -/ exact om0K H hc a h
lemma ringP (n : Nice f) {q} (hq : q < nR) (xy : ‖x‖ ≤ ‖y‖) {s r : ℝ} (s0 : 0 < s) (ex : ‖x‖ = s*r) (ey : ‖y‖ = s*RN (rk q)) (lo : rlo q ≤ r) (up : r ≤ rhi q) :
    s⁻¹*(vr (vid q (acl (arccos (cz x y)))) 2*(∫ z, f z^2)-vr (vid q (acl (arccos (cz x y)))) 3*(∫ z, gnn s z*f z)^2) ≤ s*KE (ka x y) f+∫ z, Vp x y z*f z^2 ∨ ‖y‖ = 0 := by
  refine (norm_nonneg y).lt_or_eq'.imp_left fun y0 => ?_
  --> y0 : 0 < ‖y‖
  --> ⊢ s⁻¹ * ((vr (vid q (acl (arccos (cz x y)))) 2 * ∫ (z : Space), f z ^ 2) - vr (vid q (acl (arccos (cz x y)))) 3 * (∫ (z : Space), gnn s z * f z) ^ 2) ≤ s * KE (ka x y) f + ∫ (z : Space), Vp x y z * f z ^ 2
  obtain ⟨t1, t2⟩ := aclB (arccos_nonneg (cz x y)) (arccos_le_pi _)
  --> t1 : ↑(acl (arccos (cz x y))) * π / 96 ≤ arccos (cz x y)
  --> t2 : arccos (cz x y) ≤ ↑(acl (arccos (cz x y)) + 1) * π / 96
  have ct := cos_arccos (czb x y).1 (czb x y).2; generalize arccos (cz x y) = t at *
  --> t : ℝ;  t1 : ↑(acl t) * π / 96 ≤ t;  t2 : t ≤ ↑(acl t + 1) * π / 96;  ct : cos t = cz x y
  --> ⊢ s⁻¹ * ((vr (vid q (acl t)) 2 * ∫ (z : Space), f z ^ 2) - vr (vid q (acl t)) 3 * (∫ (z : Space), gnn s z * f z) ^ 2) ≤ …
  obtain ⟨hv, k, v0, -, l0, ra, D, va, h0⟩ := H.2.2.2.2.2.1 q hq _ (acl96 t)
  --> hv : vid q (acl t) < nv;  k : vi (vid q (acl t)) 5 = rk q;  v0 : 0 ≤ vr (vid q (acl t)) 0
  --> l0 : 0 ≤ vr (vid q (acl t)) 3;  ra : rhi q ≤ rp (vi (vid q (acl t)) 3) 3
  --> D : max (rhi q - vr (vid q (acl t)) 0) (vr (vid q (acl t)) 0 - rlo q) ^ 2 + rhi q * vr (vid q (acl t)) 0 * max (↑(acl t + 1) * π / 96 - vr (vid q (acl t)) 1) (vr (vid q (acl t)) 1 - ↑(acl t) * π / 96) ^ 2 ≤ vrad (vid q (acl t)) ^ 2
  --> va : vr (vid q (acl t)) 0 ≤ rhi q;  h0 : 0 ≤ vr (vid q (acl t)) 4
  generalize vid q (acl t) = v at *; rw [← k] at ey
  --> v : ℕ;  ey : ‖y‖ = s * RN (vi v 5);  hv : v < nv;  k : vi v 5 = rk q;  v0 : 0 ≤ vr v 0
  --> l0 : 0 ≤ vr v 3;  ra : rhi q ≤ rp (vi v 3) 3
  --> D : max (rhi q - vr v 0) (vr v 0 - rlo q) ^ 2 + rhi q * vr v 0 * max (↑(acl t + 1) * π / 96 - vr v 1) (vr v 1 - ↑(acl t) * π / 96) ^ 2 ≤ vrad v ^ 2
  --> va : vr v 0 ≤ rhi q;  h0 : 0 ≤ vr v 4
  --> ⊢ s⁻¹ * ((vr v 2 * ∫ (z : Space), f z ^ 2) - vr v 3 * (∫ (z : Space), gnn s z * f z) ^ 2) ≤ …
  have r0 : 0 ≤ r := nonneg_of_mul_nonneg_right (ex ▸ norm_nonneg x) s0
  have rR : r ≤ RN (vi v 5) := le_of_mul_le_mul_left (by linarith) s0
  have R0 : 0 < RN (vi v 5) := pos_of_mul_pos_right (ey ▸ y0) s0.le
  have n1 : ‖pt (r*cos t) (r*sin t)‖ = r := by rw [← sq_eq_sq₀ (norm_nonneg _) r0, nsq, in3]; simp; /-> ⊢ r * cos t * (r * cos t) + r * sin t * (r * sin t) = r ^ 2 -/ linear_combination r^2*sin_sq_add_cos_sq t
  have n2 : ‖pt (RN (vi v 5)) 0‖ = RN (vi v 5) := by rw [← sq_eq_sq₀ (norm_nonneg _) R0.le, nsq, in3]; /-> ⊢ (pt (RN (vi v 5)) 0).ofLp 0 * (pt (RN (vi v 5)) 0).ofLp 0 + (pt (RN (vi v 5)) 0).ofLp 1 * (pt (RN (vi v 5)) 0).ofLp 1 + (pt (RN (vi v 5)) 0).ofLp 2 * (pt (RN (vi v 5)) 0).ofLp 2 = RN (vi v 5) ^ 2 -/ simp [sq]
  have n3 : ‖vc v 0‖ = vr v 0 := by rw [← sq_eq_sq₀ (norm_nonneg _) v0, nsq, in3]; simp [vc, cx, cy]; /-> ⊢ vr v 0 * cos (vr v 1) * (vr v 0 * cos (vr v 1)) + vr v 0 * sin (vr v 1) * (vr v 0 * sin (vr v 1)) = vr v 0 ^ 2 -/ linear_combination vr v 0^2*sin_sq_add_cos_sq (vr v 1)
  have d : ‖pt (r*cos t) (r*sin t)-vc v 0‖ ≤ vrad v := by
    refine le_of_sq_le_sq (le_trans ?_ D) (le_max_of_le_right h0)
    --> ⊢ … ^ 2 ≤ max (rhi q - vr v 0) (vr v 0 - rlo q) ^ 2 + rhi q * vr v 0 * max (↑(acl t + 1) * π / 96 - vr v 1) (vr v 1 - ↑(acl t) * π / 96) ^ 2
    have M {a b c : ℝ} (h : a ≤ b) (k : -a ≤ c) : a^2 ≤ max b c^2 := sq_le_sq' (by linarith [le_max_right b c]) (le_max_of_le_left h)
    trans (r-vr v 0)^2+r*vr v 0*(t-vr v 1)^2
    --> ⊢ ‖pt (r * cos t) (r * sin t) - vc v 0‖ ^ 2 ≤ (r - vr v 0) ^ 2 + r * vr v 0 * (t - vr v 1) ^ 2
    · have := one_sub_sq_div_two_le_cos (x := t-vr v 1); rw [cos_sub] at this
      --> this : 1 - (t - vr v 1) ^ 2 / 2 ≤ cos t * cos (vr v 1) + sin t * sin (vr v 1)
      rw [nsq, in3]; simp [vc, cx, cy]
      --> ⊢ (r * cos t - vr v 0 * cos (vr v 1)) * (r * cos t - vr v 0 * cos (vr v 1)) + (r * sin t - vr v 0 * sin (vr v 1)) * (r * sin t - vr v 0 * sin (vr v 1)) ≤ …
      linear_combination r^2*sin_sq_add_cos_sq t+vr v 0^2*sin_sq_add_cos_sq (vr v 1)+(2*r*vr v 0)*this
    --> ⊢ (r - vr v 0) ^ 2 + r * vr v 0 * (t - vr v 1) ^ 2 ≤ …
    have := r0.trans up
    --> this : 0 ≤ rhi q
    exact add_le_add (M (by linarith) (by linarith)) (mul_le_mul (by gcongr) (M (by linarith) (by linarith)) (sq_nonneg _) (by positivity))
  obtain ⟨R, a, b⟩ := frame (x := x) (y := y) (a := s•pt (r*cos t) (r*sin t)) (b := s•pt (RN (vi v 5)) 0) (by rw [norm_smul, norm_of_nonneg s0.le, n1, ex]) (by rw [norm_smul, norm_of_nonneg s0.le, n2, ey]) (by rw [czE x, in3, ex, ey]; simp [ct]; /-> ⊢ s * (r * cz x y) * (s * RN (vi v 5)) = s * r * (s * RN (vi v 5)) * cz x y -/ ring)
  --> R : Iso;  a : R (s • pt (r * cos t) (r * sin t)) = x;  b : R (s • pt (RN (vi v 5)) 0) = y
  rw [R.map_smul] at a b
  --> a : s • R (pt (r * cos t) (r * sin t)) = x;  b : s • R (pt (RN (vi v 5)) 0) = y
  have := scaleP (k' := ka x y) (fun f n => vertex H hv d (by linarith) (by linarith) h0 n) l0 s0 (by
    --> ⊢ kap v ≤ s ^ 2 * ka x y
    have : r ≤ min (vr v 0+vrad v) (RN (vi v 5)) := le_min (by linarith [norm_sub_norm_le (pt (r*cos t) (r*sin t)) (vc v 0)]) rR
    trans 1/(2*(r^2+RN (vi v 5)^2)); unfold kap; /-> ⊢ 1 / (2 * (min (vr v 0 + vrad v) (RN (vi v 5)) ^ 2 + RN (vi v 5) ^ 2)) ≤ 1 / (2 * (r ^ 2 + RN (vi v 5) ^ 2)) -/ gcongr
    --> ⊢ 1 / (2 * (r ^ 2 + RN (vi v 5) ^ 2)) ≤ s ^ 2 * ka x y
    rw [ka, ex, ey]; apply le_of_eq; field_simp) R n
  --> this : s⁻¹ * ((vr v 2 * ∫ (z : Space), f z ^ 2) - vr v 3 * (∫ (z : Space), gnn s z * f z) ^ 2) ≤ s * KE (ka x y) f + ∫ (z : Space), Vp (s • R (pt (r * cos t) (r * sin t))) (s • R (pt (RN (vi v 5)) 0)) z * f z ^ 2
  rwa [a, b] at this
lemma interp (n : Nice f) {i j} (hj : j < nr) (ij : i ≤ j) (xy : ‖x‖ ≤ ‖y‖) (j0 : 0 < rg j) (x1 : rg i ≤ ‖x‖) (x2 : ‖x‖ ≤ rg (i+1)) (y1 : rg j ≤ ‖y‖) (y2 : ‖y‖ ≤ rg (j+1)) (h : ¬nR ≤ Numerics.ring 0 i j) :
    let e c := pio c j (vid (Numerics.ring 0 i j) (acl (arccos (cz x y)))) (vid (Numerics.ring 1 i j) (acl (arccos (cz x y))))
    e 0*((∫ z, f z^2)-(∫ z, g0 z*f z)^2)+e 1*(∫ z, g0 z*f z)^2 ≤ PQ (ka x y) x y f := by
  obtain ⟨w0, w1, ws, S⟩ := (H.2.2.2.2.2.2.1 j hj i (by omega)).resolve_left h
  --> w0 : 0 ≤ wt j;  w1 : wt j ≤ 1
  --> ws : wt j * (rg (j + 1) / RN (nd j)) + (1 - wt j) * (rg (j + 1) / RN (nd j + 1)) ≤ 1
  --> S : ∀ s < 2, ring s i j < nR ∧ rk (ring s i j) = nd j + s ∧ 0 < RN (nd j + s) ∧ rlo (ring s i j) ≤ RN (nd j + s) / rg (j + 1) * rg i ∧ (RN (nd j + s) ≤ rhi (ring s i j) ∨ RN (nd j + s) / rg j * rg (i + 1) ≤ rhi (ring s i j))
  have y0 := j0.trans_le y1; have j1 := y0.trans_le y2; have i0 := rg0 H (j := i) (by omega); have F := (sq_nonneg _).trans (g0B n.f0)
  --> y0 : 0 < ‖y‖;  j1 : 0 < rg (j + 1);  i0 : 0 ≤ rg i;  F : 0 ≤ ∫ (z : Space), f z ^ 2
  have jp : 0 < j := Nat.pos_of_ne_zero (by rintro rfl; exact j0.ne' H.1.1)
  have A (s) (h : s < 2) : 0 ≤ vr (vid (Numerics.ring s i j) (acl (arccos (cz x y)))) 3 ∧ RN (nd j+s)/rg j*(vr (vid (Numerics.ring s i j) (acl (arccos (cz x y)))) 2*(∫ z, f z^2)-vr (vid (Numerics.ring s i j) (acl (arccos (cz x y)))) 3*(∫ z, gnn (‖y‖/RN (nd j+s)) z*f z)^2) ≤ ‖y‖/RN (nd j+s)*KE (ka x y) f+∫ z, Vp x y z*f z^2 := by
    obtain ⟨q, k, R0, lo, up⟩ := S s h
    --> q : ring s i j < nR;  k : rk (ring s i j) = nd j + s;  R0 : 0 < RN (nd j + s)
    --> lo : rlo (ring s i j) ≤ RN (nd j + s) / rg (j + 1) * rg i
    --> up : RN (nd j + s) ≤ rhi (ring s i j) ∨ RN (nd j + s) / rg j * rg (i + 1) ≤ rhi (ring s i j)
    obtain ⟨-, -, -, b0, l0, -⟩ := H.2.2.2.2.2.1 _ q _ (acl96 (arccos (cz x y)))
    --> b0 : vr (vid (ring s i j) (acl (arccos (cz x y)))) 2 ≤ 0
    --> l0 : 0 ≤ vr (vid (ring s i j) (acl (arccos (cz x y)))) 3
    refine ⟨l0, le_trans ?_ ((ringP H n q xy (r := RN (nd j+s)/‖y‖*‖x‖) (div_pos y0 R0) (by field_simp) (by rw [k]; field_simp) (lo.trans (by gcongr)) (by
      --> ⊢ RN (nd j + s) / ‖y‖ * ‖x‖ ≤ rhi (ring s i j)
      rcases up with u | u <;> refine le_trans ?_ u; grw [xy]; rw [div_mul_cancel₀ _ y0.ne']; gcongr)).resolve_right y0.ne')⟩
    --> ⊢ … ≤ (‖y‖ / RN (nd j + s))⁻¹ * ((vr (vid (ring s i j) (acl (arccos (cz x y)))) 2 * ∫ (z : Space), f z ^ 2) - vr (vid (ring s i j) (acl (arccos (cz x y)))) 3 * (∫ (z : Space), gnn (‖y‖ / RN (nd j + s)) z * f z) ^ 2)
    generalize RN (nd j+s) = R at *
    --> R : ℝ;  R0 : 0 < R;  lo : rlo (ring s i j) ≤ R / rg (j + 1) * rg i
    --> up : R ≤ rhi (ring s i j) ∨ R / rg j * rg (i + 1) ≤ rhi (ring s i j)
    --> ⊢ R / rg j * (… - … * (∫ (z : Space), gnn (‖y‖ / R) z * f z) ^ 2) ≤ (‖y‖ / R)⁻¹ * (… - … * (∫ (z : Space), gnn (‖y‖ / R) z * f z) ^ 2)
    rw [inv_div]
    --> ⊢ … ≤ R / ‖y‖ * …
    exact mul_le_mul_of_nonpos_right (show R/‖y‖ ≤ R/rg j by gcongr) (sub_nonpos.2 ((mul_nonpos_of_nonpos_of_nonneg b0 F).trans (by positivity)))
  have M {a b c : ℝ} (h : a ≤ b) (k : c ≤ a) : a^2 ≤ max b (-c)^2 := sq_le_sq' (by linarith only [k, le_max_right b (-c)]) (le_max_of_le_left h)
  have L (s) (h : s < 2) : log (‖y‖/RN (nd j+s)) ≤ lg s j 1 ∧ lg s j 0 ≤ log (‖y‖/RN (nd j+s)) := by
    have := (S s h).2.2.1; simp only [lg, if_pos jp, add_zero]; /-> this : 0 < RN (nd j + s)  ⊢ log (‖y‖ / RN (nd j + s)) ≤ log (rg (j + 1) / RN (nd j + s)) ∧ log (rg j / RN (nd j + s)) ≤ log (‖y‖ / RN (nd j + s)) -/ constructor <;> gcongr
  have K : 0 ≤ KE (ka x y) f := integral_nonneg fun z => by
    --> z : Space  ⊢ 0 z ≤ kf tp (ka x y) z (gr f z) (gr f z)
    simp only [kfE]; /-> ⊢ 0 z ≤ tp * ‖gr f z‖ ^ 2 + ka x y * (‖z‖ ^ 2 * ‖gr f z‖ ^ 2 - ⟪z, gr f z⟫ ^ 2) -/ exact add_nonneg (by unfold tp mp; positivity) (mul_nonneg (ka0 _ _) (sub_nonneg.2 (cs3 _ _)))
  have w1 := sub_nonneg.2 w1; have a := (S 0 (by simp)).2.2.1; have b := (S 1 (by simp)).2.2.1
  --> w1 : 0 ≤ 1 - wt j;  a : 0 < RN (nd j + 0);  b : 0 < RN (nd j + 1)
  obtain ⟨l0, A0⟩ := A 0 (by simp); obtain ⟨l1, A1⟩ := A 1 (by simp); obtain ⟨p0, q0⟩ := L 0 (by simp); obtain ⟨p1, q1⟩ := L 1 (by simp)
  --> l0 : 0 ≤ vr (vid (ring 0 i j) (acl (arccos (cz x y)))) 3
  --> A0 : RN (nd j + 0) / rg j * ((vr (vid (ring 0 i j) (acl (arccos (cz x y)))) 2 * ∫ (z : Space), f z ^ 2) - vr (vid (ring 0 i j) (acl (arccos (cz x y)))) 3 * (∫ (z : Space), gnn (‖y‖ / RN (nd j + 0)) z * f z) ^ 2) ≤ ‖y‖ / RN (nd j + 0) * KE (ka x y) f + ∫ (z : Space), Vp x y z * f z ^ 2
  --> l1 : 0 ≤ vr (vid (ring 1 i j) (acl (arccos (cz x y)))) 3
  --> A1 : RN (nd j + 1) / rg j * ((vr (vid (ring 1 i j) (acl (arccos (cz x y)))) 2 * ∫ (z : Space), f z ^ 2) - vr (vid (ring 1 i j) (acl (arccos (cz x y)))) 3 * (∫ (z : Space), gnn (‖y‖ / RN (nd j + 1)) z * f z) ^ 2) ≤ ‖y‖ / RN (nd j + 1) * KE (ka x y) f + ∫ (z : Space), Vp x y z * f z ^ 2
  --> p0 : log (‖y‖ / RN (nd j + 0)) ≤ lg 0 j 1;  q0 : lg 0 j 0 ≤ log (‖y‖ / RN (nd j + 0))
  --> p1 : log (‖y‖ / RN (nd j + 1)) ≤ lg 1 j 1;  q1 : lg 1 j 0 ≤ log (‖y‖ / RN (nd j + 1))
  rw [add_zero] at a A0 p0 q0; grw [← y2] at ws
  --> ws : wt j * (‖y‖ / RN (nd j)) + (1 - wt j) * (‖y‖ / RN (nd j + 1)) ≤ 1;  a : 0 < RN (nd j)
  --> A0 : RN (nd j) / rg j * (… - … * (∫ (z : Space), gnn (‖y‖ / RN (nd j)) z * f z) ^ 2) ≤ ‖y‖ / RN (nd j) * KE (ka x y) f + ∫ (z : Space), Vp x y z * f z ^ 2
  --> p0 : log (‖y‖ / RN (nd j)) ≤ lg 0 j 1;  q0 : lg 0 j 0 ≤ log (‖y‖ / RN (nd j))
  generalize vid (Numerics.ring 0 i j) (acl (arccos (cz x y))) = v at *; generalize vid (Numerics.ring 1 i j) (acl (arccos (cz x y))) = w at *
  --> v : ℕ;  l0 : 0 ≤ vr v 3;  A0 : RN (nd j) / rg j * ((vr v 2 * ∫ (z : Space), f z ^ 2) - vr v 3 * …) ≤ …
  --> w : ℕ;  l1 : 0 ≤ vr w 3
  --> A1 : RN (nd j + 1) / rg j * ((vr w 2 * ∫ (z : Space), f z ^ 2) - vr w 3 * …) ≤ …
  --> ⊢ let e := fun c => pio c j v w; …
  have e0 : sb 0 j = wt j*(RN (nd j)/rg j) := by simp [sb, jp]
  have e1 : sb 1 j = (1-wt j)*(RN (nd j+1)/rg j) := by simp [sb, jp]
  have Z : (sb 0 j*vr v 2+sb 1 j*vr w 2)*(∫ z, f z^2)-sb 0 j*vr v 3*(∫ z, gnn (‖y‖/RN (nd j)) z*f z)^2-sb 1 j*vr w 3*(∫ z, gnn (‖y‖/RN (nd j+1)) z*f z)^2 ≤ PQ (ka x y) x y f := by
    rw [e0, e1, PQ]; /-> ⊢ ((wt j * (RN (nd j) / rg j) * vr v 2 + (1 - wt j) * (RN (nd j + 1) / rg j) * vr w 2) * ∫ (z : Space), f z ^ 2) - wt j * (RN (nd j) / rg j) * vr v 3 * … - (1 - wt j) * (RN (nd j + 1) / rg j) * vr w 3 * … ≤ KE (ka x y) f + ∫ (z : Space), Vp x y z * f z ^ 2 -/ linear_combination wt j*A0+(1-wt j)*A1+KE (ka x y) f*ws
  have α0 : 0 ≤ sb 0 j*vr v 3 := by rw [e0]; /-> ⊢ 0 ≤ wt j * (RN (nd j) / rg j) * vr v 3 -/ positivity
  have β0 : 0 ≤ sb 1 j*vr w 3 := by rw [e1]; /-> ⊢ 0 ≤ (1 - wt j) * (RN (nd j + 1) / rg j) * vr w 3 -/ positivity
  simp only [pio]; generalize sb 0 j*vr v 3 = α at *; generalize sb 1 j*vr w 3 = β at *
  --> α : ℝ;  α0 : 0 ≤ α;  β : ℝ;  β0 : 0 ≤ β;  Z : … - α * … - β * … ≤ PQ (ka x y) x y f
  --> ⊢ (sb 0 j * vr v 2 + sb 1 j * vr w 2 - pen 0 j α β) * … + (sb 0 j * vr v 2 + sb 1 j * vr w 2 - pen 1 j α β) * (∫ (z : Space), g0 z * f z) ^ 2 ≤ PQ (ka x y) x y f
  unfold pen; split_ifs with z
  --> z : α = 0 ∧ β = 0
  --> ⊢ (sb 0 j * vr v 2 + sb 1 j * vr w 2 - 0) * … + (sb 0 j * vr v 2 + sb 1 j * vr w 2 - 0) * (∫ (z : Space), g0 z * f z) ^ 2 ≤ PQ (ka x y) x y f
  · rw [z.1, z.2] at Z; /-> Z : … - 0 * … - 0 * … ≤ PQ (ka x y) x y f -/ linarith only [Z]
  --> z : ¬(α = 0 ∧ β = 0)  ⊢ (long)
  have P := projS n.f0 (div_pos y0 a) (div_pos y0 b) α0 β0 (N := 1.5*max (α*lg 0 j 1+β*lg 1 j 1) (-(α*lg 0 j 0+β*lg 1 j 0))^2+α*β*lq j)
    (add_le_add (mul_le_mul_of_nonneg_left (M (by gcongr) (by gcongr)) (by norm_num)) (le_of_eq (by
      --> ⊢ α * β * (1.5 * log (‖y‖ / RN (nd j) / (‖y‖ / RN (nd j + 1))) ^ 2 - 2 + 2 * √((2 * (‖y‖ / RN (nd j)) * (‖y‖ / RN (nd j + 1)) / ((‖y‖ / RN (nd j)) ^ 2 + (‖y‖ / RN (nd j + 1)) ^ 2)) ^ 3)) = α * β * lq j
      rw [lq, show ‖y‖/RN (nd j)/(‖y‖/RN (nd j+1)) = RN (nd j+1)/RN (nd j) by field_simp]; congr 5; field_simp; /-> ⊢ RN (nd j) ^ 2 + RN (nd j + 1) ^ 2 = RN (nd j + 1) ^ 2 + RN (nd j) ^ 2 -/ ring)))
  simp only [lm, Nat.cast_zero, Nat.cast_one]
  linear_combination Z+P+(1.5*α*∫ z, f z^2)*M p0 q0+(1.5*β*∫ z, f z^2)*M p1 q1
omit H in
lemma tmono {a b c d : ℝ} (a0 : 0 ≤ a) (h : a ≤ b) (k : b ≤ c) (l : c ≤ d) (c0 : 0 < c) : a*d/hy a d^2 ≤ b*c/hy b c^2 := by
  have b0 := a0.trans h; have d0 := c0.trans_le l
  --> b0 : 0 ≤ b;  d0 : 0 < d
  rw [hy2, hy2, div_le_div_iff₀ (by positivity) (by positivity)]
  --> ⊢ a * d * (b ^ 2 + c ^ 2) ≤ b * c * (a ^ 2 + d ^ 2)
  linarith [mul_nonneg (sub_nonneg.2 (mul_le_mul h l c0.le b0)) (sub_nonneg.2 (mul_le_mul (h.trans k) (k.trans l) b0 c0.le))]
omit H in
lemma ucvx {R D e : ℝ} (R0 : 0 < R) (e0 : 0 ≤ e) (h : R^2+e ≤ D) : 1/√D+(1/√D)^3*e/2 ≤ 1/R := by
  have D0 : 0 < D := lt_of_lt_of_le (by positivity) h
  have s := sqrt_pos.2 D0; grw [show e ≤ √D^2-R^2 by rw [sq_sqrt D0.le]; /-> s : 0 < √D  ⊢ e ≤ D - R ^ 2 -/ linarith]
  --> s : 0 < √D  ⊢ 1 / √D + (1 / √D) ^ 3 * (√D ^ 2 - R ^ 2) / 2 ≤ 1 / R
  generalize √D = d at *; field_simp; /-> d : ℝ;  s : 0 < d  ⊢ R * (d ^ 2 * 2 + (d ^ 2 - R ^ 2)) ≤ d ^ 3 * 2 -/ linarith [show 0 ≤ (d-R)^2*(2*d+R) by positivity]
lemma pion0 (n : Nice f) (xy : ‖x‖ ≤ ‖y‖) (z : x-y ≠ 0) :
    Om 0 x y*((∫ z, f z^2)-(∫ z, g0 z*f z)^2)+Om 1 x y*(∫ z, g0 z*f z)^2 ≤ PQ (ka x y) x y f+(WW x y+‖x-y‖⁻¹+CC)*∫ z, f z^2 := by
  have x0 := norm_nonneg x; have R0 := norm_pos_iff.2 z; have y0 : 0 < ‖y‖ := by linarith [norm_sub_le x y]
  --> x0 : 0 ≤ ‖x‖;  R0 : 0 < ‖x - y‖
  have ij : cell ‖x‖ ≤ cell ‖y‖ := Nat.findGreatest_mono_left (fun i h => le_trans h xy) _
  have x1 := celllo H x0; have y1 := celllo H y0.le; have x2 := @cellhi ‖x‖; have y2 := @cellhi ‖y‖; have jn := cellle ‖y‖
  --> x1 : rg (cell ‖x‖) ≤ ‖x‖;  y1 : rg (cell ‖y‖) ≤ ‖y‖;  x2 : cell ‖x‖ < nr → ‖x‖ < rg (cell ‖x‖ + 1)
  --> y2 : cell ‖y‖ < nr → ‖y‖ < rg (cell ‖y‖ + 1);  jn : cell ‖y‖ < nr + 1
  simp only [Om, om, min_eq_left ij, max_eq_right ij, WW]; generalize cell ‖x‖ = i at *; generalize cell ‖y‖ = j at *
  --> i : ℕ;  x1 : rg i ≤ ‖x‖;  x2 : i < nr → ‖x‖ < rg (i + 1);  j : ℕ;  y1 : rg j ≤ ‖y‖
  --> y2 : j < nr → ‖y‖ < rg (j + 1);  jn : j < nr + 1;  ij : i ≤ j
  --> ⊢ om0 0 i j (acl (arccos (cz x y))) * … + om0 1 i j (acl (arccos (cz x y))) * (∫ (z : Space), g0 z * f z) ^ 2 ≤ PQ (ka x y) x y f + (W0 ‖x‖ ‖y‖ (cz x y) + ‖x - y‖⁻¹ + CC) * ∫ (z : Space), f z ^ 2
  have F := (sq_nonneg _).trans (g0B n.f0); have Cr := fun E => crude1 (E := E) n (ka0 x y) z
  --> F : 0 ≤ ∫ (z : Space), f z ^ 2
  --> Cr : ∀ (E : ℝ), 2 * mp ≤ E ∨ mp / 2 + 2 / ‖x - y‖ ≤ E ∨ 0.75 * mp + 1 / ‖x - y‖ ≤ E → -E * ∫ (z : Space), f z ^ 2 ≤ PQ (ka x y) x y f
  have C3 := Cr _ (.inr (.inr le_rfl)); have m : mp ≤ 0.2828 := by norm_num [mp]
  --> C3 : -(0.75 * mp + 1 / ‖x - y‖) * ∫ (z : Space), f z ^ 2 ≤ PQ (ka x y) x y f
  obtain ⟨W, T⟩ := W0b x0 y0.le (czb x y); replace W := (abs_le.1 W).1
  --> T : ‖x‖ * ‖y‖ / hy ‖x‖ ‖y‖ ^ 2 ≤ 1 / 2
  --> W : -(0.3 * (hy ‖x‖ ‖y‖)⁻¹ + 636e-4 + 0.128 * (‖x‖ * ‖y‖ / hy ‖x‖ ‖y‖ ^ 2)) ≤ W0 ‖x‖ ‖y‖ (cz x y)
  have qy := hyle ‖x‖ ‖y‖; have q0 := y0.trans_le qy
  --> qy : ‖y‖ ≤ hy ‖x‖ ‖y‖;  q0 : 0 < hy ‖x‖ ‖y‖
  have fin {E w : ℝ} (h : E*∫ z, f z^2 ≤ PQ (ka x y) x y f) (l : w ≤ E+W0 ‖x‖ ‖y‖ (cz x y)+1/‖x-y‖+CC) : w*((∫ z, f z^2)-(∫ z, g0 z*f z)^2)+w*(∫ z, g0 z*f z)^2 ≤ PQ (ka x y) x y f+(W0 ‖x‖ ‖y‖ (cz x y)+‖x-y‖⁻¹+CC)*∫ z, f z^2 := by
    linear_combination h+(∫ z, f z^2)*l
  unfold om0
  by_cases a : j = nr
  --> a : j = nr  ⊢ (long)
  · simp only [if_pos a]; rw [a, H.1.2.1] at y1
    --> y1 : 4000 ≤ ‖y‖
    --> ⊢ (CC - if i < nr ∧ rg (i + 1) ≤ 5 then 0.186 else if i < nr ∧ rg (i + 1) ≤ 100 then 0.281 else 0.341) * … + (CC - if i < nr ∧ rg (i + 1) ≤ 5 then 0.186 else if i < nr ∧ rg (i + 1) ≤ 100 then 0.281 else 0.341) * (∫ (z : Space), g0 z * f z) ^ 2 ≤ …
    have u : (hy ‖x‖ ‖y‖)⁻¹ ≤ 1/4000 := by rw [one_div]; gcongr; /-> ⊢ 4000 ≤ hy ‖x‖ ‖y‖ -/ linarith
    have t : ‖x‖*‖y‖/hy ‖x‖ ‖y‖^2 ≤ ‖x‖/4000 := by
      rw [div_le_div_iff₀ (by positivity) (by simp), mul_assoc, sq]; gcongr; linarith
    split_ifs with b c
    --> b : i < nr ∧ rg (i + 1) ≤ 5  ⊢ (CC - 0.186) * … + (CC - 0.186) * (∫ (z : Space), g0 z * f z) ^ 2 ≤ …
    exact fin (far n (by linarith [x2 b.1, b.2]) y1) (by linarith [x2 b.1, b.2, one_div_pos.2 R0])
    --> b : ¬(i < nr ∧ rg (i + 1) ≤ 5);  c : i < nr ∧ rg (i + 1) ≤ 100
    --> ⊢ (CC - 0.281) * … + (CC - 0.281) * (∫ (z : Space), g0 z * f z) ^ 2 ≤ …
    exact fin C3 (by linarith [x2 c.1, c.2]); /-> b : ¬(i < nr ∧ rg (i + 1) ≤ 5);  c : ¬(i < nr ∧ rg (i + 1) ≤ 100)  ⊢ (CC - 0.341) * … + (CC - 0.341) * (∫ (z : Space), g0 z * f z) ^ 2 ≤ … -/ exact fin C3 (by linarith)
  --> a : ¬j = nr  ⊢ (long)
  replace x2 := (x2 (by omega)).le; replace y2 := (y2 (by omega)).le
  --> x2 : ‖x‖ ≤ rg (i + 1);  y2 : ‖y‖ ≤ rg (j + 1)  ⊢ (long)
  by_cases b : rg (j+1) ≤ 0.3
  --> b : rg (j + 1) ≤ 0.3  ⊢ (long)
  · simp only [if_neg a, if_pos b]
    --> ⊢ CC * … + CC * (∫ (z : Space), g0 z * f z) ^ 2 ≤ …
    have q : hy ‖x‖ ‖y‖ ≤ 1/2 := sqrt_le_iff.2 ⟨by simp, by nlinarith only [x0, xy, y2, b]⟩
    have u : 2 ≤ (hy ‖x‖ ‖y‖)⁻¹ := by field_simp; /-> ⊢ 2 * hy ‖x‖ ‖y‖ ≤ 1 -/ linarith
    have v : 0.7*(‖x‖+‖y‖) ≤ hy ‖x‖ ‖y‖ := le_sqrt_of_sq_le (by linarith [sq_nonneg (‖x‖-‖y‖), sq_nonneg (‖x‖+‖y‖)])
    have v : 0.7*(hy ‖x‖ ‖y‖)⁻¹ ≤ 1/‖x-y‖ := by field_simp; /-> ⊢ 0.7 * ‖x - y‖ ≤ hy ‖x‖ ‖y‖ -/ linarith [norm_sub_le x y]
    exact fin (Cr _ (.inl le_rfl)) (by linarith)
  --> b : ¬rg (j + 1) ≤ 0.3  ⊢ (long)
  have j0 := rgp H (j := j) (by rintro rfl; exact b H.2.2.2.2.2.2.2.1.2.1) (by omega); have i0 := rg0 H (j := i) (by omega)
  --> j0 : 0 < rg j;  i0 : 0 ≤ rg i  ⊢ (long)
  have I := interp H n (by omega) ij xy j0 x1 x2 y1 y2
  --> I : ¬nR ≤ ring 0 i j → have e := fun c => pio c j (vid (ring 0 i j) (acl (arccos (cz x y)))) (vid (ring 1 i j) (acl (arccos (cz x y)))); e 0 * ((∫ (z : Space), f z ^ 2) - (∫ (z : Space), g0 z * f z) ^ 2) + e 1 * (∫ (z : Space), g0 z * f z) ^ 2 ≤ PQ (ka x y) x y f
  --> ⊢ (long)
  obtain ⟨t1, t2⟩ := aclB (arccos_nonneg (cz x y)) (arccos_le_pi _)
  --> t1 : ↑(acl (arccos (cz x y))) * π / 96 ≤ arccos (cz x y)
  --> t2 : arccos (cz x y) ≤ ↑(acl (arccos (cz x y)) + 1) * π / 96  ⊢ (long)
  have l96 := acl96 (arccos (cz x y)); generalize acl (arccos (cz x y)) = l at *
  --> l : ℕ;  I : ¬nR ≤ ring 0 i j → have e := fun c => pio c j (vid (ring 0 i j) l) (vid (ring 1 i j) l); …
  --> t1 : ↑l * π / 96 ≤ arccos (cz x y);  t2 : arccos (cz x y) ≤ ↑(l + 1) * π / 96;  l96 : l < 96
  --> ⊢ (long)
  have c1 : cos _ ≤ cs l := cos_le_cos_of_nonneg_of_le_pi (by positivity) (arccos_le_pi _) t1
  --> c1 : cos (arccos (cz x y)) ≤ cs l  ⊢ (long)
  have c2 : cs (l+1) ≤ cos _ := cos_le_cos_of_nonneg_of_le_pi (arccos_nonneg _) (by grw [show l+1 ≤ 96 from l96]; simp) t2
  --> c2 : cs (l + 1) ≤ cos (arccos (cz x y))  ⊢ (long)
  obtain ⟨c3, c4⟩ := czb x y; rw [cos_arccos c3 c4] at c1 c2
  --> c1 : cz x y ≤ cs l;  c2 : cs (l + 1) ≤ cz x y;  c3 : -1 ≤ cz x y;  c4 : cz x y ≤ 1  ⊢ (long)
  have i1 := x0.trans x2; have j1 := y0.trans_le y2
  --> i1 : 0 ≤ rg (i + 1);  j1 : 0 < rg (j + 1)  ⊢ (long)
  have U : 1/√((rg (j+1)-rg i)^2+2*rg (i+1)*rg (j+1)*(1-cs (l+1))) ≤ 1/‖x-y‖ := by
    refine one_div_le_one_div_of_le R0 (le_sqrt_of_sq_le ?_)
    --> ⊢ ‖x - y‖ ^ 2 ≤ (rg (j + 1) - rg i) ^ 2 + 2 * rg (i + 1) * rg (j + 1) * (1 - cs (l + 1))
    have := sub_nonneg.2 xy; have := sub_nonneg.2 c4
    --> this✝ : 0 ≤ ‖y‖ - ‖x‖;  this : 0 ≤ 1 - cz x y
    rw [lawc, ← neg_sq, neg_sub]; /-> ⊢ (‖y‖ - ‖x‖) ^ 2 + 2 * ‖x‖ * ‖y‖ * (1 - cz x y) ≤ … -/ gcongr
  have c6 := sub_nonneg.2 c2
  --> c6 : 0 ≤ cz x y - cs (l + 1)  ⊢ (long)
  have U2 := ucvx R0 (e := 2*rg (i+1)*rg (j+1)*(cz x y-cs (l+1))) (D := (rg (j+1)-rg i)^2+2*rg (i+1)*rg (j+1)*(1-cs (l+1))) (by positivity) (by
    --> ⊢ ‖x - y‖ ^ 2 + 2 * rg (i + 1) * rg (j + 1) * (cz x y - cs (l + 1)) ≤ (rg (j + 1) - rg i) ^ 2 + 2 * rg (i + 1) * rg (j + 1) * (1 - cs (l + 1))
    suffices ‖x-y‖^2 ≤ (rg (j+1)-rg i)^2+2*rg (i+1)*rg (j+1)*(1-cz x y) by linarith only [this]
    have := sub_nonneg.2 xy; have := sub_nonneg.2 c4
    --> this✝ : 0 ≤ ‖y‖ - ‖x‖;  this : 0 ≤ 1 - cz x y
    rw [lawc, ← neg_sq, neg_sub]; gcongr)
  --> U2 : 1 / √((rg (j + 1) - rg i) ^ 2 + 2 * rg (i + 1) * rg (j + 1) * (1 - cs (l + 1))) + (1 / √((rg (j + 1) - rg i) ^ 2 + 2 * rg (i + 1) * rg (j + 1) * (1 - cs (l + 1)))) ^ 3 * (2 * rg (i + 1) * rg (j + 1) * (cz x y - cs (l + 1))) / 2 ≤ 1 / ‖x - y‖
  --> ⊢ (long)
  have T1 : rg i*rg (j+1)/hyp i (j+1)^2 ≤ _ := tmono i0 x1 xy y2 y0
  --> T1 : rg i * rg (j + 1) / hyp i (j + 1) ^ 2 ≤ ‖x‖ * ‖y‖ / hy ‖x‖ ‖y‖ ^ 2  ⊢ (long)
  have T2 : ‖x‖*‖y‖/hy ‖x‖ ‖y‖^2 ≤ wC i j := by
    unfold wC; split_ifs with e; exact tmono x0 x2 (rgle H e (by omega)) y1 j0; /-> e : ¬i < j  ⊢ ‖x‖ * ‖y‖ / hy ‖x‖ ‖y‖ ^ 2 ≤ 0.5 -/ linarith only [T]
  have T3 : 0 ≤ wC i j := le_trans (by positivity) T2
  have C0 := mul_le_mul_of_nonneg_left c1 (mul_nonneg (mul_pos mu0.2 mu0.1).le T3)
  --> C0 : (1 - mu) * mu * wC i j * cz x y ≤ (1 - mu) * mu * wC i j * cs l  ⊢ (long)
  have V : (1-mu)*wA i j+(1-mu)/(2*hyp (i+1) (j+1))*(1+cs (l+1))-(1-mu)*mu*wC i j*(1+cz x y) ≤ W0 ‖x‖ ‖y‖ (cz x y) := by
    obtain ⟨m0, m1⟩ := mu0
    --> m0 : 0 < mu;  m1 : 0 < 1 - mu
    have h0 : 0 < hyp i j := by unfold hyp; /-> ⊢ 0 < √(rg i ^ 2 + rg j ^ 2) -/ positivity
    have h1 : hyp i j ≤ hy ‖x‖ ‖y‖ := by unfold hyp hy; /-> ⊢ √(rg i ^ 2 + rg j ^ 2) ≤ √(‖x‖ ^ 2 + ‖y‖ ^ 2) -/ gcongr
    have h2 : hy ‖x‖ ‖y‖ ≤ hyp (i+1) (j+1) := by unfold hyp hy; /-> ⊢ √(‖x‖ ^ 2 + ‖y‖ ^ 2) ≤ √(rg (i + 1) ^ 2 + rg (j + 1) ^ 2) -/ gcongr
    have c5 : 0 ≤ 1+cz x y := by linarith
    calc _ = (1-mu)*(wA i j+(1+cs (l+1))/(2*hyp (i+1) (j+1))-mu*wC i j*(1+cz x y)) := by ring
      _ ≤ (1-mu)*(mu*(‖x‖*‖y‖/hy ‖x‖ ‖y‖^2)-2/(hy ‖x‖ ‖y‖+‖x‖+‖y‖)-(‖x‖*‖y‖/hy ‖x‖ ‖y‖^2+0.5)/hy ‖x‖ ‖y‖-mu/2+(1+cz x y)/(2*hy ‖x‖ ‖y‖)-mu*(‖x‖*‖y‖/hy ‖x‖ ‖y‖^2)*(1+cz x y)) := by unfold wA; generalize ‖x‖*‖y‖/hy ‖x‖ ‖y‖^2 = t at T1 T2; /-> t : ℝ;  T1 : rg i * rg (j + 1) / hyp i (j + 1) ^ 2 ≤ t;  T2 : t ≤ wC i j  ⊢ (1 - mu) * (mu * (rg i * rg (j + 1) / hyp i (j + 1) ^ 2) - 2 / (hyp i j + rg i + rg j) - (wC i j + 0.5) / hyp i j - mu / 2 + … - mu * wC i j * (1 + cz x y)) ≤ (1 - mu) * (mu * t - 2 / (hy ‖x‖ ‖y‖ + ‖x‖ + ‖y‖) - (t + 0.5) / hy ‖x‖ ‖y‖ - mu / 2 + (1 + cz x y) / (2 * hy ‖x‖ ‖y‖) - mu * t * (1 + cz x y)) -/ gcongr
      _ = _ := by unfold W0; /-> ⊢ … = (1 - mu) * (-(2 / (hy ‖x‖ ‖y‖ + ‖x‖ + ‖y‖)) - ‖x‖ * ‖y‖ / hy ‖x‖ ‖y‖ ^ 2 / hy ‖x‖ ‖y‖ + cz x y / (2 * hy ‖x‖ ‖y‖) - mu / 2 - mu * cz x y * (‖x‖ * ‖y‖ / hy ‖x‖ ‖y‖ ^ 2)) -/ ring
  simp only [if_neg a, if_neg b, Wlow]
  split_ifs with r
  --> r : nR ≤ ring 0 i j  ⊢ (long)
  · rw [max_def]; split_ifs; /-> h✝ : 1 / √((rg (j + 1) - rg i) ^ 2 + 2 * rg (i + 1) * rg (j + 1) * (1 - cs (l + 1))) - wE i j ≤ crude  ⊢ ((1 - mu) * wA i j + (1 - mu) / (2 * hyp (i + 1) (j + 1)) * (1 + cs (l + 1)) - (1 - mu) * mu * wC i j * (1 + cs l) + crude + CC) * … + ((1 - mu) * wA i j + (1 - mu) / (2 * hyp (i + 1) (j + 1)) * (1 + cs (l + 1)) - (1 - mu) * mu * wC i j * (1 + cs l) + crude + CC) * (∫ (z : Space), g0 z * f z) ^ 2 ≤ … -/ exact fin C3 (by unfold crude; /-> ⊢ … + -0.75 * mp + CC ≤ -(0.75 * mp + 1 / ‖x - y‖) + W0 ‖x‖ ‖y‖ (cz x y) + 1 / ‖x - y‖ + CC -/ linarith only [V, C0])
    --> h✝ : ¬1 / √((rg (j + 1) - rg i) ^ 2 + 2 * rg (i + 1) * rg (j + 1) * (1 - cs (l + 1))) - wE i j ≤ crude
    --> ⊢ (long)
    refine fin (Cr (wE i j) ?_) (by linarith only [U, V, C0])
    --> ⊢ 2 * mp ≤ wE i j ∨ mp / 2 + 2 / ‖x - y‖ ≤ wE i j ∨ 0.75 * mp + 1 / ‖x - y‖ ≤ wE i j
    unfold wE; split_ifs with e; swap; /-> e : ¬5 < rg j - rg (i + 1)  ⊢ 2 * mp ≤ 2 * mp ∨ mp / 2 + 2 / ‖x - y‖ ≤ 2 * mp ∨ 0.75 * mp + 1 / ‖x - y‖ ≤ 2 * mp -/ exact .inl le_rfl
    --> e : 5 < rg j - rg (i + 1)
    --> ⊢ 2 * mp ≤ mp / 2 + 2 / (rg j - rg (i + 1)) ∨ mp / 2 + 2 / ‖x - y‖ ≤ mp / 2 + 2 / (rg j - rg (i + 1)) ∨ 0.75 * mp + 1 / ‖x - y‖ ≤ mp / 2 + 2 / (rg j - rg (i + 1))
    right; left; gcongr; /-> ⊢ rg j - rg (i + 1) ≤ ‖x - y‖ -/ linarith [norm_sub_norm_le y x, norm_sub_rev x y]
  --> r : ¬nR ≤ ring 0 i j  ⊢ (long)
  have I := I r; simp only at I
  --> I : pio 0 j (vid (ring 0 i j) l) (vid (ring 1 i j) l) * … + pio 1 j (vid (ring 0 i j) l) (vid (ring 1 i j) l) * (∫ (z : Space), g0 z * f z) ^ 2 ≤ PQ (ka x y) x y f
  --> ⊢ (long)
  have c7 := sub_nonneg.2 c1; generalize 1/√((rg (j+1)-rg i)^2+2*rg (i+1)*rg (j+1)*(1-cs (l+1))) = u at *
  --> c7 : 0 ≤ cs l - cz x y;  u : ℝ;  U : u ≤ 1 / ‖x - y‖
  --> U2 : u + u ^ 3 * (2 * rg (i + 1) * rg (j + 1) * (cz x y - cs (l + 1))) / 2 ≤ 1 / ‖x - y‖  ⊢ (long)
  have m1 := min_le_left ((1-mu)*mu*wC i j+(1-mu)*mu*wC i j) (u*u*u*(2*rg (i+1)*rg (j+1)))
  --> m1 : min ((1 - mu) * mu * wC i j + (1 - mu) * mu * wC i j) (u * u * u * (2 * rg (i + 1) * rg (j + 1))) ≤ (1 - mu) * mu * wC i j + (1 - mu) * mu * wC i j
  --> ⊢ (long)
  have m2 := min_le_right ((1-mu)*mu*wC i j+(1-mu)*mu*wC i j) (u*u*u*(2*rg (i+1)*rg (j+1)))
  --> m2 : min ((1 - mu) * mu * wC i j + (1 - mu) * mu * wC i j) (u * u * u * (2 * rg (i + 1) * rg (j + 1))) ≤ u * u * u * (2 * rg (i + 1) * rg (j + 1))
  --> ⊢ (long)
  unfold wl; linear_combination I+(∫ z, f z^2)*(U2+V+(cs l-cz x y)/2*m1+(cz x y-cs (l+1))/2*m2)
omit H in
lemma czc (x y) : cz x y = cz y x := real_inner_comm _ _
theorem pion (n : Nice f) (z : x-y ≠ 0) :
    Om 0 x y*((∫ z, f z^2)-(∫ z, g0 z*f z)^2)+Om 1 x y*(∫ z, g0 z*f z)^2 ≤ PQ (ka x y) x y f+(WW x y+‖x-y‖⁻¹+CC)*∫ z, f z^2 := by
  rcases le_total ‖x‖ ‖y‖ with h | h; /-> h : ‖x‖ ≤ ‖y‖ -/ exact pion0 H n h z
  --> h : ‖y‖ ≤ ‖x‖
  have a (c) : Om c x y = Om c y x := by simp only [Om, om]; /-> ⊢ om0 c (min (cell ‖x‖) (cell ‖y‖)) (max (cell ‖x‖) (cell ‖y‖)) (acl (arccos (cz x y))) = om0 c (min (cell ‖y‖) (cell ‖x‖)) (max (cell ‖y‖) (cell ‖x‖)) (acl (arccos (cz y x))) -/ rw [czc, min_comm, max_comm]
  have b : WW x y = WW y x := by simp only [WW, W0]; rw [czc, hyc]; /-> ⊢ (1 - mu) * (-(2 / (hy ‖y‖ ‖x‖ + ‖x‖ + ‖y‖)) - ‖x‖ * ‖y‖ / hy ‖y‖ ‖x‖ ^ 2 / hy ‖y‖ ‖x‖ + cz y x / (2 * hy ‖y‖ ‖x‖) - mu / 2 - mu * cz y x * (‖x‖ * ‖y‖ / hy ‖y‖ ‖x‖ ^ 2)) = (1 - mu) * (-(2 / (hy ‖y‖ ‖x‖ + ‖y‖ + ‖x‖)) - ‖y‖ * ‖x‖ / hy ‖y‖ ‖x‖ ^ 2 / hy ‖y‖ ‖x‖ + cz y x / (2 * hy ‖y‖ ‖x‖) - mu / 2 - mu * cz y x * (‖y‖ * ‖x‖ / hy ‖y‖ ‖x‖ ^ 2)) -/ ring
  have c : Vp x y = Vp y x := by ext; unfold Vp; /-> ⊢ ‖x✝‖⁻¹ - ‖x✝ - x‖⁻¹ - ‖x✝ - y‖⁻¹ = ‖x✝‖⁻¹ - ‖x✝ - y‖⁻¹ - ‖x✝ - x‖⁻¹ -/ ring
  rw [a, a, b, PQ, c, ka, add_comm (‖x‖^2), norm_sub_rev]; /-> ⊢ Om 0 y x * … + Om 1 y x * (∫ (z : Space), g0 z * f z) ^ 2 ≤ (KE (1 / (2 * (‖y‖ ^ 2 + ‖x‖ ^ 2))) f + ∫ (z : Space), Vp y x z * f z ^ 2) + (WW y x + ‖y - x‖⁻¹ + CC) * ∫ (z : Space), f z ^ 2 -/ exact pion0 H n h (sub_ne_zero.2 (sub_ne_zero.1 z).symm)
end
end Z
end
end
section
open MeasureTheory Filter Topology Real
open scoped RealInnerProductSpace
noncomputable section
set_option maxHeartbeats 300000
namespace Z
open Numerics
open Finset (range mem_range sum_range_succ sum_range_zero sum_congr mul_sum sum_mul sum_add_distrib sum_sub_distrib sum_le_sum sum_nonneg sum_comm)
section
variable {E E' : Type} [NormedAddCommGroup E] [NormedSpace ℝ E] [FiniteDimensional ℝ E] [MeasureSpace E] [BorelSpace E] [(volume : Measure E).IsAddHaarMeasure] [NormedAddCommGroup E'] [NormedSpace ℝ E'] [FiniteDimensional ℝ E'] [MeasureSpace E'] [BorelSpace E'] [(volume : Measure E').IsAddHaarMeasure] {f : E → ℝ} {g : E' → ℝ}
theorem Pol.fst (h : Pol f) : Pol fun p : E × E' => f p.1 := h.lin (.fst ℝ E E')
theorem Pol.snd (h : Pol g) : Pol fun p : E × E' => g p.2 := h.lin (.snd ℝ E E')
theorem Sg.fst (h : Sg f) : Sg fun p : E × E' => f p.1 := h.lin (.fst ℝ E E') Prod.fst_surjective
theorem Sg.snd (h : Sg g) : Sg fun p : E × E' => g p.2 := h.lin (.snd ℝ E E') Prod.snd_surjective
theorem Dec.prod (h : Dec f) (k : Dec g) : Dec fun p : E × E' => f p.1*g p.2 := by
  refine ⟨(h.m.comp measurable_fst).mul (k.m.comp measurable_snd), fun P q => ?_⟩
  --> P : E × E' → ℝ;  q : Pol P  ⊢ ∃ C, ∀ (x : E × E'), |P x * (f x.1 * g x.2)| ≤ C
  obtain ⟨C, n, C0, b⟩ := q.b
  --> C : ℝ;  n : ℕ;  C0 : 0 ≤ C;  b : ∀ (x : E × E'), |P x| ≤ C * (1 + ‖x‖) ^ n
  obtain ⟨A, a⟩ := h.b (fun x => (1+‖x‖)^n) (by cl); obtain ⟨B, c⟩ := k.b (fun x => (1+‖x‖)^n) (by cl)
  --> A : ℝ;  a : ∀ (x : E), |(1 + ‖x‖) ^ n * f x| ≤ A;  B : ℝ;  c : ∀ (x : E'), |(1 + ‖x‖) ^ n * g x| ≤ B
  refine ⟨C*(A*B), fun p => le_trans ?_ (mul_le_mul_of_nonneg_left (mul_le_mul (a p.1) (c p.2) (abs_nonneg _) ((abs_nonneg _).trans (a 0))) C0)⟩
  --> p : E × E'  ⊢ |P p * (f p.1 * g p.2)| ≤ C * (|(1 + ‖p.1‖) ^ n * f p.1| * |(1 + ‖p.2‖) ^ n * g p.2|)
  have x := norm_nonneg p.1; have y := norm_nonneg p.2
  --> x : 0 ≤ ‖p.1‖;  y : 0 ≤ ‖p.2‖
  have : 1+‖p‖ ≤ (1+‖p.1‖)*(1+‖p.2‖) := by linarith [show ‖p‖ ≤ _ from max_le_add_of_nonneg x y, mul_nonneg x y]
  simp only [abs_mul]; grw [b, this]
  --> ⊢ C * ((1 + ‖p.1‖) * (1 + ‖p.2‖)) ^ n * (|f p.1| * |g p.2|) ≤ C * (|(1 + ‖p.1‖) ^ n| * |f p.1| * (|(1 + ‖p.2‖) ^ n| * |g p.2|))
  rw [abs_of_nonneg (a := _^n) (by positivity), abs_of_nonneg (a := _^n) (by positivity), mul_pow]; /-> ⊢ C * ((1 + ‖p.1‖) ^ n * (1 + ‖p.2‖) ^ n) * (|f p.1| * |g p.2|) ≤ C * ((1 + ‖p.1‖) ^ n * |f p.1| * ((1 + ‖p.2‖) ^ n * |g p.2|)) -/ linarith
end
section
variable {F A B : Space → ℝ}
lemma cyl (d : Dec F) (h : ∀ a r t, F !₂[a,r*cos t,r*sin t] = F (pt a r)) : ∫ x, F x = ∫ p : ℝ × ℝ, π*(p.2+|p.2|)*F (pt p.1 p.2) := by
  have D : Dec fun p : ℝ × ℝ => F (pt p.1 p.2) := ⟨d.m.comp (Continuous.measurable (by unfold pt; fun_prop)), fun P q => by
    --> P : ℝ × ℝ → ℝ;  q : Pol P  ⊢ ∃ C, ∀ (x : ℝ × ℝ), |P x * F (pt x.1 x.2)| ≤ C
    obtain ⟨C, c⟩ := d.b _ (q.lin ((EuclideanSpace.proj 0).prod (EuclideanSpace.proj 1))); /-> C : ℝ;  c : ∀ (x : Space), |P ((ContinuousLinearMap.prod (EuclideanSpace.proj 0) (EuclideanSpace.proj 1)) x) * F x| ≤ C -/ exact ⟨C, fun p => c (pt p.1 p.2)⟩⟩
  have P : Pol fun p : ℝ × ℝ => p.2 := Pol.clm (.snd ℝ ℝ ℝ)
  let e : Space ≃ᵐ ℝ × ℝ × ℝ := (MeasurableEquiv.toLp 2 _).symm.trans ((MeasurableEquiv.piFinSuccAbove (fun _ : Fin 3 => ℝ) 0).trans ((MeasurableEquiv.refl ℝ).prodCongr .finTwoArrow))
  have m : MeasurePreserving e := (((MeasurePreserving.id volume).prod (volume_preserving_finTwoArrow ℝ)).comp (volume_preserving_piFinSuccAbove (fun _ : Fin 3 => ℝ) 0)).comp (EuclideanSpace.volume_preserving_symm_measurableEquiv_toLp _)
  have E (p) : e.symm p = !₂[p.1,p.2.1,p.2.2] := e.injective (by rw [e.apply_symm_apply]; /-> p : ℝ × ℝ × ℝ  ⊢ p = e !₂[p.1, p.2.1, p.2.2] -/ rfl)
  rw [← m.symm.integral_comp', ← (fub (fun p => F (e.symm p)) (m.symm.integrable_comp_of_integrable d.int)).e, ← (fub fun p : ℝ × ℝ => π*(p.2+|p.2|)*F (pt p.1 p.2)).e]
  --> ⊢ ∫ (x : ℝ) (z : ℝ × ℝ), F (e.symm (x, z)) = ∫ (x : ℝ) (z : ℝ), π * ((x, z).2 + |(x, z).2|) * F (pt (x, z).1 (x, z).2)
  refine icg fun a => ?_
  --> a : ℝ
  --> ⊢ ∫ (z : ℝ × ℝ), F (e.symm (a, z)) = ∫ (z : ℝ), π * ((a, z).2 + |(a, z).2|) * F (pt (a, z).1 (a, z).2)
  rw [← integral_comp_polarCoord_symm]; simp only [E, polarCoord_symm_apply, h, polarCoord_target, smul_eq_mul]
  --> ⊢ ∫ (p : ℝ × ℝ) in Set.Ioi 0 ×ˢ Set.Ioo (-π) π, p.1 * F (pt a p.1) = ∫ (z : ℝ), π * (z + |z|) * F (pt a z)
  have := setIntegral_prod_mul (μ := volume) (ν := volume) (fun r => r*F (pt a r)) (fun _ : ℝ => 1) (Set.Ioi 0) (Set.Ioo (-π) π)
  --> this : ∫ (z : ℝ × ℝ) in Set.Ioi 0 ×ˢ Set.Ioo (-π) π, z.1 * F (pt a z.1) * 1 ∂volume.prod volume = (∫ (x : ℝ) in Set.Ioi 0, x * F (pt a x)) * ∫ (y : ℝ) in Set.Ioo (-π) π, 1
  simp only [mul_one] at this; refine this.trans ?_
  --> this : ∫ (z : ℝ × ℝ) in Set.Ioi 0 ×ˢ Set.Ioo (-π) π, z.1 * F (pt a z.1) ∂volume.prod volume = …
  --> ⊢ (∫ (x : ℝ) in Set.Ioi 0, x * F (pt a x)) * ∫ (y : ℝ) in Set.Ioo (-π) π, 1 = …
  rw [← integral_mul_const, ← integral_indicator measurableSet_Ioi]; refine icg fun r => ?_
  --> r : ℝ
  --> ⊢ (Set.Ioi 0).indicator (fun a_1 => a_1 * F (pt a a_1) * ∫ (y : ℝ) in Set.Ioo (-π) π, 1) r = π * (r + |r|) * F (pt a r)
  rcases lt_or_ge 0 r with z | z
  --> z : 0 < r
  simp [z, abs_of_pos z, pi_pos.le]; ring; /-> z : r ≤ 0 -/ simp [z, abs_of_nonpos z]
lemma angT (w : ℕ → ℝ) : ∫ t in Set.Ioo (-π) π, (sin t+|sin t|)*w (acl t) = 4*∑ l ∈ range 96, wl l*w l := by
  rw [setIntegral_eq_of_subset_of_forall_diff_eq_zero (s := Set.Ioo 0 π) measurableSet_Ioo (Set.Ioo_subset_Ioo_left (by linarith [pi_pos])) fun t h => by
    --> t : ℝ;  h : t ∈ Set.Ioo (-π) π \ Set.Ioo 0 π  ⊢ (sin t + |sin t|) * w (acl t) = 0
    simp [abs_of_nonpos (sin_nonpos_of_nonpos_of_neg_pi_le (not_lt.1 fun z => h.2 ⟨z, h.1.2⟩) h.1.1.le)], ← integral_Ioc_eq_integral_Ioo, ← intervalIntegral.integral_of_le pi_pos.le]
  --> ⊢ ∫ (x : ℝ) in 0..π, (sin x + |sin x|) * w (acl x) = 4 * ∑ l ∈ range 96, wl l * w l
  have L (l : ℕ) : l*π/96 ≤ (l+1 : ℕ)*π/96 := by gcongr; /-> ⊢ l ≤ l + 1 -/ simp
  have E (l : ℕ) (h : l < 96) : Set.EqOn (fun t => sin t*(2*w l)) (fun t => (sin t+|sin t|)*w (acl t)) (Set.Ioo (l*π/96) ((l+1 : ℕ)*π/96)) := fun t ⟨a, b⟩ => by
    --> l : ℕ;  h : l < 96;  t : ℝ;  x✝ : t ∈ Set.Ioo (↑l * π / 96) (↑(l + 1) * π / 96);  a : ↑l * π / 96 < t
    --> b : t < ↑(l + 1) * π / 96
    --> ⊢ (fun t => sin t * (2 * w l)) t = (fun t => (sin t + |sin t|) * w (acl t)) t
    have t0 : 0 ≤ t := le_trans (by positivity) a.le
    have : ⌊t*96/π⌋₊ = l := (Nat.floor_eq_iff (by positivity)).2 (by push_cast at b; rw [le_div_iff₀ pi_pos, div_lt_iff₀ pi_pos]; /-> b : t < (↑l + 1) * π / 96  ⊢ ↑l * π ≤ t * 96 ∧ t * 96 < (↑l + 1) * π -/ constructor <;> linarith)
    simp only; rw [abs_of_nonneg (sin_nonneg_of_nonneg_of_le_pi t0 (b.le.trans (by grw [show l+1 ≤ 96 from h]; simp))), acl, this, min_eq_left (by omega)]; /-> ⊢ sin t * (2 * w l) = (sin t + sin t) * w l -/ ring
  have := intervalIntegral.sum_integral_adjacent_intervals (μ := volume) (a := fun l => l*π/96) (n := 96) fun l h => (intervalIntegrable_iff_integrableOn_Ioo_of_le (L l)).2 (((Continuous.integrableOn_Icc (by fun_prop)).mono_set Set.Ioo_subset_Icc_self).congr_fun (E l h) measurableSet_Ioo)
  --> this : ∑ k ∈ range 96, ∫ (x : ℝ) in ↑k * π / 96..↑(k + 1) * π / 96, (sin x + |sin x|) * w (acl x) = ∫ (x : ℝ) in ↑0 * π / 96..↑96 * π / 96, (sin x + |sin x|) * w (acl x)
  refine (Eq.trans (by simp) this.symm).trans ?_
  --> ⊢ ∑ k ∈ range 96, ∫ (x : ℝ) in ↑k * π / 96..↑(k + 1) * π / 96, (sin x + |sin x|) * w (acl x) = 4 * ∑ l ∈ range 96, wl l * w l
  rw [mul_sum]; refine sum_congr rfl fun l h => ?_
  --> l : ℕ;  h : l ∈ range 96
  --> ⊢ ∫ (x : ℝ) in ↑l * π / 96..↑(l + 1) * π / 96, (sin x + |sin x|) * w (acl x) = 4 * (wl l * w l)
  rw [intervalIntegral.integral_of_le (L l), integral_Ioc_eq_integral_Ioo, ← setIntegral_congr_fun measurableSet_Ioo (E l (mem_range.1 h)), ← integral_Ioc_eq_integral_Ioo, ← intervalIntegral.integral_of_le (L l), intervalIntegral.integral_mul_const, integral_sin, wl, cs, cs]; /-> ⊢ (cos (↑l * π / 96) - cos (↑(l + 1) * π / 96)) * (2 * w l) = 4 * ((cos (↑l * π / 96) - cos (↑(l + 1) * π / 96)) / 2 * w l) -/ ring
lemma czD (x y) : cz x y = ⟪x,y⟫/(‖x‖*‖y‖) := by simp only [cz, un, real_inner_smul_left, real_inner_smul_right]; /-> ⊢ ‖y‖⁻¹ * (‖x‖⁻¹ * ⟪x, y⟫) = ⟪x, y⟫ / (‖x‖ * ‖y‖) -/ ring
theorem czR (R : Iso) (x y) : cz (R x) (R y) = cz x y := by simp [czD]
@[fun_prop] lemma aclm : Measurable acl := (Nat.measurable_floor.comp (by fun_prop)).min measurable_const
lemma polA (w : ℕ → ℝ) (y) : Pol fun x => w (acl (arccos (cz x y))) :=
  .bdd (measurable_from_nat.comp (by simp only [czD]; fun_prop)) (∑ l ∈ range 96, |w l|) fun x => Finset.single_le_sum (f := fun l => |w l|) (by simp) (mem_range.2 (acl96 _))
lemma ang (d : Dec F) (r : Rad F) {y : Space} (z : y ≠ 0) (w : ℕ → ℝ) : ∫ x, w (acl (arccos (cz x y)))*F x = (∑ l ∈ range 96, wl l*w l)*∫ x, F x := by
  have y0 := norm_pos_iff.2 z
  --> y0 : 0 < ‖y‖
  have N {r : ℝ} (h : 0 < r) (t) : ‖pt (r*cos t) (r*sin t)‖ = r := by rw [← sq_eq_sq₀ (norm_nonneg _) h.le, nsq, in3]; simp; linear_combination r^2*sin_sq_add_cos_sq t
  have N0 {r : ℝ} (h : 0 < r) : ‖pt r 0‖ = r := by simpa using N h 0
  have K (w : ℕ → ℝ) : ∫ x, w (acl (arccos (cz x y)))*F x = (∫ r in Set.Ioi 0, π*r^2*F (pt r 0))*(4*∑ l ∈ range 96, wl l*w l) := by
    have e : rf (y-pt ‖y‖ 0) y = pt ‖y‖ 0 := Submodule.reflection_sub (N0 y0).symm
    have := polA w (pt ‖y‖ 0)
    --> this : Pol fun x => w (acl (arccos (cz x (pt ‖y‖ 0))))
    rw [iiso (rf (y-pt ‖y‖ 0)) (g := fun x => w (acl (arccos (cz x (pt ‖y‖ 0))))*F x) fun x => by rw [r, ← czR (rf (y-pt ‖y‖ 0)) x, e], cyl (by cl) fun a s t => by
      --> a s t : ℝ
      --> ⊢ w (acl (arccos (cz !₂[a, s * cos t, s * sin t] (pt ‖y‖ 0)))) * F !₂[a, s * cos t, s * sin t] = w (acl (arccos (cz (pt a s) (pt ‖y‖ 0)))) * F (pt a s)
      have : ‖(!₂[a,s*cos t,s*sin t] : Space)‖ = ‖pt a s‖ := by rw [← sq_eq_sq₀ (norm_nonneg _) (norm_nonneg _), nsq, nsq, in3, in3]; simp; /-> ⊢ a * a + s * cos t * (s * cos t) + s * sin t * (s * sin t) = a * a + s * s -/ linear_combination s^2*sin_sq_add_cos_sq t
      simp [czD, this, r.eq this, in3], ← integral_comp_polarCoord_symm, ← angT, ← setIntegral_prod_mul]
    --> ⊢ ∫ (p : ℝ × ℝ) in polarCoord.target, p.1 • (π * ((↑polarCoord.symm p).2 + |(↑polarCoord.symm p).2|) * (w (acl (arccos (cz (pt (↑polarCoord.symm p).1 (↑polarCoord.symm p).2) (pt ‖y‖ 0)))) * F (pt (↑polarCoord.symm p).1 (↑polarCoord.symm p).2))) = ∫ (z : ℝ × ℝ) in Set.Ioi 0 ×ˢ Set.Ioo (-π) π, π * z.1 ^ 2 * F (pt z.1 0) * ((sin z.2 + |sin z.2|) * w (acl z.2)) ∂volume.prod volume
    refine setIntegral_congr_fun polarCoord.open_target.measurableSet fun ⟨s, t⟩ h => ?_
    --> x✝ : ℝ × ℝ;  s t : ℝ;  h : (s, t) ∈ polarCoord.target
    --> ⊢ (s, t).1 • (π * ((↑polarCoord.symm (s, t)).2 + |(↑polarCoord.symm (s, t)).2|) * (w (acl (arccos (cz (pt (↑polarCoord.symm (s, t)).1 (↑polarCoord.symm (s, t)).2) (pt ‖y‖ 0)))) * F (pt (↑polarCoord.symm (s, t)).1 (↑polarCoord.symm (s, t)).2))) = π * (s, t).1 ^ 2 * F (pt (s, t).1 0) * ((sin (s, t).2 + |sin (s, t).2|) * w (acl (s, t).2))
    have s0 : 0 < s := h.1
    simp only [polarCoord_symm_apply, smul_eq_mul, abs_mul, abs_of_pos s0]
    --> ⊢ s * (π * (s * sin t + s * |sin t|) * (w (acl (arccos (cz (pt (s * cos t) (s * sin t)) (pt ‖y‖ 0)))) * F (pt (s * cos t) (s * sin t)))) = π * s ^ 2 * F (pt s 0) * ((sin t + |sin t|) * w (acl t))
    rcases le_total t 0 with k | k; /-> k : t ≤ 0 -/ simp [abs_of_nonpos (sin_nonpos_of_nonpos_of_neg_pi_le k h.2.1.le)]
    --> k : 0 ≤ t
    rw [show cz (pt (s*cos t) (s*sin t)) (pt ‖y‖ 0) = cos t by rw [czD, N s0, N0 y0, in3]; simp; field_simp, arccos_cos k h.2.2.le, r.eq ((N s0 t).trans (N0 s0).symm)]; /-> ⊢ s * (π * (s * sin t + s * |sin t|) * (w (acl t) * F (pt s 0))) = … -/ ring
  have := K fun _ => 1; simp only [one_mul, mul_one, wl1] at this; rw [K, this]; /-> this : ∫ (x : Space), F x = (∫ (r : ℝ) in Set.Ioi 0, π * r ^ 2 * F (pt r 0)) * 4  ⊢ (∫ (r : ℝ) in Set.Ioi 0, π * r ^ 2 * F (pt r 0)) * (4 * ∑ l ∈ range 96, wl l * w l) = (∑ l ∈ range 96, wl l * w l) * ((∫ (r : ℝ) in Set.Ioi 0, π * r ^ 2 * F (pt r 0)) * 4) -/ ring
def ind (i : ℕ) (x : Space) : ℝ := if cell ‖x‖ = i then 1 else 0
def cI (F : Space → ℝ) (i : ℕ) := ∫ x, ind i x*F x
lemma indP (i) : Pol fun x => ind i x := Pol.cell fun k => if k = i then 1 else 0
lemma cellS (d : Dec F) (S : ℕ → ℝ) : HI (fun x => S (cell ‖x‖)*F x) (∑ i ∈ range (nr+1), S i*cI F i) :=
  (HI.sum _ fun i _ => have := indP i; (hi fun x => ind i x*F x).mul (S i)).cg (fun x => by simp only [ind, ite_mul, mul_ite, one_mul, zero_mul, mul_zero, Finset.sum_ite_eq, mem_range, cellle, if_true]) rfl
lemma OmP (c) (g : ℝ → ℝ) : Pol fun p : S2 => g (Om c p.1 p.2) :=
  .bdd ((measurable_of_countable fun t : ℕ × ℕ × ℕ => g (om c t.1 t.2.1 t.2.2)).comp (f := fun p : S2 => (cell ‖p.1‖, cell ‖p.2‖, acl (arccos (cz p.1 p.2)))) (by simp only [czD]; fun_prop)) _ fun p =>
  Finset.single_le_sum (f := fun t : ℕ × ℕ × ℕ => |g (om c t.1 t.2.1 t.2.2)|) (s := range (nr+1) ×ˢ range (nr+1) ×ˢ range 96) (a := (cell ‖p.1‖, cell ‖p.2‖, acl (arccos (cz p.1 p.2)))) (fun _ _ => abs_nonneg _) (by simp only [Finset.mem_product, mem_range, cellle, acl96, and_self])
lemma OmI (H : Facts) {c} (hc : c < 2) (a : Dec A) (b : Dec B) (r : Rad A) : HI (fun p : S2 => (Om c p.1 p.2)⁻¹*(A p.1*B p.2)) (∑ j ∈ range (nr+1), (∑ i ∈ range (nr+1), cI A i*KK c i j)*cI B j) := by
  have I := (OmP c (·⁻¹)).sg.int (a.prod b); refine ⟨I, ?_⟩
  --> I : Integrable (fun x => (Om c x.1 x.2)⁻¹ * (A x.1 * B x.2)) volume
  --> ⊢ ∫ (x : S2), (Om c x.1 x.2)⁻¹ * (A x.1 * B x.2) = ∑ j ∈ range (nr + 1), …
  rw [← (fub' _ I).e, ← (cellS b _).e]; refine integral_congr_ae (ae0.mono fun y z => ?_)
  --> y : Space;  z : y ≠ 0
  --> ⊢ (fun x => ∫ (x_1 : Space), (Om c (x_1, x).1 (x_1, x).2)⁻¹ * (A (x_1, x).1 * B (x_1, x).2)) y = (fun x => (∑ i ∈ range (nr + 1), cI A i * KK c i (cell ‖x‖)) * B x) y
  refine (((HI.sum (range (nr+1)) fun i _ => have := indP i; have := polA (fun l => (om c i (cell ‖y‖) l)⁻¹) y; hi fun x => (om c i (cell ‖y‖) (acl (arccos (cz x y))))⁻¹*(ind i x*A x)).mul (B y)).cg (fun x => ?_) ?_).e
  --> x : Space
  --> ⊢ (Om c (x, y).1 (x, y).2)⁻¹ * (A (x, y).1 * B (x, y).2) = B y * ∑ i ∈ range (nr + 1), (om c i (cell ‖y‖) (acl (arccos (cz x y))))⁻¹ * (ind i x * A x)
  · simp only [ind, ite_mul, mul_ite, one_mul, zero_mul, mul_zero, Finset.sum_ite_eq, mem_range, cellle, if_true, Om]; /-> ⊢ (om c (cell ‖x‖) (cell ‖y‖) (acl (arccos (cz x y))))⁻¹ * (A x * B y) = B y * ((om c (cell ‖x‖) (cell ‖y‖) (acl (arccos (cz x y))))⁻¹ * A x) -/ ring
  --> ⊢ … = B y * ∑ i ∈ range (nr + 1), ∫ (x : Space), (om c i (cell ‖y‖) (acl (arccos (cz x y))))⁻¹ * (ind i x * A x)
  simp only; rw [mul_comm]; refine congrArg _ (sum_congr rfl fun i h => ?_); have := indP i
  --> i : ℕ;  h : i ∈ range (nr + 1);  this : Pol fun x => ind i x
  --> ⊢ cI A i * KK c i (cell ‖y‖) = ∫ (x : Space), (om c i (cell ‖y‖) (acl (arccos (cz x y))))⁻¹ * (ind i x * A x)
  rw [ang (F := fun x => ind i x*A x) (by cl) (fun R x => by simp [ind, r R x]) z fun l => (om c i (cell ‖y‖) l)⁻¹, (omK H hc (mem_range.1 h) (cellle _)).2, mul_comm]; /-> ⊢ (∑ l ∈ range 96, wl l / om c i (cell ‖y‖) l) * cI A i = (∑ l ∈ range 96, wl l * (om c i (cell ‖y‖) l)⁻¹) * ∫ (x : Space), ind i x * A x -/ rfl
lemma perpI {U : S2 → ℝ} {V} (u : Dec U) (a : Dec A) (b : Dec B) (v : Sg V) (n : HI (fun x => A x^2) 1) (h : ∀ z, B z = ∫ x, A x*U (x,z)) :
    HI (fun p : S2 => V p.2*(U p-A p.1*B p.2)^2) ((∫ p, V p.2*U p^2)-∫ z, V z*B z^2) := by
  have := a.prod b; have := v.snd (E := Space)
  --> this✝ : Dec fun p => A p.1 * B p.2;  this : Sg fun p => V p.2
  refine ⟨by cl, (fub' fun p : S2 => V p.2*(U p-A p.1*B p.2)^2).eq ((fub' fun p : S2 => V p.2*U p^2).sub (hi fun z => V z*B z^2)) fun z => ?_⟩
  --> z : Space
  --> ⊢ ∫ (x : Space), V (x, z).2 * (U (x, z) - A (x, z).1 * B (x, z).2) ^ 2 = (∫ (x : Space), V (x, z).2 * U (x, z) ^ 2) - V z * B z ^ 2
  have : Dec fun x => U (x,z) := ⟨u.m.comp (by fun_prop), fun P q => (u.b _ q.fst).imp fun C h x => h (x,z)⟩
  simp only [integral_const_mul]
  --> ⊢ V z * ∫ (a : Space), (U (a, z) - A a * B z) ^ 2 = (V z * ∫ (a : Space), U (a, z) ^ 2) - V z * B z ^ 2
  rw [((((hi fun x => U (x,z)^2).sub ((hi fun x => A x*U (x,z)).mul (2*B z))).add (n.mul (B z^2))).cg (g := fun x => (U (x,z)-A x*B z)^2) (fun x => by ring) rfl).e, ← h]; /-> ⊢ V z * ((∫ (x : Space), U (x, z) ^ 2) - 2 * B z * B z + B z ^ 2 * 1) = … -/ ring
lemma KKc (c i j) : KK c i j = KK c j i := by unfold KK; /-> ⊢ (if i ≤ j then K0 i j c else K0 j i c) = if j ≤ i then K0 j i c else K0 i j c -/ split_ifs <;> first | rfl | omega | rw [show i = j by omega]
lemma cIpw (G) (F : Space → ℝ) (i) : cI (fun x => pw G x*F x) i = ∫ x, pw (fun k => if k = i then G k else 0) x*F x := icg fun x => by by_cases h : cell ‖x‖ = i <;> simp [ind, pw, h]
variable (H : Facts)
include H
lemma phD : Dec fun x => pw ph x := pwDec H (by simp [ph, ((H.2.1 0 H.2.2.2.2.2.2.2.2.1.1).2.2.2.2.2.1 0 (by simp)).2.2])
lemma hXD : Dec fun x => pw hX x := pwDec H H.2.2.2.2.2.2.2.2.1.2.2.2.2.2.1
lemma hill1 {c} (hc : c < 2) {u : S2 → ℝ} {s} (d : Dec u) (cs : Cc s) (r : Rad s) (h1 : ∀ x, s x = ∫ z, pw ph z*u (x,z)) (h2 : ∀ z, s z = ∫ x, pw ph x*u (x,z)) :
    0 ≤ qq (rp 0 0) (fun x => rp 0 6-NN 0 ‖x‖/‖x‖) s-DD*((∫ x, s x^2)-(∫ x, pw ph x*s x)^2)+(∫ p : S2, Om c p.1 p.2*u p^2)/2+c*(∫ x, pw hX x*s x)^2 := by
  obtain ⟨c0, -, -, -, -, -, K⟩ := H.2.2.2.2.2.2.2.2.1; obtain ⟨S, P⟩ := K c hc
  --> c0 : 0 < nc
  --> K : ∀ c < 2, (∀ j < nr + 1, 0 < hf c j ∧ Smin 0 j ≤ hS c j) ∧ psd nr fun i j => 4 * π * rmat 0 (hS c i) i j + DD * pn i * pn j + ↑c * (4 * π * (hX i * rh i)) * (4 * π * (hX j * rh j)) - pn i / hf c i * KK c i j * (pn j / hf c j) - ∑ r ∈ range 6, hC c r i * hH c r j
  --> S : ∀ j < nr + 1, 0 < hf c j ∧ Smin 0 j ≤ hS c j
  --> P : psd nr fun i j => 4 * π * rmat 0 (hS c i) i j + DD * pn i * pn j + ↑c * (4 * π * (hX i * rh i)) * (4 * π * (hX j * rh j)) - pn i / hf c i * KK c i j * (pn j / hf c j) - ∑ r ∈ range 6, hC c r i * hH c r j
  obtain ⟨m, M, Q⟩ := radial H c0 cs r; replace Q := Q (hS c) fun i h => (S i h).2
  --> m : ℕ → ℝ
  --> M : ∀ (G : ℕ → ℝ), ∫ (x : Space), pw G x * s x = ∑ i ∈ range nr, 4 * π * (G i * rh i) * m i
  --> Q : 4 * π * ∑ i ∈ range nr, ∑ j ∈ range nr, m i * rmat 0 (hS c i) i j * m j ≤ qq (rp 0 0) (fun x => hS c (cell ‖x‖) - NN 0 ‖x‖ / ‖x‖) s
  have n := cs.nice; have pd := phD H; have := NNpol H c0
  --> n : Nice s;  pd : Dec fun x => pw ph x;  this : Pol fun x => NN 0 ‖x‖
  obtain ⟨y, hy⟩ : ∃ y : ℕ → ℝ, ∀ r, y r = ∑ i ∈ range nr, m i*hC c r i := ⟨_, fun _ => rfl⟩
  obtain ⟨z, hz⟩ : ∃ z : ℕ → ℝ, ∀ j, z j = ∑ r ∈ range 6, y r*hB c j r := ⟨_, fun _ => rfl⟩
  have := Pol.cell z; have := Pol.cell fun j => (hf c j)⁻¹; have := Pol.cell (hS c)
  --> this✝¹ : Pol fun x => z (cell ‖x‖);  this✝ : Pol fun x => (hf c (cell ‖x‖))⁻¹
  --> this : Pol fun x => hS c (cell ‖x‖)
  obtain ⟨σ, hσ, sd⟩ : ∃ σ : Space → ℝ, (∀ x, σ x = (hf c (cell ‖x‖))⁻¹*s x+z (cell ‖x‖)*pw ph x) ∧ Dec σ := ⟨_, fun _ => rfl, by cl⟩
  have a (i) : cI (fun x => pw ph x*pw ph x) i = if i < nr then pp i else 0 := by rw [cIpw, pwpw H]; /-> ⊢ 4 * π * ∑ i_1 ∈ range nr, (if i_1 = i then ph i_1 else 0) * ph i_1 * rh i_1 = if i < nr then pp i else 0 -/ simp [pp, sq]
  have b (i) : cI (fun x => pw ph x*s x) i = if i < nr then pn i*m i else 0 := by rw [cIpw, M]; /-> ⊢ ∑ i_1 ∈ range nr, 4 * π * ((if i_1 = i then ph i_1 else 0) * rh i_1) * m i_1 = if i < nr then pn i * m i else 0 -/ simp [pn]
  have e (i) : cI (fun x => pw ph x*σ x) i = if i < nr then m i*(pn i/hf c i)+pp i*z i else 0 := by
    have := indP i
    --> this : Pol fun x => ind i x
    refine ((((hi fun x => ind i x*(pw ph x*s x)).mul (hf c i)⁻¹).add ((hi fun x => ind i x*(pw ph x*pw ph x)).mul (z i))).cg (fun x => ?_) ?_).e
    --> x : Space
    --> ⊢ ind i x * (fun x => pw ph x * σ x) x = (hf c i)⁻¹ * (ind i x * (pw ph x * s x)) + z i * (ind i x * (pw ph x * pw ph x))
    simp only [ind, hσ]; split_ifs with h; rw [h]; ring; /-> h : ¬cell ‖x‖ = i  ⊢ 0 * (pw ph x * ((hf c (cell ‖x‖))⁻¹ * s x + z (cell ‖x‖) * pw ph x)) = (hf c i)⁻¹ * (0 * (pw ph x * s x)) + z i * (0 * (pw ph x * pw ph x)) -/ ring
    --> ⊢ (if i < nr then m i * (pn i / hf c i) + pp i * z i else 0) = ((hf c i)⁻¹ * ∫ (x : Space), ind i x * (pw ph x * s x)) + z i * ∫ (x : Space), ind i x * (pw ph x * pw ph x)
    have a := a i; have b := b i; unfold cI at a b; rw [a, b]; /-> a : ∫ (x : Space), ind i x * (fun x => pw ph x * pw ph x) x = if i < nr then pp i else 0;  b : ∫ (x : Space), ind i x * (fun x => pw ph x * s x) x = if i < nr then pn i * m i else 0  ⊢ … = ((hf c i)⁻¹ * if i < nr then pn i * m i else 0) + z i * if i < nr then pp i else 0 -/ split_ifs <;> ring
  have tr (f g : ℕ → ℝ) : ∑ i ∈ range (nr+1), (if i < nr then f i else 0)*g i = ∑ i ∈ range nr, f i*g i := by
    rw [sum_range_succ]; simp only [lt_irrefl, if_false, zero_mul, add_zero]; /-> ⊢ ∑ x ∈ range nr, (if x < nr then f x else 0) * g x = ∑ i ∈ range nr, f i * g i -/ exact sum_congr rfl fun i h => by rw [if_pos (mem_range.1 h)]
  have I1 := OmI H hc (A := fun x => pw ph x*pw ph x) (B := fun x => σ x^2) (by cl) (by cl) fun R x => by simp only [pw, R.norm_map]
  --> I1 : HI (fun p => (Om c p.1 p.2)⁻¹ * (pw ph p.1 * pw ph p.1 * σ p.2 ^ 2)) (∑ j ∈ range (nr + 1), (∑ i ∈ range (nr + 1), cI (fun x => pw ph x * pw ph x) i * KK c i j) * cI (fun x => σ x ^ 2) j)
  have I2 := OmI H hc (B := fun x => pw ph x*pw ph x) (A := fun x => σ x^2) (by cl) (by cl) fun R x => by simp only [pw, R.norm_map, hσ, r R x]
  --> I2 : HI (fun p => (Om c p.1 p.2)⁻¹ * (σ p.1 ^ 2 * (pw ph p.2 * pw ph p.2))) (∑ j ∈ range (nr + 1), (∑ i ∈ range (nr + 1), cI (fun x => σ x ^ 2) i * KK c i j) * cI (fun x => pw ph x * pw ph x) j)
  have I3 := OmI H hc (A := fun x => pw ph x*σ x) (B := fun x => pw ph x*σ x) (by cl) (by cl) fun R x => by simp only [pw, R.norm_map, hσ, r R x]
  --> I3 : HI (fun p => (Om c p.1 p.2)⁻¹ * (pw ph p.1 * σ p.1 * (pw ph p.2 * σ p.2))) (∑ j ∈ range (nr + 1), (∑ i ∈ range (nr + 1), cI (fun x => pw ph x * σ x) i * KK c i j) * cI (fun x => pw ph x * σ x) j)
  have sw (n) (f g : ℕ → ℝ) : ∑ j ∈ range n, (∑ i ∈ range n, f i*KK c i j)*g j = ∑ j ∈ range n, (∑ i ∈ range n, g i*KK c i j)*f j := by
    simp only [sum_mul]; rw [sum_comm]; /-> ⊢ ∑ y ∈ range n, ∑ x ∈ range n, f y * KK c y x * g x = ∑ x ∈ range n, ∑ i ∈ range n, g i * KK c i x * f x -/ exact sum2 fun i j => by rw [KKc]; /-> i j : ℕ  ⊢ f i * KK c j i * g j = g j * KK c j i * f i -/ ring
  rw [sw] at I2; simp only [a, tr] at I1 I2
  --> I1 : HI … (∑ x ∈ range (nr + 1), (∑ i ∈ range nr, pp i * KK c i x) * cI (fun x => σ x ^ 2) x)
  --> I2 : HI … (∑ x ∈ range (nr + 1), (∑ i ∈ range nr, pp i * KK c i x) * cI (fun x => σ x ^ 2) x)
  simp only [e, tr, mul_comm (Finset.sum _ _)] at I3
  --> I3 : HI … (∑ i ∈ range nr, (m i * (pn i / hf c i) + pp i * z i) * ∑ i_1 ∈ range nr, (m i_1 * (pn i_1 / hf c i_1) + pp i_1 * z i_1) * KK c i_1 i)
  have J1 : HI (fun p : S2 => σ p.1*(pw ph p.2*u p)) (∫ x, σ x*s x) := by
    have := sd.pol.fst (E' := Space); have := pd.pol.snd (E := Space)
    --> this✝ : Pol fun p => σ p.1;  this : Pol fun p => pw ph p.2
    refine ⟨by cl, ?_⟩; rw [← (fub fun p : S2 => σ p.1*(pw ph p.2*u p)).e]; /-> ⊢ ∫ (x : Space) (z : Space), σ (x, z).1 * (pw ph (x, z).2 * u (x, z)) = ∫ (x : Space), σ x * s x -/ simp only [integral_const_mul, ← h1]
  have J2 : HI (fun p : S2 => σ p.2*(pw ph p.1*u p)) (∫ x, σ x*s x) := by
    have := pd.pol.fst (E' := Space); have := sd.pol.snd (E := Space)
    --> this✝ : Pol fun p => pw ph p.1;  this : Pol fun p => σ p.2
    refine ⟨by cl, ?_⟩; rw [← (fub' fun p : S2 => σ p.2*(pw ph p.1*u p)).e]; /-> ⊢ ∫ (x : Space) (x_1 : Space), σ (x_1, x).2 * (pw ph (x_1, x).1 * u (x_1, x)) = ∫ (x : Space), σ x * s x -/ simp only [integral_const_mul, ← h2]
  have := OmP c fun x => x
  --> this : Pol fun p => Om c p.1 p.2
  have X := ((J1.add J2).mul 2).le ((hi fun p : S2 => Om c p.1 p.2*u p^2).add ((I1.add I2).add (I3.mul 2))) fun p => by
    --> p : S2
    --> ⊢ 2 * (σ p.1 * (pw ph p.2 * u p) + σ p.2 * (pw ph p.1 * u p)) ≤ Om c p.1 p.2 * u p ^ 2 + ((Om c p.1 p.2)⁻¹ * (pw ph p.1 * pw ph p.1 * σ p.2 ^ 2) + (Om c p.1 p.2)⁻¹ * (σ p.1 ^ 2 * (pw ph p.2 * pw ph p.2)) + 2 * ((Om c p.1 p.2)⁻¹ * (pw ph p.1 * σ p.1 * (pw ph p.2 * σ p.2))))
    have o : 0 < Om c p.1 p.2 := (omK H hc (cellle _) (cellle _)).1 _ (acl96 _)
    field_simp; /-> ⊢ 2 * u p * (σ p.1 * pw ph p.2 + σ p.2 * pw ph p.1) * Om c p.1 p.2 ≤ u p ^ 2 * Om c p.1 p.2 ^ 2 + (σ p.2 ^ 2 * pw ph p.1 ^ 2 + σ p.1 ^ 2 * pw ph p.2 ^ 2 + 2 * σ p.1 * pw ph p.2 * σ p.2 * pw ph p.1) -/ linarith only [sq_nonneg (Om c p.1 p.2*u p-σ p.1*pw ph p.2-σ p.2*pw ph p.1)]
  --> X : 2 * ((∫ (x : Space), σ x * s x) + ∫ (x : Space), σ x * s x) ≤ (∫ (x : S2), Om c x.1 x.2 * u x ^ 2) + (∑ x ∈ range (nr + 1), (∑ i ∈ range nr, pp i * KK c i x) * cI (fun x => σ x ^ 2) x + ∑ x ∈ range (nr + 1), (∑ i ∈ range nr, pp i * KK c i x) * cI (fun x => σ x ^ 2) x + 2 * ∑ i ∈ range nr, (m i * (pn i / hf c i) + pp i * z i) * ∑ i_1 ∈ range nr, (m i_1 * (pn i_1 / hf c i_1) + pp i_1 * z i_1) * KK c i_1 i)
  have Y := ((n.q (rp 0 0) (V := fun x => hS c (cell ‖x‖)-NN 0 ‖x‖/‖x‖) (by cl)).add (((hi fun x => s x^2).mul DD).add (cellS (F := fun x => σ x^2) (by cl) (hf c)))).eq
    ((n.q (rp 0 0) (V := fun x => rp 0 6-NN 0 ‖x‖/‖x‖) (by cl)).add (((hi fun x => σ x*s x).mul 2).add (cellS (F := fun x => pw ph x*pw ph x) (by cl) fun j => hf c j*z j^2))) fun x => by
    --> x : Space
    --> ⊢ rp 0 0 * ‖gr s x‖ ^ 2 + (hS c (cell ‖x‖) - NN 0 ‖x‖ / ‖x‖) * s x ^ 2 + (DD * s x ^ 2 + hf c (cell ‖x‖) * σ x ^ 2) = rp 0 0 * ‖gr s x‖ ^ 2 + (rp 0 6 - NN 0 ‖x‖ / ‖x‖) * s x ^ 2 + (2 * (σ x * s x) + hf c (cell ‖x‖) * z (cell ‖x‖) ^ 2 * (pw ph x * pw ph x))
    have := (S _ (cellle ‖x‖)).1; simp only [hS, hσ]; generalize NN 0 ‖x‖/‖x‖ = v; field_simp; ring
  --> Y : qq (rp 0 0) (fun x => hS c (cell ‖x‖) - NN 0 ‖x‖ / ‖x‖) s + ((DD * ∫ (x : Space), s x ^ 2) + ∑ i ∈ range (nr + 1), hf c i * cI (fun x => σ x ^ 2) i) = qq (rp 0 0) (fun x => rp 0 6 - NN 0 ‖x‖ / ‖x‖) s + ((2 * ∫ (x : Space), σ x * s x) + ∑ i ∈ range (nr + 1), hf c i * z i ^ 2 * cI (fun x => pw ph x * pw ph x) i)
  simp only [a, mul_comm (hf c _*_), tr] at Y
  --> Y : … = … + ((2 * ∫ (x : Space), σ x * s x) + ∑ i ∈ range nr, pp i * (hf c i * z i ^ 2))
  simp only [show ∀ j, ∑ i ∈ range nr, pp i*KK c i j = hf c j from fun _ => rfl] at X
  --> X : … ≤ … + (∑ x ∈ range (nr + 1), hf c x * cI (fun x => σ x ^ 2) x + ∑ x ∈ range (nr + 1), hf c x * cI (fun x => σ x ^ 2) x + …)
  have kb (j) : ∑ i ∈ range nr, pp i*z i*KK c i j = ∑ r ∈ range 6, y r*KB c j r := by
    simp only [hz, KB, mul_sum, sum_mul]; rw [sum_comm]; /-> ⊢ ∑ y_1 ∈ range 6, ∑ x ∈ range nr, pp x * (y y_1 * hB c x y_1) * KK c x j = ∑ r ∈ range 6, ∑ i ∈ range nr, y r * (KK c j i * (pp i * hB c i r)) -/ exact sum2 fun r i => by rw [KKc]; /-> r i : ℕ  ⊢ pp i * (y r * hB c i r) * KK c j i = y r * (KK c j i * (pp i * hB c i r)) -/ ring
  have G : ∑ r ∈ range 6, ∑ s ∈ range 6, y r*y s*hG c r s = ∑ j ∈ range nr, pp j*(z j*(∑ i ∈ range nr, pp i*z i*KK c i j+hf c j*z j)) := by
    simp only [kb]; simp only [hG, mul_sum]; rw [sum_congr rfl fun r _ => sum_comm, sum_comm]; refine sum_congr rfl fun j _ => ?_
    --> j : ℕ;  x✝ : j ∈ range nr
    --> ⊢ ∑ x ∈ range 6, ∑ x_1 ∈ range 6, y x * y x_1 * (hB c j x * (pp j * (KB c j x_1 + hf c j * hB c j x_1))) = pp j * (z j * (∑ r ∈ range 6, y r * KB c j r + hf c j * z j))
    rw [hz, mul_sum, ← sum_add_distrib, Finset.sum_mul_sum]; simp only [mul_sum]; /-> ⊢ … = ∑ x ∈ range 6, ∑ i ∈ range 6, pp j * (y x * hB c j x * (y i * KB c j i + hf c j * (y i * hB c j i))) -/ exact sum2 fun r s => by ring
  have G2 : ∑ i ∈ range nr, ∑ j ∈ range nr, m i*(∑ r ∈ range 6, hC c r i*hH c r j)*m j = 2*∑ j ∈ range nr, (∑ i ∈ range nr, pp i*z i*KK c i j)*(m j*(pn j/hf c j))+∑ r ∈ range 6, ∑ s ∈ range 6, y r*y s*hG c r s := by
    trans ∑ j ∈ range nr, ∑ r ∈ range 6, y r*hH c r j*m j
    --> ⊢ … = ∑ j ∈ range nr, ∑ r ∈ range 6, y r * hH c r j * m j
    · rw [sum_comm]; refine sum_congr rfl fun j _ => ?_; simp only [hy, mul_sum, sum_mul]; rw [sum_comm]; /-> j : ℕ;  x✝ : j ∈ range nr  ⊢ ∑ y ∈ range 6, ∑ x ∈ range nr, m x * (hC c y x * hH c y j) * m j = ∑ x ∈ range 6, ∑ i ∈ range nr, m i * hC c x i * hH c x j * m j -/ exact sum2 fun _ _ => by ring
    --> ⊢ ∑ j ∈ range nr, ∑ r ∈ range 6, y r * hH c r j * m j = …
    simp only [kb, hH, mul_add, add_mul, sum_add_distrib]; refine congrArg₂ _ ?_ ?_
    --> ⊢ ∑ x ∈ range nr, ∑ x_1 ∈ range 6, y x_1 * (2 * (pn x / hf c x * KB c x x_1)) * m x = 2 * ∑ x ∈ range nr, (∑ r ∈ range 6, y r * KB c x r) * (m x * (pn x / hf c x))
    · simp only [mul_sum, sum_mul]; /-> ⊢ … = ∑ x ∈ range nr, ∑ i ∈ range 6, 2 * (y i * KB c x i * (m x * (pn x / hf c x))) -/ exact sum2 fun _ _ => by ring
    --> ⊢ ∑ x ∈ range nr, ∑ x_1 ∈ range 6, (y x_1 * ∑ s ∈ range 6, hG c x_1 s * hC c s x) * m x = …
    rw [sum_comm]; refine sum_congr rfl fun r _ => ?_; generalize y r = t; simp only [hy, mul_sum, sum_mul]; rw [sum_comm]; /-> r : ℕ;  x✝ : r ∈ range 6;  t : ℝ  ⊢ ∑ y ∈ range 6, ∑ x ∈ range nr, t * (hG c r y * hC c y x) * m x = ∑ x ∈ range 6, ∑ i ∈ range nr, t * (m i * hC c x i) * hG c r x -/ exact sum2 fun _ _ => by ring
  have G3 := sw nr (fun j => m j*(pn j/hf c j)) fun j => pp j*z j
  --> G3 : ∑ j ∈ range nr, (∑ i ∈ range nr, m i * (pn i / hf c i) * KK c i j) * (pp j * z j) = ∑ j ∈ range nr, (∑ i ∈ range nr, pp i * z i * KK c i j) * (m j * (pn j / hf c j))
  have G4 : ∑ j ∈ range nr, (m j*(pn j/hf c j)+pp j*z j)*∑ i ∈ range nr, (m i*(pn i/hf c i)+pp i*z i)*KK c i j+∑ j ∈ range nr, pp j*(hf c j*z j^2) =
      ∑ j ∈ range nr, (∑ i ∈ range nr, m i*(pn i/hf c i)*KK c i j)*(m j*(pn j/hf c j))+∑ i ∈ range nr, ∑ j ∈ range nr, m i*(∑ r ∈ range 6, hC c r i*hH c r j)*m j := by
    rw [G2, G, two_mul]; nth_rw 1 [← G3]; simp only [← sum_add_distrib]; refine sum_congr rfl fun j _ => ?_; simp only [add_mul, sum_add_distrib]; /-> j : ℕ;  x✝ : j ∈ range nr  ⊢ (long) -/ ring
  have G5 : 0 ≤ 4*π*∑ i ∈ range nr, ∑ j ∈ range nr, m i*rmat 0 (hS c i) i j*m j+DD*(∫ x, pw ph x*s x)^2+c*(∫ x, pw hX x*s x)^2-(∑ j ∈ range nr, (∑ i ∈ range nr, m i*(pn i/hf c i)*KK c i j)*(m j*(pn j/hf c j))+∑ i ∈ range nr, ∑ j ∈ range nr, m i*(∑ r ∈ range 6, hC c r i*hH c r j)*m j) := by
    refine (P m).trans_eq ?_; rw [M, M, sq, sq, Finset.sum_mul_sum, Finset.sum_mul_sum]
    simp only [mul_sum (range nr), sum_mul (range nr), ← sum_add_distrib, ← sum_sub_distrib]; exact sum2 fun i j => by rw [KKc c j i]; unfold pn; ring
  linarith only [G4, G5, X, Y, Q]
end
def V2 (c : ℕ) (p : S2) := Om c p.1 p.2-CC-rho-mu*‖p.1‖⁻¹-mu*‖p.2‖⁻¹
def T2 (u : S2 → ℝ) := ∑ k, ((∫ p, fderiv ℝ u p (bv k,0)^2)+∫ p, fderiv ℝ u p (0,bv k)^2)
theorem V2S (c) : Sg fun p => V2 c p := by
  have := OmP c fun x => x; have := sg1.fst (E' := Space); have := sg1.snd (E := Space); unfold V2; /-> this✝¹ : Pol fun p => Om c p.1 p.2;  this✝ : Sg fun p => ‖p.1‖⁻¹;  this : Sg fun p => ‖p.2‖⁻¹  ⊢ Sg fun p => Om c p.1 p.2 - CC - rho - mu * ‖p.1‖⁻¹ - mu * ‖p.2‖⁻¹ -/ cl
theorem hill (H : Facts) {c} (hc : c < 2) {u : S2 → ℝ} (cu : Cc u) (sy : ∀ x y, u (x,y) = u (y,x)) (r : ∀ (R : Iso) x y, u (R x,R y) = u (x,y)) :
    0 ≤ T2 u/2+(∫ p, V2 c p*u p^2)+2*c*(∫ p : S2, pw hX p.1*(pw ph p.2*u p))^2 := by
  obtain ⟨c0, P0, t, m, L, -⟩ := H.2.2.2.2.2.2.2.2.1
  --> c0 : 0 < nc;  P0 : 0 < PP;  t : rp 0 0 = 0.5;  m : mu ≤ rp 0 1;  L : rL 0 1 = 0
  have pd := phD H; have n := cu.nice; obtain ⟨cs, ds⟩ := cu.fib pd.pol
  --> pd : Dec fun x => pw ph x;  n : Nice u;  cs : Cc fun x => ∫ (z : Space), pw ph z * u (x, z)
  --> ds : ∀ (x v : Space), (fderiv ℝ (fun x => ∫ (z : Space), pw ph z * u (x, z)) x) v = ∫ (z : Space), pw ph z * (fderiv ℝ u (x, z)) (v, 0)
  have p1 : HI (fun x => pw ph x^2) 1 := ⟨by cl, by
    --> ⊢ ∫ (x : Space), pw ph x ^ 2 = 1
    simp only [sq]; rw [pwpw H]; simp only [ph, div_mul_div_comm, mul_self_sqrt P0.le]; simp only [div_mul_eq_mul_div, ← Finset.sum_div, ← sq]; rw [← mul_div_assoc]; /-> ⊢ (4 * π * ∑ i ∈ range nr, rG 0 0 i ^ 2 * rh i) / PP = 1 -/ exact div_self P0.ne'⟩
  have sp := pd.pol.snd (E := Space); have := (hXD H).pol.fst (E' := Space)
  --> sp : Pol fun p => pw ph p.2;  this : Pol fun p => pw hX p.1
  obtain ⟨s, h1⟩ : ∃ s : Space → ℝ, ∀ x, s x = ∫ z, pw ph z*u (x,z) := ⟨_, fun _ => rfl⟩
  rw [← (fub fun p : S2 => pw hX p.1*(pw ph p.2*u p)).e]; simp only [integral_const_mul, ← h1] at cs ds ⊢
  --> cs : Cc fun x => s x
  --> ds : ∀ (x v : Space), (fderiv ℝ (fun x => s x) x) v = ∫ (z : Space), pw ph z * (fderiv ℝ u (x, z)) (v, 0)
  --> ⊢ 0 ≤ (T2 u / 2 + ∫ (p : S2), V2 c p * u p ^ 2) + 2 * ↑c * (∫ (x : Space), pw hX x * s x) ^ 2
  have h2 (z) : s z = ∫ x, pw ph x*u (x,z) := by simp only [h1, sy z]
  have A := hill1 H hc n.f0 cs (fun R x => by rw [h1, h1]; exact (iiso R fun z => by simp only [r, pw, R.norm_map]).symm) h1 h2
  --> A : 0 ≤ (qq (rp 0 0) (fun x => rp 0 6 - NN 0 ‖x‖ / ‖x‖) fun x => s x) - DD * ((∫ (x : Space), s x ^ 2) - (∫ (x : Space), pw ph x * s x) ^ 2) + (∫ (p : S2), Om c p.1 p.2 * u p ^ 2) / 2 + ↑c * (∫ (x : Space), pw hX x * s x) ^ 2
  have ns := cs.nice
  --> ns : Nice fun x => s x
  have D (x z v) : fderiv ℝ u (x,z) (v,0) = fderiv ℝ u (z,x) (0,v) := by
    refine Eq.trans ?_ (dequiv u (.prodComm ℝ Space Space) (x,z) (v,0)); congr 2; ext p; /-> p : S2  ⊢ u p = u ((ContinuousLinearEquiv.prodComm ℝ Space Space) p) -/ exact sy _ _
  have := NNpol H c0; obtain ⟨V, hV, v⟩ : ∃ V : Space → ℝ, (fun x => rp 0 6-NN 0 ‖x‖/‖x‖) = V ∧ Sg V := ⟨_, rfl, by cl⟩
  --> this : Pol fun x => NN 0 ‖x‖
  have I := ((HI.sum Finset.univ fun k _ => perpI (n.f1 (0,bv k)) pd (ns.f1 (bv k)) (Pol.const 1).sg p1 fun z => by simp only [ds, D]).mul (1/2)).add (perpI n.f0 pd ns.f0 v p1 h2)
  --> I : HI (fun x => 1 / 2 * ∑ i, 1 * ((fderiv ℝ u x) (0, bv i) - pw ph x.1 * (fderiv ℝ (fun x => s x) x.2) (bv i)) ^ 2 + V x.2 * (u x - pw ph x.1 * s x.2) ^ 2) (1 / 2 * ∑ i, ((∫ (p : S2), 1 * (fderiv ℝ u p) (0, bv i) ^ 2) - ∫ (z : Space), 1 * (fderiv ℝ (fun x => s x) z) (bv i) ^ 2) + ((∫ (p : S2), V p.2 * u p ^ 2) - ∫ (z : Space), V z * s z ^ 2))
  have N := hi fun x => pw ph x*s x; generalize ∫ x, pw ph x*s x = a at *
  --> a : ℝ;  A : 0 ≤ … - DD * ((∫ (x : Space), s x ^ 2) - a ^ 2) + … + …
  --> N : HI (fun x => pw ph x * s x) a
  have gs (f x) : ‖gr f x‖^2 = ∑ k, fderiv ℝ f x (bv k)^2 := by simp [EuclideanSpace.norm_sq_eq, gr]
  have B := (N.mul (2*DD*a)).le ((fub _ I.i).add (((hi fun x => s x^2).add (p1.mul (a^2))).mul DD)) fun x => by
    --> x : Space
    --> ⊢ 2 * DD * a * (pw ph x * s x) ≤ (∫ (z : Space), 1 / 2 * ∑ i, 1 * ((fderiv ℝ u (x, z)) (0, bv i) - pw ph (x, z).1 * (fderiv ℝ (fun x => s x) (x, z).2) (bv i)) ^ 2 + V (x, z).2 * (u (x, z) - pw ph (x, z).1 * s (x, z).2) ^ 2) + DD * (s x ^ 2 + a ^ 2 * pw ph x ^ 2)
    have nx := (cu.sl x).nice; have := nx.f0
    --> nx : Nice fun z => u (x, z);  this : Dec fun z => u (x, z)
    have b := base0 H c0 ((cu.sl x).lin cs 1 (-pw ph x))
    --> b : 0 ≤ (qq (rp 0 0) (fun x => rp 0 6 - NN 0 ‖x‖ / ‖x‖) fun x_1 => 1 * u (x, x_1) + -pw ph x * s x_1) + ∑ k ∈ range 2, rL 0 k * (∫ (x_1 : Space), pw (rG 0 k) x_1 * (1 * u (x, x_1) + -pw ph x * s x_1)) ^ 2
    have e : ∫ z, pw (rG 0 0) z*(1*u (x,z)+ -pw ph x*s z) = √PP*(s x-pw ph x*a) := ((((hi fun z => pw ph z*u (x,z)).sub (N.mul (pw ph x))).mul √PP).cg (fun z => by
      --> z : Space
      --> ⊢ pw (rG 0 0) z * (1 * u (x, z) + -pw ph x * s z) = √PP * (pw ph z * u (x, z) - pw ph x * (pw ph z * s z))
      rw [show pw (rG 0 0) z = √PP*pw ph z by unfold pw ph; have := sqrt_pos.2 P0; split_ifs; field_simp; simp]; ring) (by rw [h1])).e
    rw [hV, ← ((nx.lin ns _ _).q _ v).e] at b
    --> b : 0 ≤ (∫ (x_1 : Space), rp 0 0 * ‖gr (fun x_2 => 1 * u (x, x_2) + -pw ph x * s x_2) x_1‖ ^ 2 + V x_1 * (1 * u (x, x_1) + -pw ph x * s x_1) ^ 2) + …
    simp only [sum_range_succ, sum_range_zero, L, e, mul_pow, sq_sqrt P0.le, gs, nx.dlin ns, cu.dsl, t] at b
    --> b : 0 ≤ (∫ (x_1 : Space), 0.5 * ∑ x_2, (1 * (fderiv ℝ u (x, x_1)) (0, bv x_2) + -pw ph x * (fderiv ℝ (fun x => s x) x_1) (bv x_2)) ^ 2 + …) + (0 + rL 0 0 * (PP * (s x - pw ph x * a) ^ 2) + 0 * (∫ (x_1 : Space), pw (rG 0 1) x_1 * (1 * u (x, x_1) + -pw ph x * s x_1)) ^ 2)
    simp only [one_mul, neg_mul, ← sub_eq_add_neg, show (0.5:ℝ) = 1/2 by norm_num, DD] at b ⊢; linarith only [b]
  --> B : 2 * DD * a * a ≤ (∫ (p : Space × Space), 1 / 2 * ∑ i, 1 * ((fderiv ℝ u p) (0, bv i) - pw ph p.1 * (fderiv ℝ (fun x => s x) p.2) (bv i)) ^ 2 + V p.2 * (u p - pw ph p.1 * s p.2) ^ 2) + DD * ((∫ (x : Space), s x ^ 2) + a ^ 2 * 1)
  rw [I.e] at B; simp only [one_mul, sum_sub_distrib] at B
  --> B : 2 * DD * a * a ≤ 1 / 2 * ((∑ x, ∫ (p : S2), (fderiv ℝ u p) (0, bv x) ^ 2) - ∑ x, ∫ (z : Space), (fderiv ℝ (fun x => s x) z) (bv x) ^ 2) + ((∫ (p : S2), V p.2 * u p ^ 2) - ∫ (z : Space), V z * s z ^ 2) + …
  have T : TT s = ∑ k, ∫ x, fderiv ℝ s x (bv k)^2 := ns.T.eq (HI.sum _ fun k _ => hi _) (gs s)
  have T' : T2 u = 2*∑ k, ∫ p, fderiv ℝ u p (0,bv k)^2 := by
    rw [mul_sum]; refine sum_congr rfl fun k _ => ?_; rw [two_mul]; congr 1
    --> k : Fin 3;  x✝ : k ∈ Finset.univ
    --> ⊢ ∫ (p : S2), (fderiv ℝ u p) (bv k, 0) ^ 2 = ∫ (p : S2), (fderiv ℝ u p) (0, bv k) ^ 2
    exact (icg fun p : S2 => by rw [D]; rfl).trans (integral_prod_swap fun p : S2 => fderiv ℝ u p (0,bv k)^2)
  have U : ∫ p : S2, ‖p.1‖⁻¹*u p^2 = ∫ p : S2, ‖p.2‖⁻¹*u p^2 := (icg fun p : S2 => by rw [sy]; rfl).trans (integral_prod_swap fun p : S2 => ‖p.2‖⁻¹*u p^2)
  have := OmP c fun x => x; have := sg1.fst (E' := Space); have := sg1.snd (E := Space); have := v.snd (E := Space); have := V2S c
  --> this✝³ : Pol fun p => Om c p.1 p.2;  this✝² : Sg fun p => ‖p.1‖⁻¹;  this✝¹ : Sg fun p => ‖p.2‖⁻¹
  --> this✝ : Sg fun p => V p.2;  this : Sg fun p => V2 c p
  have C := ((((hi fun p : S2 => V p.2*u p^2).mul 2).add (hi fun p : S2 => Om c p.1 p.2*u p^2)).add (((hi fun p : S2 => ‖p.2‖⁻¹*u p^2).sub (hi fun p : S2 => ‖p.1‖⁻¹*u p^2)).mul mu)).le (hi fun p => V2 c p*u p^2) fun p => by
    --> p : S2
    --> ⊢ 2 * (V p.2 * u p ^ 2) + Om c p.1 p.2 * u p ^ 2 + mu * (‖p.2‖⁻¹ * u p ^ 2 - ‖p.1‖⁻¹ * u p ^ 2) ≤ V2 c p * u p ^ 2
    have k : mu ≤ NN 0 ‖p.2‖ := by
      have := rp0 H c0 2; have := rp0 H c0 3; have := rp0 H c0 4; have := rp0 H c0 5
      --> this✝² : 0 ≤ rp 0 2;  this✝¹ : 0 ≤ rp 0 3;  this✝ : 0 ≤ rp 0 4;  this : 0 ≤ rp 0 5
      rw [NN, add_assoc]; /-> ⊢ mu ≤ rp 0 1 + (rp 0 2 / (‖p.2‖ + rp 0 3) + rp 0 4 / (‖p.2‖ + rp 0 5)) -/ exact le_add_of_le_of_nonneg m (by positivity)
    simp only [← hV, V2, CC]; /-> ⊢ 2 * ((rp 0 6 - NN 0 ‖p.2‖ / ‖p.2‖) * u p ^ 2) + Om c p.1 p.2 * u p ^ 2 + … ≤ (Om c p.1 p.2 - (-2 * rp 0 6 - rho) - rho - mu * ‖p.1‖⁻¹ - mu * ‖p.2‖⁻¹) * u p ^ 2 -/ linear_combination (2*‖p.2‖⁻¹*u p^2)*k
  --> C : ((2 * ∫ (x : S2), V x.2 * u x ^ 2) + ∫ (x : S2), Om c x.1 x.2 * u x ^ 2) + mu * ((∫ (x : S2), ‖x.2‖⁻¹ * u x ^ 2) - ∫ (x : S2), ‖x.1‖⁻¹ * u x ^ 2) ≤ ∫ (x : S2), V2 c x * u x ^ 2
  rw [U] at C; rw [hV, qq, t] at A
  --> A : 0 ≤ ((0.5 * TT fun x => s x) + ∫ (x : Space), V x * s x ^ 2) - … + … + …
  --> C : … + mu * ((∫ (x : S2), ‖x.2‖⁻¹ * u x ^ 2) - ∫ (p : S2), ‖p.2‖⁻¹ * u p ^ 2) ≤ ∫ (x : S2), V2 c x * u x ^ 2
  linarith only [A, B, C, T, T']
end Z
end
end
section
open MeasureTheory Filter Topology Real
open scoped RealInnerProductSpace
noncomputable section
set_option maxHeartbeats 300000
namespace Z
open Numerics
open Finset (range mem_range sum_range_succ sum_range_zero sum_congr mul_sum sum_mul sum_add_distrib sum_sub_distrib sum_le_sum sum_nonneg sum_comm)
section
variable {f : C3 → ℝ}
def Wt (x y : Space) := (1-mu)*(‖x‖⁻¹+‖y‖⁻¹)+W0 ‖x‖ ‖y‖ (cz x y)
theorem WtS {E : Type} [NormedAddCommGroup E] [NormedSpace ℝ E] [FiniteDimensional ℝ E] [MeasureSpace E] [BorelSpace E] [(volume : Measure E).IsAddHaarMeasure] {x y : E → Space} (mx : Measurable x) (my : Measurable y) (a : Sg fun p => ‖x p‖⁻¹) (b : Sg fun p => ‖y p‖⁻¹) : Sg fun p => Wt (x p) (y p) := by
  have k (q : E → ℝ) (m : Measurable q) (h : ∀ p, ‖x p‖ ≤ q p ∧ ‖y p‖ ≤ q p ∧ (x p = 0 → y p = 0 → q p = 0)) : Sg fun p => (q p)⁻¹ := by
    refine (a.add b).mono m.inv fun p => ?_
    --> p : E  ⊢ |(q p)⁻¹| ≤ |‖x p‖⁻¹ + ‖y p‖⁻¹|
    obtain ⟨h1, h2, h3⟩ := h p
    --> h1 : ‖x p‖ ≤ q p;  h2 : ‖y p‖ ≤ q p;  h3 : x p = 0 → y p = 0 → q p = 0
    refine abs_le_abs_of_nonneg (inv_nonneg.2 ((norm_nonneg _).trans h1)) ?_
    --> ⊢ (q p)⁻¹ ≤ ‖x p‖⁻¹ + ‖y p‖⁻¹
    by_cases u : x p = 0
    --> u : x p = 0
    · by_cases v : y p = 0
      --> v : y p = 0
      · simp [h3 u v, u]
      --> v : ¬y p = 0
      · exact le_add_of_nonneg_of_le (by positivity) (inv_anti₀ (norm_pos_iff.2 v) h2)
    --> u : ¬x p = 0
    · exact le_add_of_le_of_nonneg (inv_anti₀ (norm_pos_iff.2 u) h1) (by positivity)
  have l (r s : ℝ) : r ≤ hy r s ∧ s ≤ hy r s := ⟨le_sqrt_of_sq_le (by nlinarith), le_sqrt_of_sq_le (by nlinarith)⟩
  have h1 := k (fun p => hy ‖x p‖ ‖y p‖) (by unfold hy; fun_prop) fun p => ⟨(l _ _).1, (l _ _).2, fun u v => by simp [u, v, hy]⟩
  --> h1 : Sg fun p => (hy ‖x p‖ ‖y p‖)⁻¹
  have h2 := k (fun p => hy ‖x p‖ ‖y p‖+‖x p‖+‖y p‖) (by unfold hy; fun_prop) fun p => by
    --> p : E
    --> ⊢ ‖x p‖ ≤ hy ‖x p‖ ‖y p‖ + ‖x p‖ + ‖y p‖ ∧ ‖y p‖ ≤ hy ‖x p‖ ‖y p‖ + ‖x p‖ + ‖y p‖ ∧ (x p = 0 → y p = 0 → hy ‖x p‖ ‖y p‖ + ‖x p‖ + ‖y p‖ = 0)
    have := l ‖x p‖ ‖y p‖; have := norm_nonneg (x p); have := norm_nonneg (y p)
    --> this✝¹ : ‖x p‖ ≤ hy ‖x p‖ ‖y p‖ ∧ ‖y p‖ ≤ hy ‖x p‖ ‖y p‖;  this✝ : 0 ≤ ‖x p‖;  this : 0 ≤ ‖y p‖
    exact ⟨by linarith, by linarith, fun u v => by simp [u, v, hy]⟩
  --> h2 : Sg fun p => (hy ‖x p‖ ‖y p‖ + ‖x p‖ + ‖y p‖)⁻¹
  have h3 : Pol fun p => cz (x p) (y p) := Pol.bdd (by unfold cz un; fun_prop) 1 fun p => (abs_real_inner_le_norm _ _).trans (mul_le_one₀ (unle _) (norm_nonneg _) (unle _))
  have h4 : Pol fun p => ‖x p‖*‖y p‖/hy ‖x p‖ ‖y p‖^2 := Pol.bdd (by unfold hy; fun_prop) 1 fun p => by
    --> p : E  ⊢ |‖x p‖ * ‖y p‖ / hy ‖x p‖ ‖y p‖ ^ 2| ≤ 1
    rw [abs_of_nonneg (by positivity), hy, sq_sqrt (by positivity)]
    --> ⊢ ‖x p‖ * ‖y p‖ / (‖x p‖ ^ 2 + ‖y p‖ ^ 2) ≤ 1
    exact div_le_one_of_le₀ (by nlinarith [sq_nonneg (‖x p‖-‖y p‖)]) (by positivity)
  have h5 : Sg fun p => (2*hy ‖x p‖ ‖y p‖)⁻¹ := by simp only [mul_inv]; /-> ⊢ Sg fun p => 2⁻¹ * (hy ‖x p‖ ‖y p‖)⁻¹ -/ exact h1.pmul (.const _)
  clear k l
  exact ((a.add b).pmul (.const _)).add ((((((h2.div (.const 2)).neg.sub (h1.div h4)).add (h5.div h3)).sub (Pol.const _).sg).sub (((Pol.const mu).mul h3).mul h4).sg).pmul (.const _))
lemma trit3 {f : Space → ℝ} (n : Nice f) {d : Space} (z : d ≠ 0) : 0 ≤ ∫ x, (iM/2*‖gr f x‖^2+ -Wt x (x-d)*f x^2) := by
  have v : Sg fun x => -Wt x (x-d) := (WtS (by fun_prop) (by fun_prop) sg1 (sg1c d)).neg
  rw [(n.q _ v).e]
  --> ⊢ 0 ≤ qq (iM / 2) (fun x => -Wt x (x - d)) f
  have d0 : 0 < ‖d‖^2/2 := by positivity
  have l (x : Space) : ‖d‖^2/2 ≤ ‖x-0‖*‖x-0‖+‖x-d‖*‖x-d‖ := by
    have := norm_sub_le x (x-d); simp only [sub_sub_cancel, sub_zero] at *; /-> this : ‖d‖ ≤ ‖x‖ + ‖x - d‖  ⊢ ‖d‖ ^ 2 / 2 ≤ ‖x‖ * ‖x‖ + ‖x - d‖ * ‖x - d‖ -/ nlinarith [sq_nonneg (‖x‖-‖x-d‖), norm_nonneg d]
  have a := Gr.norm 0; have b := Gr.norm d
  --> a : Gr (fun x => ‖x - 0‖) fun x => un (x - 0);  b : Gr (fun x => ‖x - d‖) fun x => un (x - d)
  have q := ((((a.mul a).add (b.mul b)).sqrt d0 l).inv (sqrt_pos.2 d0) fun x => sqrt_le_sqrt (l x)).aff 0 mu
  --> q : Gr (fun x => 0 + mu * (√(‖x - 0‖ * ‖x - 0‖ + ‖x - d‖ * ‖x - d‖))⁻¹) fun x => mu • -(√(‖x - 0‖ * ‖x - 0‖ + ‖x - d‖ * ‖x - d‖))⁻¹ ^ 2 • ((√(‖x - 0‖ * ‖x - 0‖ + ‖x - d‖ * ‖x - d‖))⁻¹ / 2) • (‖x - 0‖ • un (x - 0) + ‖x - 0‖ • un (x - 0) + (‖x - d‖ • un (x - d) + ‖x - d‖ • un (x - d)))
  refine (q.smul ((b.smul (Dv.un 0)).add (a.smul (Dv.un d)))).barta n v (by norm_num [iM]) ?_
  filter_upwards [ae0, aene d] with x h k
  --> x : Space;  h : x ≠ 0;  k : x - d ≠ 0  ⊢ (long)
  simp only [sub_zero]; generalize x-d = y at *
  --> y : Space;  k : y ≠ 0  ⊢ (long)
  have r := norm_pos_iff.2 h; have s := norm_pos_iff.2 k
  --> r : 0 < ‖x‖;  s : 0 < ‖y‖  ⊢ (long)
  have q0 : 0 < hy ‖x‖ ‖y‖ := by unfold hy; /-> ⊢ 0 < √(‖x‖ ^ 2 + ‖y‖ ^ 2) -/ positivity
  have q2 : hy ‖x‖ ‖y‖^2 = ‖x‖^2+‖y‖^2 := sq_sqrt (by positivity)
  rw [show √(‖x‖*‖x‖+‖y‖*‖y‖) = hy ‖x‖ ‖y‖ by simp [hy, pow_two]]
  --> ⊢ 0 ≤ iM / 2 * (⟪mu • -(hy ‖x‖ ‖y‖)⁻¹ ^ 2 • ((hy ‖x‖ ‖y‖)⁻¹ / 2) • (‖x‖ • un x + ‖x‖ • un x + (‖y‖ • un y + ‖y‖ • un y)), ‖y‖ • un x + ‖x‖ • un y⟫ + (0 + mu * (hy ‖x‖ ‖y‖)⁻¹) * (⟪un y, un x⟫ + ‖y‖ * (2 / ‖x‖) + (⟪un x, un y⟫ + ‖x‖ * (2 / ‖y‖))) - ⟪(0 + mu * (hy ‖x‖ ‖y‖)⁻¹) • (‖y‖ • un x + ‖x‖ • un y), (0 + mu * (hy ‖x‖ ‖y‖)⁻¹) • (‖y‖ • un x + ‖x‖ • un y)⟫) + -Wt x y
  ex; simp only [unun h, unun k, real_inner_comm (un x) (un y), Wt, W0, cz]
  rw [show 1-mu = iM*mu by norm_num [mu, iM]]
  generalize hy ‖x‖ ‖y‖ = Q at q0 q2 ⊢; generalize ⟪un x,un y⟫ = c; generalize ‖x‖ = R at r q2 ⊢; generalize ‖y‖ = S at s q2 ⊢
  --> Q : ℝ;  q0 : 0 < Q;  c R : ℝ;  r : 0 < R;  S : ℝ;  s : 0 < S;  q2 : Q ^ 2 = R ^ 2 + S ^ 2  ⊢ (long)
  have e : 2/(Q+R+S) = R⁻¹+S⁻¹-(S/R+R/S)/Q := by field_simp; /-> ⊢ 2 * Q * R * S = (Q + R + S) * (Q * (S + R) - (S ^ 2 + R ^ 2)) -/ linear_combination (-R-S)*q2
  have e2 : (R^2+S^2)/Q^2 = 1 := by rw [← q2]; /-> ⊢ Q ^ 2 / Q ^ 2 = 1 -/ field_simp
  rw [e]; apply le_of_eq; linear_combination (iM*mu^2/2+iM*mu*c/(2*Q))*e2
theorem WtS3 : Sg fun p : C3 => Wt p.1.1 p.1.2 := WtS (by fun_prop) (by fun_prop) sgX sgY
def shL : C3 ≃L[ℝ] C3 := LinearEquiv.toContinuousLinearEquiv
  { toFun p := ((p.2,p.2-p.1.1),p.2-p.1.2), invFun p := ((p.1.1-p.1.2,p.1.1-p.2),p.1.1),
    map_add' p q := (by simp; constructor <;> abel), map_smul' c p := (by simp [smul_sub]), left_inv p := (by simp), right_inv p := by simp }
theorem triton (h : Cc f) : ∃ a, 0 ≤ a ∧ HI (fun p => iM/2*‖dX (fderiv ℝ f p)+dY (fderiv ℝ f p)+dZ (fderiv ℝ f p)‖^2-Wt p.1.1 p.1.2*f p^2) a := by
  have n := h.nice; have := WtS3
  --> n : Nice f;  this : Sg fun p => Wt p.1.1 p.1.2
  refine ⟨_, ?_, hi _ (by co; simp only [dX, dY, dZ]; cl)⟩
  --> ⊢ 0 ≤ ∫ (x : C3), iM / 2 * ‖dX (fderiv ℝ f x) + dY (fderiv ℝ f x) + dZ (fderiv ℝ f x)‖ ^ 2 - Wt x.1.1 x.1.2 * f x ^ 2
  obtain ⟨c, c0, e⟩ := iequiv shL
  --> c : ℝ;  c0 : 0 < c;  e : ∀ (f : C3 → ℝ), ∫ (x : C3), f (shL x) = c * ∫ (x : C3), f x
  refine nonneg_of_mul_nonneg_right ?_ c0; rw [← e]
  --> ⊢ 0 ≤ ∫ (x : C3), iM / 2 * ‖dX (fderiv ℝ f (shL x)) + dY (fderiv ℝ f (shL x)) + dZ (fderiv ℝ f (shL x))‖ ^ 2 - Wt (shL x).1.1 (shL x).1.2 * f (shL x) ^ 2
  have k (F : C3 → ℝ) (h : ∀ᵐ s, 0 ≤ ∫ z, F (s,z)) : 0 ≤ ∫ p, F p := by
    by_cases i : Integrable F
    --> i : Integrable F volume
    · rw [← (fub F i).e]; /-> ⊢ 0 ≤ ∫ (x : S2) (z : Space), F (x, z) -/ exact integral_nonneg_of_ae h
    --> i : ¬Integrable F volume
    · rw [integral_undef i]
  apply k
  --> ⊢ ∀ᵐ (s : S2), 0 ≤ ∫ (z : Space), iM / 2 * ‖dX (fderiv ℝ f (shL (s, z))) + dY (fderiv ℝ f (shL (s, z))) + dZ (fderiv ℝ f (shL (s, z)))‖ ^ 2 - Wt (shL (s, z)).1.1 (shL (s, z)).1.2 * f (shL (s, z)) ^ 2
  filter_upwards [(Measure.quasiMeasurePreserving_fst (μ := volume) (ν := (volume : Measure Space))).ae ae0] with s z
  --> s : S2;  z : s.1 ≠ 0
  refine (trit3 ((h.equiv shL).sl s).nice z).trans_eq (icg fun x => ?_)
  --> x : Space
  --> ⊢ iM / 2 * ‖gr (fun z => f (shL (s, z))) x‖ ^ 2 + -Wt x (x - s.1) * f (shL (s, x)) ^ 2 = iM / 2 * ‖dX (fderiv ℝ f (shL (s, x))) + dY (fderiv ℝ f (shL (s, x))) + dZ (fderiv ℝ f (shL (s, x)))‖ ^ 2 - Wt (shL (s, x)).1.1 (shL (s, x)).1.2 * f (shL (s, x)) ^ 2
  have : gr (fun z => f (shL (s,z))) x = dX (fderiv ℝ f (shL (s,x)))+dY (fderiv ℝ f (shL (s,x)))+dZ (fderiv ℝ f (shL (s,x))) := by
    ext k; simp only [gr]; rw [(h.equiv shL).dsl, dequiv, show shL (0,bv k) = ((bv k,bv k),bv k) by simp [shL], dXYZ]; /-> k : Fin 3  ⊢ ⟪bv k, dX (fderiv ℝ f (shL (s, x)))⟫ + ⟪bv k, dY (fderiv ℝ f (shL (s, x)))⟫ + ⟪bv k, dZ (fderiv ℝ f (shL (s, x)))⟫ = (… + dZ (fderiv ℝ f (shL (s, x)))).ofLp k -/ simp [inbv]
  rw [this, neg_mul, ← sub_eq_add_neg]; /-> ⊢ … - Wt x (x - s.1) * f (shL (s, x)) ^ 2 = iM / 2 * ‖dX (fderiv ℝ f (shL (s, x))) + dY (fderiv ℝ f (shL (s, x))) + dZ (fderiv ℝ f (shL (s, x)))‖ ^ 2 - … -/ rfl
def Jg (a b x : Space) := ⟪a,x⟫•b-⟪b,x⟫•a
lemma rfE (a x : Space) : rf a x = x-(2*(⟪a,x⟫/⟪a,a⟫))•a := by
  rw [rf, Submodule.reflection_orthogonal_apply, Submodule.reflection_singleton_apply]; simp; /-> ⊢ 2 • (⟪a, x⟫ / ‖a‖ ^ 2) • a = (2 * (⟪a, x⟫ / ‖a‖ ^ 2)) • a -/ module
lemma curve (a b : Space) : ∃ R : ℝ → Iso, ∀ x, R 0 x = x ∧ HasDerivAt (fun t => R t x) (Jg a b x) 0 := by
  by_cases z : a = 0
  --> z : a = 0
  · exact ⟨fun _ => 1, fun x => ⟨rfl, by simpa [z, Jg] using hasDerivAt_const (0:ℝ) x⟩⟩
  --> z : ¬a = 0
  have n : ⟪a,a⟫ ≠ 0 := by simpa using z
  refine ⟨fun t => (rf a).trans (rf (a+t•(⟪a,a⟫/2)•b)), fun x => ⟨by simp only [zero_smul, add_zero, LinearIsometryEquiv.trans_apply, rf, Submodule.reflection_reflection], ?_⟩⟩
  --> x : Space
  --> ⊢ HasDerivAt (fun t => ((fun t => LinearIsometryEquiv.trans (rf a) (rf (a + t • (⟪a, a⟫ / 2) • b))) t) x) (Jg a b x) 0
  have d := ((hasDerivAt_id' (0:ℝ)).smul_const ((⟪a,a⟫/2)•b)).const_add a
  --> d : HasDerivAt (fun x => a + x • (⟪a, a⟫ / 2) • b) (1 • (⟪a, a⟫ / 2) • b) 0
  have := ((((d.inner ℝ (hasDerivAt_const _ (rf a x))).fun_div (d.inner ℝ d) (by simpa using z)).const_mul 2).fun_smul d).const_sub (rf a x)
  simp only [← rfE] at this
  refine this.congr_deriv ?_
  simp only [zero_smul, add_zero, one_smul, rfE, Jg]; ex; rw [real_inner_comm a b]
  --> ⊢ -((2 * ((⟪a, x⟫ - 2 * (⟪a, x⟫ / ⟪a, a⟫) * ⟪a, a⟫) / ⟪a, a⟫)) • (⟪a, a⟫ / 2) • b + (2 * (((0 + (⟪a, a⟫ / 2 * ⟪b, x⟫ - 2 * (⟪a, x⟫ / ⟪a, a⟫) * (⟪a, a⟫ / 2 * ⟪a, b⟫))) * ⟪a, a⟫ - (⟪a, x⟫ - 2 * (⟪a, x⟫ / ⟪a, a⟫) * ⟪a, a⟫) * (⟪a, a⟫ / 2 * ⟪a, b⟫ + ⟪a, a⟫ / 2 * ⟪a, b⟫)) / ⟪a, a⟫ ^ 2)) • a) = ⟪a, x⟫ • b - ⟪b, x⟫ • a
  match_scalars <;> field_simp <;> ring
lemma infR (h : Cc f) (r : Ro f) (a b) (p : C3) : fderiv ℝ f p ((Jg a b p.1.1,Jg a b p.1.2),Jg a b p.2) = 0 := by
  obtain ⟨R, k⟩ := curve a b
  --> R : ℝ → Iso;  k : ∀ (x : Space), (R 0) x = x ∧ HasDerivAt (fun t => (R t) x) (Jg a b x) 0
  have := (h.nice.has p).comp_hasDerivAt_of_eq 0 (((k p.1.1).2.prodMk (k p.1.2).2).prodMk (k p.2).2) (by simp [(k _).1])
  --> this : HasDerivAt (f ∘ fun x => (((R x) p.1.1, (R x) p.1.2), (R x) p.2)) ((fderiv ℝ f p) ((Jg a b p.1.1, Jg a b p.1.2), Jg a b p.2)) 0
  exact this.unique ((hasDerivAt_const _ (f p)).congr_of_eventuallyEq (.of_forall fun t => r (R t) p))
lemma infR2 {u : S2 → ℝ} (h : Cc u) (r : ∀ (R : Iso) x y, u (R x,R y) = u (x,y)) (a b) (p : S2) : fderiv ℝ u p (Jg a b p.1,Jg a b p.2) = 0 := by
  obtain ⟨R, k⟩ := curve a b
  --> R : ℝ → Iso;  k : ∀ (x : Space), (R 0) x = x ∧ HasDerivAt (fun t => (R t) x) (Jg a b x) 0
  have := (h.nice.has p).comp_hasDerivAt_of_eq 0 ((k p.1).2.prodMk (k p.2).2) (by simp [(k _).1])
  --> this : HasDerivAt (u ∘ fun x => ((R x) p.1, (R x) p.2)) ((fderiv ℝ u p) (Jg a b p.1, Jg a b p.2)) 0
  exact this.unique ((hasDerivAt_const _ (u p)).congr_of_eventuallyEq (.of_forall fun t => r (R t) _ _))
def n6 (B : S2 →L[ℝ] ℝ) := ∑ k, (B (bv k,0)^2+B (0,bv k)^2)
lemma angL (B : S2 →L[ℝ] ℝ) (x y z p : Space) (h : B (Jg z p x,Jg z p y)+⟪Jg z p z,p⟫ = 0) : ka x y*(⟪z,z⟫*⟪p,p⟫-⟪z,p⟫^2) ≤ n6 B/2 := by
  have e : ⟪Jg z p z,p⟫ = ⟪z,z⟫*⟪p,p⟫-⟪z,p⟫^2 := by unfold Jg; co; ring
  have j (x) : ⟪Jg z p x,Jg z p x⟫ ≤ (⟪z,z⟫*⟪p,p⟫-⟪z,p⟫^2)*‖x‖^2 := by
    unfold Jg; co; linarith [sq_nonneg (x 0*(z 1*p 2-z 2*p 1)+x 1*(z 2*p 0-z 0*p 2)+x 2*(z 0*p 1-z 1*p 0))]
  rw [e] at h; generalize ⟪z,z⟫*⟪p,p⟫-⟪z,p⟫^2 = l at *
  --> l : ℝ;  h : B (Jg z p x, Jg z p y) + l = 0;  e : ⟪Jg z p z, p⟫ = l
  --> j : ∀ (x : Space), ⟪Jg z p x, Jg z p x⟫ ≤ l * ‖x‖ ^ 2  ⊢ ka x y * l ≤ n6 B / 2
  have k (L : Space →L[ℝ] ℝ) (x) (c : ℝ) : 0 ≤ ∑ k, L (bv k)^2+2*c*L (Jg z p x)+c^2*(l*‖x‖^2) := by
    have := sqv c (Jg z p x) (WithLp.toLp 2 fun k => L (bv k))
    --> this : 0 ≤ ‖WithLp.toLp 2 fun k => L (bv k)‖ ^ 2 + 2 * c * ⟪Jg z p x, WithLp.toLp 2 fun k => L (bv k)⟫ + ⟪Jg z p x, Jg z p x⟫ * c ^ 2
    rw [← clm3, EuclideanSpace.real_norm_sq_eq] at this
    --> this : 0 ≤ ∑ i, (WithLp.toLp 2 fun k => L (bv k)).ofLp i ^ 2 + 2 * c * L (Jg z p x) + ⟪Jg z p x, Jg z p x⟫ * c ^ 2
    linarith [mul_le_mul_of_nonneg_left (j x) (sq_nonneg c)]
  have a := k (B ∘L .inl ℝ _ _) x (2*ka x y); have b := k (B ∘L .inr ℝ _ _) y (2*ka x y)
  --> a : 0 ≤ ∑ k, (B ∘SL ContinuousLinearMap.inl ℝ Space Space) (bv k) ^ 2 + 2 * (2 * ka x y) * (B ∘SL ContinuousLinearMap.inl ℝ Space Space) (Jg z p x) + (2 * ka x y) ^ 2 * (l * ‖x‖ ^ 2)
  --> b : 0 ≤ ∑ k, (B ∘SL ContinuousLinearMap.inr ℝ Space Space) (bv k) ^ 2 + 2 * (2 * ka x y) * (B ∘SL ContinuousLinearMap.inr ℝ Space Space) (Jg z p y) + (2 * ka x y) ^ 2 * (l * ‖y‖ ^ 2)
  rw [show (Jg z p x,Jg z p y) = (Jg z p x,0)+(0,Jg z p y) by simp, map_add] at h
  --> h : B (Jg z p x, 0) + B (0, Jg z p y) + l = 0
  have q : ka x y^2*(2*(‖x‖^2+‖y‖^2)) = ka x y := by
    unfold ka; generalize 2*(‖x‖^2+‖y‖^2) = q; by_cases z : q = 0; simp [z]; field_simp
  simp only [ContinuousLinearMap.comp_apply, ContinuousLinearMap.inl_apply, ContinuousLinearMap.inr_apply] at a b
  --> a : 0 ≤ ∑ k, B (bv k, 0) ^ 2 + 2 * (2 * ka x y) * B (Jg z p x, 0) + (2 * ka x y) ^ 2 * (l * ‖x‖ ^ 2)
  --> b : 0 ≤ ∑ k, B (0, bv k) ^ 2 + 2 * (2 * ka x y) * B (0, Jg z p y) + (2 * ka x y) ^ 2 * (l * ‖y‖ ^ 2)
  rw [n6, sum_add_distrib]; /-> ⊢ ka x y * l ≤ (∑ x, B (bv x, 0) ^ 2 + ∑ x, B (0, bv x) ^ 2) / 2 -/ linear_combination a/2+b/2+2*ka x y*h+l*q
lemma secA {g f a : Space → ℝ} (dg : Dec g) (g1 : HI (fun z => g z^2) 1) (df : Dec f) (da : Dec a) {u U n N e : ℝ} (hu : u = ∫ z, g z*f z) (hU : U = ∫ z, g z*a z) (hn : n = (∫ z, f z^2)-u^2) (hN : N = 2*(∫ z, f z*a z)-2*(u*U)) (p : 0 < n+e^2) :
    ∃ b, HI (fun z => a z^2-(a z-g z*U-(f z-g z*u)/(2*(n+e^2))*N)^2) b ∧ U^2+N^2/(4*(n+e^2)) ≤ b := by
  obtain ⟨G, rfl⟩ : ∃ G, N = 2*(n+e^2)*G := ⟨N/(2*(n+e^2)), by field_simp⟩
  --> ⊢ ∃ b, HI (fun z => a z ^ 2 - (a z - g z * U - (f z - g z * u) / (2 * (n + e ^ 2)) * (2 * (n + e ^ 2) * G)) ^ 2) b ∧ U ^ 2 + (2 * (n + e ^ 2) * G) ^ 2 / (4 * (n + e ^ 2)) ≤ b
  have := (((((hi fun z => g z*a z).mul (2*(U-u*G))).add ((hi fun z => f z*a z).mul (2*G))).sub (g1.mul ((U-u*G)^2))).sub ((hi fun z => g z*f z).mul (2*(U-u*G)*G))).sub ((hi fun z => f z^2).mul (G^2))
  --> this : HI (fun x => 2 * (U - u * G) * (g x * a x) + 2 * G * (f x * a x) - (U - u * G) ^ 2 * g x ^ 2 - 2 * (U - u * G) * G * (g x * f x) - G ^ 2 * f x ^ 2) ((((2 * (U - u * G) * ∫ (x : Space), g x * a x) + 2 * G * ∫ (x : Space), f x * a x) - (U - u * G) ^ 2 * 1 - 2 * (U - u * G) * G * ∫ (x : Space), g x * f x) - G ^ 2 * ∫ (x : Space), f x ^ 2)
  refine ⟨_, this.cg (fun z => by field_simp; ring) rfl, ?_⟩
  --> ⊢ … ≤ (((2 * (U - u * G) * ∫ (x : Space), g x * a x) + 2 * G * ∫ (x : Space), f x * a x) - (U - u * G) ^ 2 * 1 - 2 * (U - u * G) * G * ∫ (x : Space), g x * f x) - G ^ 2 * ∫ (x : Space), f x ^ 2
  rw [← hu, ← hU, show (2*(n+e^2)*G)^2/(4*(n+e^2)) = (n+e^2)*G^2 by field_simp; /-> ⊢ 2 ^ 2 * G ^ 2 = G ^ 2 * 4 -/ ring]
  --> ⊢ U ^ 2 + (n + e ^ 2) * G ^ 2 ≤ (2 * (U - u * G) * U + 2 * G * ∫ (x : Space), f x * a x) - (U - u * G) ^ 2 * 1 - 2 * (U - u * G) * G * u - G ^ 2 * ∫ (x : Space), f x ^ 2
  linear_combination G*hN-G^2*hn+sq_nonneg (e*G)
theorem sectors {g : Space → ℝ} (dg : Dec g) (g1 : HI (fun z => g z^2) 1) (gr' : Rad g) (h : Cc f) (sy : Sy f) (r : Ro f) : ∃ u n : S2 → ℝ,
    (∀ s, u s = ∫ z, g z*f (s,z)) ∧ (∀ s, n s = (∫ z, f (s,z)^2)-u s^2) ∧ Cc u ∧ Cc n ∧ (∀ s, 0 ≤ n s) ∧ (∀ x y, u (x,y) = u (y,x)) ∧ (∀ x y, n (x,y) = n (y,x)) ∧
    (∀ (R : Iso) x y, u (R x,R y) = u (x,y)) ∧ (∀ (R : Iso) x y, n (R x,R y) = n (x,y)) ∧ ∀ e ≠ 0, ∀ s, ∃ F b, HI F b ∧ n6 (fderiv ℝ u s)+n6 (fderiv ℝ (rt n e) s) ≤ b ∧
    ∀ z, F z/2+ka s.1 s.2*(⟪z,z⟫*⟪dZ (fderiv ℝ f (s,z)),dZ (fderiv ℝ f (s,z))⟫-⟪z,dZ (fderiv ℝ f (s,z))⟫^2) ≤ (‖dX (fderiv ℝ f (s,z))‖^2+‖dY (fderiv ℝ f (s,z))‖^2)/2 := by
  obtain ⟨cu, du⟩ := h.fib dg.pol; obtain ⟨cm, dm⟩ := h.sq.fib (Pol.const 1)
  --> cu : Cc fun x => ∫ (z : Space), g z * f (x, z)
  --> du : ∀ (x v : S2), (fderiv ℝ (fun x => ∫ (z : Space), g z * f (x, z)) x) v = ∫ (z : Space), g z * (fderiv ℝ f (x, z)) (v, 0)
  --> cm : Cc fun x => ∫ (z : Space), 1 * f (x, z) ^ 2
  --> dm : ∀ (x v : S2), (fderiv ℝ (fun x => ∫ (z : Space), 1 * f (x, z) ^ 2) x) v = ∫ (z : Space), 1 * (fderiv ℝ (fun x => f x ^ 2) (x, z)) (v, 0)
  set u := fun s => ∫ z, g z*f (s,z)
  have cn := cm.lin cu.sq 1 (-1); have dn := cm.nice.dlin cu.sq.nice 1 (-1)
  --> cn : Cc fun x => (1 * ∫ (z : Space), 1 * f (x, z) ^ 2) + -1 * u x ^ 2
  --> dn : ∀ (x v : S2), (fderiv ℝ (fun x => (1 * ∫ (z : Space), 1 * f (x, z) ^ 2) + -1 * u x ^ 2) x) v = 1 * (fderiv ℝ (fun x => ∫ (z : Space), 1 * f (x, z) ^ 2) x) v + -1 * (fderiv ℝ (fun x => u x ^ 2) x) v
  set n := fun s => 1*(∫ z, 1*f (s,z)^2)+(-1)*u s^2
  have en (s) : n s = (∫ z, f (s,z)^2)-u s^2 := by simp [n, sub_eq_add_neg]
  have n0 (s) : 0 ≤ n s := by
    have d := (h.sl s).nice.f0
    --> d : Dec fun z => f (s, z)
    have := csI g1.i d.sq.int (d.pmul dg.pol).int
    --> this : (∫ (x : Space), g x * f (s, x)) ^ 2 ≤ (∫ (x : Space), g x ^ 2) * ∫ (x : Space), f (s, x) ^ 2
    rw [g1.e, one_mul] at this; rw [en]; /-> this : (∫ (x : Space), g x * f (s, x)) ^ 2 ≤ ∫ (x : Space), f (s, x) ^ 2  ⊢ 0 ≤ (∫ (z : Space), f (s, z) ^ 2) - u s ^ 2 -/ exact sub_nonneg.2 this
  have ru (R : Iso) (x y) : u (R x,R y) = u (x,y) := (iiso R fun z => by rw [gr', ← r R]; rfl).symm
  have rn (R : Iso) (x y) : n (R x,R y) = n (x,y) := by
    rw [en, en, ru]; congr 1; /-> ⊢ ∫ (z : Space), f ((R x, R y), z) ^ 2 = ∫ (z : Space), f ((x, y), z) ^ 2 -/ exact (iiso R fun z => by rw [← r R]; rfl).symm
  have su (x y) : u (x,y) = u (y,x) := by simp only [u, sy x y]
  refine ⟨u, n, fun _ => rfl, en, cu, cn, n0, su, fun x y => by simp only [en, su x y, sy x y], ru, rn, fun e e0 s => ?_⟩
  --> e : ℝ;  e0 : e ≠ 0;  s : S2
  have p : 0 < n s+e^2 := by have := n0 s; /-> this : 0 ≤ n s -/ positivity
  have k (v) := secA (N := fderiv ℝ n s v) dg g1 (h.sl s).nice.f0 (h.decsl s (v,0)) rfl (du s v) (en s) (by rw [dn, dm, cu.nice.dsq]; simp only [h.nice.dsq, one_mul, integral_const_mul]; ring) p
  --> k : ∀ (v : S2), ∃ b, HI (fun z => (fderiv ℝ f (s, z)) (v, 0) ^ 2 - ((fderiv ℝ f (s, z)) (v, 0) - g z * (fderiv ℝ u s) v - (f (s, z) - g z * ∫ (z : Space), g z * f (s, z)) / (2 * (n s + e ^ 2)) * (fderiv ℝ n s) v) ^ 2) b ∧ (fderiv ℝ u s) v ^ 2 + (fderiv ℝ n s) v ^ 2 / (4 * (n s + e ^ 2)) ≤ b
  choose b i l using k
  --> b : S2 → ℝ
  --> i : ∀ (v : S2), HI (fun z => (fderiv ℝ f (s, z)) (v, 0) ^ 2 - ((fderiv ℝ f (s, z)) (v, 0) - g z * (fderiv ℝ u s) v - (f (s, z) - g z * ∫ (z : Space), g z * f (s, z)) / (2 * (n s + e ^ 2)) * (fderiv ℝ n s) v) ^ 2) (b v)
  --> l : ∀ (v : S2), (fderiv ℝ u s) v ^ 2 + (fderiv ℝ n s) v ^ 2 / (4 * (n s + e ^ 2)) ≤ b v
  refine ⟨_, _, HI.sum Finset.univ fun k _ => (i (bv k,0)).add (i (0,bv k)), ?_, fun z => ?_⟩
  --> ⊢ n6 (fderiv ℝ u s) + n6 (fderiv ℝ (rt n e) s) ≤ ∑ i, (b (bv i, 0) + b (0, bv i))
  · simp only [n6, cn.drt n0 e0]; rw [← sum_add_distrib]; /-> ⊢ ∑ x, ((fderiv ℝ u s) (bv x, 0) ^ 2 + (fderiv ℝ u s) (0, bv x) ^ 2 + ((fderiv ℝ n s) (bv x, 0) ^ 2 / (4 * (n s + e ^ 2)) + (fderiv ℝ n s) (0, bv x) ^ 2 / (4 * (n s + e ^ 2)))) ≤ ∑ i, (b (bv i, 0) + b (0, bv i)) -/ exact sum_le_sum fun k _ => by linarith [l (bv k,0), l (0,bv k)]
  --> z : Space  ⊢ (long)
  have := angL (fderiv ℝ f (s,z) ∘L .inl ℝ S2 Space-g z•fderiv ℝ u s-((f (s,z)-g z*u s)/(2*(n s+e^2)))•fderiv ℝ n s) s.1 s.2 z (dZ (fderiv ℝ f (s,z))) (by
    --> ⊢ (fderiv ℝ f (s, z) ∘SL ContinuousLinearMap.inl ℝ S2 Space - g z • fderiv ℝ u s - ((f (s, z) - g z * u s) / (2 * (n s + e ^ 2))) • fderiv ℝ n s) (Jg z (dZ (fderiv ℝ f (s, z))) s.1, Jg z (dZ (fderiv ℝ f (s, z))) s.2) + ⟪Jg z (dZ (fderiv ℝ f (s, z))) z, dZ (fderiv ℝ f (s, z))⟫ = 0
    have := infR h r z (dZ (fderiv ℝ f (s,z))) (s,z)
    --> this : (fderiv ℝ f (s, z)) ((Jg z (dZ (fderiv ℝ f (s, z))) (s, z).1.1, Jg z (dZ (fderiv ℝ f (s, z))) (s, z).1.2), Jg z (dZ (fderiv ℝ f (s, z))) (s, z).2) = 0
    simpa [infR2 cu ru, infR2 cn rn, dXYZ] using this)
  --> this : ka s.1 s.2 * (⟪z, z⟫ * ⟪dZ (fderiv ℝ f (s, z)), dZ (fderiv ℝ f (s, z))⟫ - ⟪z, dZ (fderiv ℝ f (s, z))⟫ ^ 2) ≤ n6 (fderiv ℝ f (s, z) ∘SL ContinuousLinearMap.inl ℝ S2 Space - g z • fderiv ℝ u s - ((f (s, z) - g z * u s) / (2 * (n s + e ^ 2))) • fderiv ℝ n s) / 2
  --> ⊢ (long)
  simp only [n6, ContinuousLinearMap.sub_apply, ContinuousLinearMap.smul_apply, ContinuousLinearMap.comp_apply, ContinuousLinearMap.inl_apply, smul_eq_mul, Fin.sum_univ_three] at this
  simp only [EuclideanSpace.real_norm_sq_eq, dX, dY, Fin.sum_univ_three]
  simp only [u] at this ⊢
  linarith
lemma act3 : Act r3 where
  l R := ⟨((R : Space →L[ℝ] Space).prodMap (R : Space →L[ℝ] Space)).prodMap (R : Space →L[ℝ] Space), rfl⟩
  n R x := by simp [r3, Prod.norm_def]
  c x := by unfold r3; /-> ⊢ Continuous fun U => (((rot U) x.1.1, (rot U) x.1.2), (rot U) x.2) -/ fun_prop
  m R := (R.measurePreserving.prod R.measurePreserving).prod R.measurePreserving
  h R S x := rfl
lemma kinR (L : C3 →L[ℝ] ℝ) (R : Iso) : ∑ i, L (r3 R (dv i))^2 = ∑ i, L (dv i)^2 := by
  simp only [Fintype.sum_prod_type]; refine sum_congr rfl fun m _ => ?_
  --> m : Fin 3;  x✝ : m ∈ Finset.univ  ⊢ ∑ y, L (r3 R (dv (m, y))) ^ 2 = ∑ y, L (dv (m, y)) ^ 2
  have a (x) : L (em m x) = ⟪x,JM 0 m•dX L+JM 1 m•dY L+JM 2 m•dZ L⟫ := by rw [em, dXYZ]; /-> ⊢ ⟪JM 0 ↑m • x, dX L⟫ + ⟪JM 1 ↑m • x, dY L⟫ + ⟪JM 2 ↑m • x, dZ L⟫ = … -/ ex
  have b (x) : r3 R (em m x) = em m (R x) := by simp [r3, em]
  simp only [dv, b, a, R.inner_map_eq_flip, inbv, ← EuclideanSpace.real_norm_sq_eq, LinearIsometryEquiv.norm_map]
theorem haarW {E : ℝ} (k : ∀ f, Cc f → Sy f → Ro f → 0 ≤ QQ dv 1 (Vc E) f) (h : Cc f) (s : Sy f) : 0 ≤ QQ dv 1 (Vc E) f := by
  obtain ⟨c, d⟩ := act3.cc h.sq; have n := h.nice; have v := VcS E
  --> c : Cc (av r3 fun x => f x ^ 2)
  --> d : ∀ (x v : C3), (fderiv ℝ (av r3 fun x => f x ^ 2) x) v = ∫ (U : ↥O3), (fderiv ℝ (fun x => f x ^ 2) (r3 (rot U) x)) (r3 (rot U) v)
  --> n : Nice f;  v : Sg (Vc E)
  have pv := act3.pot v (fun R p => by simp [Vc, r3, ← map_sub]) n.f0.sq
  --> pv : ∫ (x : C3), Vc E x * av r3 (fun x => f x ^ 2) x = ∫ (x : C3), Vc E x * f x ^ 2
  set m := av r3 fun p => f p^2
  have p (x) : 0 ≤ m x := integral_nonneg fun _ => sq_nonneg _
  have K : Dec fun p => ∑ i, fderiv ℝ f p (dv i)^2 := by cl
  rw [QQ, (((hi _ K.int).mul 1).add (hi fun p => Vc E p*f p^2)).e, ← pv]
  --> ⊢ 0 ≤ (1 * ∫ (x : C3), ∑ i, (fderiv ℝ f x) (dv i) ^ 2) + ∫ (x : C3), Vc E x * m x
  refine limLe tendsto_const_nhds ((rtLim c p v).const_add _) fun e z => ?_
  --> e : ℝ;  z : e ≠ 0
  --> ⊢ 0 ≤ (1 * ∫ (x : C3), ∑ i, (fderiv ℝ f x) (dv i) ^ 2) + ∫ (x : C3), Vc E x * rt m e x ^ 2
  have w := (c.rt p z).nice
  --> w : Nice (rt m e)
  refine (k _ (c.rt p z) (fun x y z => ?_) fun R x => by simp only [rt, m, act3.inv]).trans ((w.Q dv 1 v).le (((act3.hi K.m K.int).mul 1).add (hi _ (v.int w.f0.sq))) fun x => ?_)
  --> x y z : Space  ⊢ rt m e ((x, y), z) = rt m e ((y, x), z)
  · have : m ((x,y),z) = m ((y,x),z) := icg fun U => congrArg (·^2) (s _ _ _)
    simp only [rt, this]
  --> x : C3
  --> ⊢ 1 * ∑ i, (fderiv ℝ (rt m e) x) (dv i) ^ 2 + Vc E x * rt m e x ^ 2 ≤ 1 * av r3 (fun p => ∑ i, (fderiv ℝ f p) (dv i) ^ 2) x + Vc E x * rt m e x ^ 2
  simp only [one_mul, add_le_add_iff_right, c.drt p z]
  --> ⊢ ∑ x_1, (fderiv ℝ m x) (dv x_1) ^ 2 / (4 * (m x + e ^ 2)) ≤ av r3 (fun p => ∑ i, (fderiv ℝ f p) (dv i) ^ 2) x
  have c1 : Continuous fun U => f (r3 (rot U) x) := h.d.continuous.comp (act3.c x)
  have c2 (v) : Continuous fun U => fderiv ℝ f (r3 (rot U) x) (r3 (rot U) v) := ((h.d.continuous_fderiv one_ne_zero).comp (act3.c x)).clm_apply (act3.c v)
  rw [av, ← icg fun U => kinR _ (rot U), integral_finsetSum _ fun i _ => iO ((c2 _).fun_pow 2)]
  --> ⊢ … ≤ ∑ i, ∫ (a : ↥O3), (fderiv ℝ f (r3 (rot a) x)) (r3 (rot a) (dv i)) ^ 2
  refine sum_le_sum fun i _ => ?_
  --> i : I9;  x✝ : i ∈ Finset.univ  ⊢ (fderiv ℝ m x) (dv i) ^ 2 / (4 * (m x + e ^ 2)) ≤ …
  have := csI (iO (c1.fun_pow 2)) (iO ((c2 (dv i)).fun_pow 2)) (iO (c1.mul (c2 _)))
  --> this : (∫ (x_1 : ↥O3), f (r3 (rot x_1) x) * (fderiv ℝ f (r3 (rot x_1) x)) (r3 (rot x_1) (dv i))) ^ 2 ≤ (∫ (x_1 : ↥O3), f (r3 (rot x_1) x) ^ 2) * ∫ (x_1 : ↥O3), (fderiv ℝ f (r3 (rot x_1) x)) (r3 (rot x_1) (dv i)) ^ 2
  have q : 0 ≤ e^2*∫ U, fderiv ℝ f (r3 (rot U) x) (r3 (rot U) (dv i))^2 := by positivity
  rw [div_le_iff₀ (by have := p x; positivity), d]; simp only [n.dsq, integral_const_mul, m, av]; /-> ⊢ (2 * ∫ (a : ↥O3), f (r3 (rot a) x) * …) ^ 2 ≤ (∫ (a : ↥O3), (fderiv ℝ f (r3 (rot a) x)) (r3 (rot a) (dv i)) ^ 2) * (4 * ((∫ (U : ↥O3), f (r3 (rot U) x) ^ 2) + e ^ 2)) -/ linarith
end
end Z
end
end
section
open MeasureTheory Filter Topology Real
open scoped RealInnerProductSpace
noncomputable section
set_option maxHeartbeats 300000
namespace Z
open Numerics
open Finset (range mem_range sum_range_succ sum_range_zero sum_congr mul_sum sum_mul sum_add_distrib sum_sub_distrib sum_le_sum sum_nonneg sum_comm)
section
variable (H : Facts) {f : C3 → ℝ}
def GG (p : C3) := pw hX p.1.1*pw ph p.1.2*g0 p.2
include H
theorem GGP : Pol GG := ((hXD H).prod (phD H)).prod g0D |>.pol
lemma gapC (h : Cc f) (sy : Sy f) (r : Ro f) : 0 ≤ QQ dv 1 (Vc rho) f+2*(∫ p, GG p*f p)^2 := by
  obtain ⟨u, n, eu, en, cu, cn, n0, su, sn, ru, rn, k⟩ := sectors g0D g0I (fun R x => by simp [g0, gs]) h sy r
  --> u n : S2 → ℝ;  eu : ∀ (s : S2), u s = ∫ (z : Space), g0 z * f (s, z)
  --> en : ∀ (s : S2), n s = (∫ (z : Space), f (s, z) ^ 2) - u s ^ 2;  cu : Cc u;  cn : Cc n
  --> n0 : ∀ (s : S2), 0 ≤ n s;  su : ∀ (x y : Space), u (x, y) = u (y, x)
  --> sn : ∀ (x y : Space), n (x, y) = n (y, x);  ru : ∀ (R : Iso) (x y : Space), u (R x, R y) = u (x, y)
  --> rn : ∀ (R : Iso) (x y : Space), n (R x, R y) = n (x, y)
  --> k : ∀ (e : ℝ), e ≠ 0 → ∀ (s : S2), ∃ F b, HI F b ∧ n6 (fderiv ℝ u s) + n6 (fderiv ℝ (rt n e) s) ≤ b ∧ ∀ (z : Space), F z / 2 + ka s.1 s.2 * (⟪z, z⟫ * ⟪dZ (fderiv ℝ f (s, z)), dZ (fderiv ℝ f (s, z))⟫ - ⟪z, dZ (fderiv ℝ f (s, z))⟫ ^ 2) ≤ (‖dX (fderiv ℝ f (s, z))‖ ^ 2 + ‖dY (fderiv ℝ f (s, z))‖ ^ 2) / 2
  obtain ⟨a, a0, ta⟩ := triton h
  --> a : ℝ;  a0 : 0 ≤ a
  --> ta : HI (fun p => iM / 2 * ‖dX (fderiv ℝ f p) + dY (fderiv ℝ f p) + dZ (fderiv ℝ f p)‖ ^ 2 - Wt p.1.1 p.1.2 * f p ^ 2) a
  have Q := (h.nice.Q dv 1 (VcS rho)).sub ta
  --> Q : HI (fun x => 1 * ∑ i, (fderiv ℝ f x) (dv i) ^ 2 + Vc rho x * f x ^ 2 - (iM / 2 * ‖dX (fderiv ℝ f x) + dY (fderiv ℝ f x) + dZ (fderiv ℝ f x)‖ ^ 2 - Wt x.1.1 x.1.2 * f x ^ 2)) (QQ dv 1 (Vc rho) f - a)
  have h1 := hill H (c := 1) (by simp) cu su ru
  --> h1 : 0 ≤ (T2 u / 2 + ∫ (p : S2), V2 1 p * u p ^ 2) + 2 * ↑1 * (∫ (p : S2), pw hX p.1 * (pw ph p.2 * u p)) ^ 2
  have e : ∫ s : S2, pw hX s.1*(pw ph s.2*u s) = ∫ p, GG p*f p := by
    rw [← (fub _ ((GGP H).sg.int h.nice.f0)).e]; /-> ⊢ ∫ (s : S2), pw hX s.1 * (pw ph s.2 * u s) = ∫ (x : S2) (z : Space), GG (x, z) * f (x, z) -/ simp only [GG, mul_assoc, integral_const_mul, eu]
  rw [e] at h1
  --> h1 : 0 ≤ (T2 u / 2 + ∫ (p : S2), V2 1 p * u p ^ 2) + 2 * ↑1 * (∫ (p : C3), GG p * f p) ^ 2
  suffices T2 u/2+(∫ s, V2 1 s*u s^2)+(∫ s, V2 0 s*n s) ≤ QQ dv 1 (Vc rho) f-a+∫ s, V2 0 s*n s by push_cast at h1; /-> this : (T2 u / 2 + ∫ (s : S2), V2 1 s * u s ^ 2) + ∫ (s : S2), V2 0 s * n s ≤ QQ dv 1 (Vc rho) f - a + ∫ (s : S2), V2 0 s * n s;  h1 : 0 ≤ (T2 u / 2 + ∫ (p : S2), V2 1 p * u p ^ 2) + 2 * 1 * (∫ (p : C3), GG p * f p) ^ 2 -/ linarith
  refine limLe tendsto_const_nhds ((rtLim cn n0 (V2S 0)).const_add _) fun e e0 => ?_
  --> e : ℝ;  e0 : e ≠ 0  ⊢ … ≤ QQ dv 1 (Vc rho) f - a + ∫ (x : S2), V2 0 x * rt n e x ^ 2
  have cw := cn.rt n0 e0
  --> cw : Cc (rt n e)
  have h0 := hill H (c := 0) (by simp) cw (fun x y => by simp only [rt, sn x y]) fun R x y => by simp only [rt, rn]
  --> h0 : 0 ≤ (T2 (rt n e) / 2 + ∫ (p : S2), V2 0 p * rt n e p ^ 2) + 2 * ↑0 * (∫ (p : S2), pw hX p.1 * (pw ph p.2 * rt n e p)) ^ 2
  have T {u : S2 → ℝ} (n : Nice u) : HI (fun s => n6 (fderiv ℝ u s)) (T2 u) := HI.sum _ fun k _ => (hi _ (n.f1 _).sq.int).add (hi _ (n.f1 _).sq.int)
  have := (((((T cu.nice).add (T cw.nice)).mul (1/2)).add (hi _ ((V2S 1).int cu.nice.f0.sq))).add (hi _ ((V2S 0).int cn.nice.f0))).lea (fub _ Q.i) ?_
  --> this : (1 / 2 * (T2 u + T2 (rt n e)) + ∫ (x : S2), V2 1 x * u x ^ 2) + ∫ (x : S2), V2 0 x * n x ≤ ∫ (p : S2 × Space), 1 * ∑ i, (fderiv ℝ f p) (dv i) ^ 2 + Vc rho p * f p ^ 2 - (iM / 2 * ‖dX (fderiv ℝ f p) + dY (fderiv ℝ f p) + dZ (fderiv ℝ f p)‖ ^ 2 - Wt p.1.1 p.1.2 * f p ^ 2)
  · rw [Q.e] at this; push_cast at h0; /-> this : … ≤ QQ dv 1 (Vc rho) f - a;  h0 : 0 ≤ … + 2 * 0 * … -/ linarith
  --> ⊢ ∀ᵐ (x : S2), 1 / 2 * (n6 (fderiv ℝ u x) + n6 (fderiv ℝ (rt n e) x)) + V2 1 x * u x ^ 2 + V2 0 x * n x ≤ ∫ (z : Space), 1 * ∑ i, (fderiv ℝ f (x, z)) (dv i) ^ 2 + Vc rho (x, z) * f (x, z) ^ 2 - (iM / 2 * ‖dX (fderiv ℝ f (x, z)) + dY (fderiv ℝ f (x, z)) + dZ (fderiv ℝ f (x, z))‖ ^ 2 - Wt (x, z).1.1 (x, z).1.2 * f (x, z) ^ 2)
  have ae : ∀ᵐ s : S2, s.1-s.2 ≠ 0 := (Measure.ae_prod_iff_ae_ae (show MeasurableSet {s : S2 | s.1-s.2 ≠ 0} from (isOpen_ne_fun (by fun_prop) continuous_const).measurableSet)).2 (.of_forall fun x => (aene x).mono fun y h => sub_ne_zero.2 (sub_ne_zero.1 h).symm)
  filter_upwards [ae, Q.i.prod_right_ae] with s z i
  --> s : S2;  z : s.1 - s.2 ≠ 0
  --> i : Integrable (fun y => 1 * ∑ i, (fderiv ℝ f (s, y)) (dv i) ^ 2 + Vc rho (s, y) * f (s, y) ^ 2 - (iM / 2 * ‖dX (fderiv ℝ f (s, y)) + dY (fderiv ℝ f (s, y)) + dZ (fderiv ℝ f (s, y))‖ ^ 2 - Wt s.1 s.2 * f (s, y) ^ 2)) volume
  --> ⊢ 1 / 2 * (n6 (fderiv ℝ u s) + n6 (fderiv ℝ (rt n e) s)) + V2 1 s * u s ^ 2 + V2 0 s * n s ≤ ∫ (z : Space), 1 * ∑ i, (fderiv ℝ f (s, z)) (dv i) ^ 2 + Vc rho (s, z) * f (s, z) ^ 2 - (iM / 2 * ‖dX (fderiv ℝ f (s, z)) + dY (fderiv ℝ f (s, z)) + dZ (fderiv ℝ f (s, z))‖ ^ 2 - Wt s.1 s.2 * f (s, z) ^ 2)
  obtain ⟨F, b, hF, l1, l2⟩ := k e e0 s
  --> F : Space → ℝ;  b : ℝ;  hF : HI F b;  l1 : n6 (fderiv ℝ u s) + n6 (fderiv ℝ (rt n e) s) ≤ b
  --> l2 : ∀ (z : Space), F z / 2 + ka s.1 s.2 * (⟪z, z⟫ * ⟪dZ (fderiv ℝ f (s, z)), dZ (fderiv ℝ f (s, z))⟫ - ⟪z, dZ (fderiv ℝ f (s, z))⟫ ^ 2) ≤ (‖dX (fderiv ℝ f (s, z))‖ ^ 2 + ‖dY (fderiv ℝ f (s, z))‖ ^ 2) / 2
  have m := (h.sl s).nice
  --> m : Nice fun z => f (s, z)
  have p := pion H m z
  --> p : Om 0 s.1 s.2 * ((∫ (z : Space), f (s, z) ^ 2) - (∫ (z : Space), g0 z * f (s, z)) ^ 2) + Om 1 s.1 s.2 * (∫ (z : Space), g0 z * f (s, z)) ^ 2 ≤ (PQ (ka s.1 s.2) s.1 s.2 fun z => f (s, z)) + (WW s.1 s.2 + ‖s.1 - s.2‖⁻¹ + CC) * ∫ (z : Space), f (s, z) ^ 2
  have := (((hF.mul (1/2)).add (m.P (ka s.1 s.2) s.1 s.2)).add ((hi _ m.f0.sq.int).mul (WW s.1 s.2+‖s.1-s.2‖⁻¹-rho-mu*‖s.1‖⁻¹-mu*‖s.2‖⁻¹))).le (hi _ i) fun z => by
    --> z : Space
    --> ⊢ 1 / 2 * F z + (kf tp (ka s.1 s.2) z (gr (fun z => f (s, z)) z) (gr (fun z => f (s, z)) z) + Vp s.1 s.2 z * f (s, z) ^ 2) + (WW s.1 s.2 + ‖s.1 - s.2‖⁻¹ - rho - mu * ‖s.1‖⁻¹ - mu * ‖s.2‖⁻¹) * f (s, z) ^ 2 ≤ …
    have g : gr (fun z => f (s,z)) z = dZ (fderiv ℝ f (s,z)) := by ext k; /-> k : Fin 3  ⊢ (gr (fun z => f (s, z)) z).ofLp k = (dZ (fderiv ℝ f (s, z))).ofLp k -/ exact h.dsl _ _ _
    simp only [kinE, g, kf, Vc, Vp, Wt, WW, norm_sub_rev z, nsq (dZ _)]; linarith [l2 z]
  --> this : (1 / 2 * b + PQ (ka s.1 s.2) s.1 s.2 fun z => f (s, z)) + (WW s.1 s.2 + ‖s.1 - s.2‖⁻¹ - rho - mu * ‖s.1‖⁻¹ - mu * ‖s.2‖⁻¹) * ∫ (x : Space), f (s, x) ^ 2 ≤ ∫ (x : Space), 1 * ∑ i, (fderiv ℝ f (s, x)) (dv i) ^ 2 + Vc rho (s, x) * f (s, x) ^ 2 - (iM / 2 * ‖dX (fderiv ℝ f (s, x)) + dY (fderiv ℝ f (s, x)) + dZ (fderiv ℝ f (s, x))‖ ^ 2 - Wt s.1 s.2 * f (s, x) ^ 2)
  rw [← eu] at p; simp only [V2, en]; /-> p : Om 0 s.1 s.2 * ((∫ (z : Space), f (s, z) ^ 2) - u s ^ 2) + Om 1 s.1 s.2 * u s ^ 2 ≤ …  ⊢ … + (Om 1 s.1 s.2 - CC - rho - mu * ‖s.1‖⁻¹ - mu * ‖s.2‖⁻¹) * u s ^ 2 + (Om 0 s.1 s.2 - CC - rho - mu * ‖s.1‖⁻¹ - mu * ‖s.2‖⁻¹) * ((∫ (z : Space), f (s, z) ^ 2) - u s ^ 2) ≤ … -/ linarith
theorem gap (h : Nice f) (sy : Sy f) (r : Ro f) : 0 ≤ QQ dv 1 (Vc rho) f+2*(∫ p, GG p*f p)^2 := by
  obtain ⟨b, c, z, -⟩ := bump C3
  --> b : C3 → ℝ;  c : Cc b;  z : b 0 = 1
  have c2 := c.lin (c.equiv ((ContinuousLinearEquiv.prodComm ℝ Space Space).prodCongr (.refl ℝ Space))) (1/2) (1/2)
  --> c2 : Cc fun x => 1 / 2 * b x + 1 / 2 * b (((ContinuousLinearEquiv.prodComm ℝ Space Space).prodCongr (ContinuousLinearEquiv.refl ℝ Space)) x)
  obtain ⟨k, c, z, s, q⟩ : ∃ k, Cc k ∧ k 0 = 1 ∧ Sy k ∧ Ro k := ⟨_, (act3.cc c2).1, by simp [av, r3, Prod.mk_zero_zero, z]; norm_num, fun x y z => icg fun U => add_comm _ _, act3.inv _⟩
  refine limLe tendsto_const_nhds ((cutQ c z h dv 1 (VcS _)).add (((cut1 c z h (GGP H).sg).pow 2).const_mul 2)) fun e e0 => gapC H (c.cut h e0) (fun x y z => ?_) fun R p => ?_
  --> e : ℝ;  e0 : e ≠ 0;  x y z : Space  ⊢ cut k f e ((x, y), z) = cut k f e ((y, x), z)
  · simp only [cut, Prod.smul_mk]; /-> ⊢ k ((e • x, e • y), e • z) * f ((x, y), z) = k ((e • y, e • x), e • z) * f ((y, x), z) -/ rw [s, sy]
  --> e : ℝ;  e0 : e ≠ 0;  R : Space ≃ₗᵢ[ℝ] Space;  p : C3  ⊢ cut k f e (r3 R p) = cut k f e p
  · simp only [cut, r R p]; rw [← q R (e•p)]; /-> ⊢ k (e • r3 R p) * f p = k (r3 R (e • p)) * f p -/ simp [r3]
end
end Z
end
end
section
open MeasureTheory Filter Topology Real
open scoped RealInnerProductSpace
noncomputable section
set_option maxHeartbeats 300000
namespace Z
open Numerics
open Finset (range mem_range sum_range_succ sum_range_zero sum_congr mul_sum sum_mul sum_add_distrib sum_sub_distrib sum_le_sum sum_nonneg sum_comm)
open Matrix
abbrev M3 := Matrix (Fin 3) (Fin 3) ℝ
abbrev V3 := Fin 3 → ℝ
structure PS (a : M3) : Prop where
  s : aᵀ = a
  p : ∀ x, 0 ≤ x ⬝ᵥ a *ᵥ x
structure PD (a : M3) : Prop where
  s : aᵀ = a
  p : ∀ x ≠ 0, 0 < x ⬝ᵥ a *ᵥ x
section
variable {a b N : M3} {w : V3} {v : ℝ}
theorem PD.ps (h : PD a) : PS a := ⟨h.s, fun x => by by_cases z : x = 0; simp [z]; /-> z : ¬x = 0  ⊢ 0 ≤ x ⬝ᵥ a *ᵥ x -/ exact (h.p x z).le⟩
theorem PD.add (h : PD a) (k : PS b) : PD (a+b) := ⟨by simp [h.s, k.s], fun x z => by rw [add_mulVec, dotProduct_add]; /-> ⊢ 0 < x ⬝ᵥ a *ᵥ x + x ⬝ᵥ b *ᵥ x -/ linarith [h.p x z, k.p x]⟩
theorem ps1 (h : 0 ≤ v) : PS (v•1) := ⟨by simp, fun x => by simp only [smul_mulVec, one_mulVec, dotProduct_smul, smul_eq_mul]; /-> ⊢ 0 ≤ v * x ⬝ᵥ x -/ exact mul_nonneg h (sum_nonneg fun _ _ => mul_self_nonneg _)⟩
theorem PD.pd (h : PD a) : a.PosDef := .of_dotProduct_mulVec_pos h.s fun x z => h.p x z
theorem PD.det (h : PD a) : 0 < a.det := h.pd.det_pos
open scoped MatrixOrder in
theorem PD.fac (h : PD a) : ∃ B : M3, a = Bᵀ*B ∧ B.det ≠ 0 := by
  obtain ⟨B, e⟩ := CStarAlgebra.nonneg_iff_eq_star_mul_self.1 h.pd.posSemidef.nonneg
  --> B : Matrix (Fin 3) (Fin 3) ℝ;  e : a = star B * B
  exact ⟨B, e, fun z => h.det.ne' (by simp [e, z])⟩
theorem PD.ev (h : PD a) : ∀ᶠ s : ℝ in 𝓝 0, PD (a+s•1) := by
  obtain ⟨B, e, z⟩ := h.fac
  --> B : M3;  e : a = Bᵀ * B;  z : Matrix.det B ≠ 0
  have l (x : V3) : x ⬝ᵥ x ≤ (∑ i, ∑ j, B⁻¹ i j^2)*(x ⬝ᵥ a *ᵥ x) := by
    rw [e, ← mulVec_mulVec, dotProduct_mulVec, vecMul_transpose, sum_mul]
    --> ⊢ x ⬝ᵥ x ≤ ∑ i, (∑ j, B⁻¹ i j ^ 2) * B *ᵥ x ⬝ᵥ B *ᵥ x
    refine sum_le_sum fun i _ => ?_
    --> i : Fin 3;  x✝ : i ∈ Finset.univ  ⊢ x i * x i ≤ (∑ j, B⁻¹ i j ^ 2) * B *ᵥ x ⬝ᵥ B *ᵥ x
    have : x i = (B⁻¹ *ᵥ B *ᵥ x) i := by simp [z]
    rw [this]; simp only [dotProduct, ← pow_two]; /-> ⊢ (B⁻¹ *ᵥ B *ᵥ x) i ^ 2 ≤ (∑ j, B⁻¹ i j ^ 2) * ∑ x_1, (B *ᵥ x) x_1 ^ 2 -/ exact Finset.sum_mul_sq_le_sq_mul_sq Finset.univ (B⁻¹ i) (B *ᵥ x)
  generalize ∑ i, ∑ j, B⁻¹ i j^2 = C at l
  --> C : ℝ;  l : ∀ (x : V3), x ⬝ᵥ x ≤ C * x ⬝ᵥ a *ᵥ x
  filter_upwards [ContinuousAt.eventually_lt (x₀ := 0) (f := fun s : ℝ => |s| * C) (g := fun _ => 1) (by fun_prop) (by fun_prop) (by simp)] with s k
  --> s : ℝ;  k : |s| * C < 1
  refine ⟨by simp [h.s], fun x z => ?_⟩
  --> x : Fin 3 → ℝ;  z : x ≠ 0  ⊢ 0 < x ⬝ᵥ (a + s • 1) *ᵥ x
  have p : 0 ≤ x ⬝ᵥ x := sum_nonneg fun _ _ => mul_self_nonneg _
  simp only [add_mulVec, dotProduct_add, smul_mulVec, one_mulVec, dotProduct_smul, smul_eq_mul]
  --> ⊢ 0 < x ⬝ᵥ a *ᵥ x + s * x ⬝ᵥ x
  linarith [mul_lt_mul_of_pos_right k (h.p x z), mul_le_mul_of_nonneg_left (l x) (abs_nonneg s), mul_le_mul_of_nonneg_right (neg_abs_le s) p]
def oo (a : M3) (w : V3) := w ⬝ᵥ a *ᵥ w
def dn (N : M3) (u : V3) (v : ℝ) : M3 := N-v^2•vecMulVec u u
def ad (N : M3) (u w : V3) := u ⬝ᵥ N.adjugate *ᵥ w
def dd (N : M3) := N.adjugate.trace
def ad1 (N : M3) (u : V3) := N.trace*(u ⬝ᵥ u)-u ⬝ᵥ N *ᵥ u
macro "mx" : tactic => `(tactic| simp [dn, ad, dd, ad1, Matrix.det_fin_three, Matrix.adjugate_fin_three, Matrix.trace, Matrix.vecMulVec_apply, Matrix.mulVec, dotProduct, Fin.sum_univ_three, -Matrix.cons_mulVec, -Matrix.mulVec_cons])
theorem symE (h : aᵀ = a) : a 1 0 = a 0 1 ∧ a 2 0 = a 0 2 ∧ a 2 1 = a 1 2 := ⟨congrFun₂ h 0 1, congrFun₂ h 0 2, congrFun₂ h 1 2⟩
theorem symD (h : aᵀ = a) (x y : V3) : x ⬝ᵥ a *ᵥ y = y ⬝ᵥ a *ᵥ x := by rw [dotProduct_mulVec, ← mulVec_transpose, h, dotProduct_comm]
theorem dnq (N u v x) : x ⬝ᵥ dn N u v *ᵥ x = x ⬝ᵥ N *ᵥ x-v^2*(x ⬝ᵥ u)^2 := by mx; ring
theorem dns (h : Nᵀ = N) (u v) : (dn N u v)ᵀ = dn N u v := by simp [dn, h]
theorem dnd (N u v) : (dn N u v).det = N.det-v^2*ad N u u := by mx; ring
theorem dna (h : Nᵀ = N) (u v w) : ad (dn N u v) w w*N.det = ad N w w*N.det-v^2*(ad N u u*ad N w w-ad N u w^2) := by
  obtain ⟨a, b, c⟩ := symE h; mx; rw [a, b, c]; /-> a : N 1 0 = N 0 1;  b : N 2 0 = N 0 2;  c : N 2 1 = N 1 2  ⊢ (long) -/ ring
lemma PD.cs (h : PD a) (x w) : (x ⬝ᵥ a *ᵥ w)^2 ≤ oo a w*(x ⬝ᵥ a *ᵥ x) := by
  have := discrim_le_zero (a := oo a w) (b := 2*(x ⬝ᵥ a *ᵥ w)) (c := x ⬝ᵥ a *ᵥ x) fun t => by
    --> t : ℝ  ⊢ 0 ≤ oo a w * (t * t) + 2 * x ⬝ᵥ a *ᵥ w * t + x ⬝ᵥ a *ᵥ x
    have := h.ps.p (x+t•w)
    --> this : 0 ≤ (x + t • w) ⬝ᵥ a *ᵥ (x + t • w)
    simp only [mulVec_add, mulVec_smul, dotProduct_add, add_dotProduct, dotProduct_smul, smul_dotProduct, smul_eq_mul, symD h.s w x] at this; unfold oo; /-> this : 0 ≤ x ⬝ᵥ a *ᵥ x + t * x ⬝ᵥ a *ᵥ w + t * (x ⬝ᵥ a *ᵥ w + t * w ⬝ᵥ a *ᵥ w)  ⊢ 0 ≤ w ⬝ᵥ a *ᵥ w * (t * t) + 2 * x ⬝ᵥ a *ᵥ w * t + x ⬝ᵥ a *ᵥ x -/ linarith
  --> this : discrim (oo a w) (2 * x ⬝ᵥ a *ᵥ w) (x ⬝ᵥ a *ᵥ x) ≤ 0
  unfold discrim at this; /-> this : (2 * x ⬝ᵥ a *ᵥ w) ^ 2 - 4 * oo a w * x ⬝ᵥ a *ᵥ x ≤ 0 -/ linarith
theorem PD.dnS (h : PD a) (l : v^2*oo a w ≤ 1) : PS (dn a (a *ᵥ w) v) := ⟨dns h.s _ _, fun x => by
  --> ⊢ 0 ≤ x ⬝ᵥ dn a (a *ᵥ w) v *ᵥ x
  rw [dnq]; /-> ⊢ 0 ≤ x ⬝ᵥ a *ᵥ x - v ^ 2 * (x ⬝ᵥ a *ᵥ w) ^ 2 -/ linarith [mul_le_mul_of_nonneg_left (h.cs x w) (sq_nonneg v), mul_le_mul_of_nonneg_right l (h.ps.p x)]⟩
theorem PD.dnD (h : PD a) (l : v^2*oo a w < 1) : PD (dn a (a *ᵥ w) v) := ⟨dns h.s _ _, fun x z => by
  --> ⊢ 0 < x ⬝ᵥ dn a (a *ᵥ w) v *ᵥ x
  rw [dnq]; /-> ⊢ 0 < x ⬝ᵥ a *ᵥ x - v ^ 2 * (x ⬝ᵥ a *ᵥ w) ^ 2 -/ linarith [mul_le_mul_of_nonneg_left (h.cs x w) (sq_nonneg v), mul_lt_mul_of_pos_right l (h.p x z)]⟩
theorem PD.dnI (h : PD a) (l : v^2*oo a w < 1) : (dn a (a *ᵥ w) v)⁻¹ = a⁻¹+(v^2/(1-v^2*oo a w))•vecMulVec w w := by
  apply inv_eq_right_inv; have z := h.det.ne'
  --> z : Matrix.det a ≠ 0  ⊢ dn a (a *ᵥ w) v * (a⁻¹ + (v ^ 2 / (1 - v ^ 2 * oo a w)) • vecMulVec w w) = 1
  have e : (a *ᵥ w) ᵥ* a⁻¹ = w := by rw [← mulVec_transpose, transpose_nonsing_inv, h.s]; /-> ⊢ a⁻¹ *ᵥ a *ᵥ w = w -/ simp [z]
  have : 1-v^2*oo a w ≠ 0 := by linarith
  simp only [dn, sub_mul, mul_add, smul_mul_assoc, mul_smul_comm, vecMulVec_mul_vecMulVec]
  --> ⊢ a * a⁻¹ - v ^ 2 • (vecMulVec (a *ᵥ w) (a *ᵥ w) * a⁻¹) + (v ^ 2 / (1 - v ^ 2 * oo a w)) • (a * vecMulVec w w - v ^ 2 • vecMulVec (a *ᵥ w) ((a *ᵥ w ⬝ᵥ w) • w)) = 1
  rw [vecMulVec_mul, e, mul_vecMulVec, mul_nonsing_inv _ z.isUnit, vecMulVec_smul, dotProduct_comm, ← oo]
  --> ⊢ 1 - v ^ 2 • vecMulVec (a *ᵥ w) w + (v ^ 2 / (1 - v ^ 2 * oo a w)) • (vecMulVec (a *ᵥ w) w - v ^ 2 • oo a w • vecMulVec (a *ᵥ w) w) = 1
  match_scalars <;> field_simp; /-> ⊢ v ^ 2 * (-1 + 1) = 0 -/ ring
theorem adE (a : M3) (w) : ad a (a *ᵥ w) (a *ᵥ w) = a.det*oo a w := by
  rw [ad, mulVec_mulVec, adjugate_mul, dotProduct_comm]; /-> ⊢ (det a • 1) *ᵥ w ⬝ᵥ a *ᵥ w = det a * oo a w -/ simp [oo, smul_mulVec]
lemma cubD {f : ℝ → ℝ} (a b c d : ℝ) (h : ∀ s, f s = a+s*(b+s*(c+s*d))) : HasDerivAt f b 0 := …  -- left out, as it's much like another proof
theorem detT (N : M3) (s : ℝ) : (N+s•1).det = N.det+s*(dd N+s*(N.trace+s*1)) := by mx; ring
theorem ddT (N : M3) (s : ℝ) : dd (N+s•1) = dd N+s*(2*N.trace+s*(3+s*0)) := by mx; /-> ⊢ (N 1 1 + s) * (N 2 2 + s) - N 1 2 * N 2 1 + ((N 0 0 + s) * (N 2 2 + s) - N 0 2 * N 2 0) + ((N 0 0 + s) * (N 1 1 + s) - N 0 1 * N 1 0) = N 1 1 * N 2 2 - N 1 2 * N 2 1 + (N 0 0 * N 2 2 - N 0 2 * N 2 0) + (N 0 0 * N 1 1 - N 0 1 * N 1 0) + s * (2 * (N 0 0 + N 1 1 + N 2 2) + s * 3) -/ ring
theorem detD (N : M3) : HasDerivAt (fun s : ℝ => (N+s•1).det) (dd N) 0 := cubD _ _ _ _ (detT N)
theorem ddD (N : M3) : HasDerivAt (fun s : ℝ => dd (N+s•1)) (2*N.trace) 0 := cubD _ _ _ _ (ddT N)
theorem adD (N : M3) (u) : HasDerivAt (fun s : ℝ => ad (N+s•1) u u) (ad1 N u) 0 := cubD (ad N u u) _ (u ⬝ᵥ u) 0 fun s => by mx; ring
def p3 (d : ℝ) := (d*√d)⁻¹
theorem sqE {d : ℝ} (h : 0 < d) : ∃ s, 0 < s ∧ d = s^2 ∧ √d = s := ⟨_, sqrt_pos.2 h, (sq_sqrt h.le).symm, rfl⟩
theorem p3D {D U : ℝ} (h : 0 < D-v^2*U) : HasDerivAt (fun v => v/√(D-v^2*U)) (D*p3 (D-v^2*U)) v := by
  refine ((hasDerivAt_id' v).fun_div ((((hasDerivAt_pow 2 v).mul_const U).const_sub D).sqrt h.ne') (sqrt_pos.2 h).ne').congr_deriv ?_
  --> ⊢ (1 * √(D - v ^ 2 * U) - v * (-(↑2 * v ^ (2 - 1) * U) / (2 * √(D - v ^ 2 * U)))) / √(D - v ^ 2 * U) ^ 2 = D * p3 (D - v ^ 2 * U)
  obtain ⟨s, p, e, k⟩ := sqE h
  --> s : ℝ;  p : 0 < s;  e : D - v ^ 2 * U = s ^ 2;  k : √(D - v ^ 2 * U) = s
  rw [p3, k, e]; obtain rfl : D = s^2+v^2*U := by linarith
  --> ⊢ (1 * s - v * (-(↑2 * v ^ (2 - 1) * U) / (2 * s))) / s ^ 2 = (s ^ 2 + v ^ 2 * U) * (s ^ 2 * s)⁻¹
  norm_num; field_simp; /-> ⊢ s ^ 2 - -(v ^ 2 * U) = s ^ 2 + v ^ 2 * U -/ ring
theorem ftc {f g : ℝ → ℝ} {L : ℝ} (l : 0 ≤ L) (c : ∀ v ∈ Set.Icc 0 L, ContinuousAt f v) (d : ∀ v ∈ Set.Ioo 0 L, HasDerivAt f (g v) v ∧ 0 ≤ g v) : IntegrableOn g (Set.Ioo 0 L) ∧ ∫ v in Set.Ioo 0 L, g v = f L-f 0 := by
  have c := continuousOn_of_forall_continuousAt c
  --> c : ContinuousOn f (Set.Icc 0 L)
  have i := intervalIntegral.integrableOn_deriv_of_nonneg c (fun v h => (d v h).1) fun v h => (d v h).2
  --> i : IntegrableOn g (Set.Ioc 0 L) volume
  refine ⟨i.mono_set Set.Ioo_subset_Ioc_self, ?_⟩
  --> ⊢ ∫ (v : ℝ) in Set.Ioo 0 L, g v = f L - f 0
  rw [← integral_Ioc_eq_integral_Ioo, ← intervalIntegral.integral_of_le l]
  --> ⊢ ∫ (x : ℝ) in 0..L, g x = f L - f 0
  exact intervalIntegral.integral_eq_sub_of_hasDerivAt_of_le l c (fun v h => (d v h).1) ((intervalIntegrable_iff_integrableOn_Ioc_of_le l).2 i)
theorem endE {o : ℝ} (h : 0 < o) (D U : ℝ) : (√o)⁻¹/√(D-(√o)⁻¹^2*U) = (√(o*D-U))⁻¹ := by
  rw [div_eq_mul_inv, ← mul_inv, ← sqrt_mul h.le, inv_pow, sq_sqrt h.le]; congr 2; /-> ⊢ o * (D - o⁻¹ * U) = o * D - U -/ field_simp
theorem inL {o : ℝ} (h : 0 < o) (m : v ∈ Set.Icc 0 (√o)⁻¹) : v^2*o ≤ 1 := by
  have := pow_le_pow_left₀ m.1 m.2 2; /-> this : v ^ 2 ≤ (√o)⁻¹ ^ 2 -/ rwa [inv_pow, sq_sqrt h.le, ← one_div, le_div_iff₀ h] at this
theorem inL' {o : ℝ} (h : 0 < o) (m : v ∈ Set.Ioo 0 (√o)⁻¹) : v^2*o < 1 := by
  have := pow_lt_pow_left₀ m.2 m.1.le two_ne_zero; /-> this : v ^ 2 < (√o)⁻¹ ^ 2 -/ rwa [inv_pow, sq_sqrt h.le, ← one_div, lt_div_iff₀ h] at this
def As (g r : ℝ) := if g = 0 then r else arcsin (g*r)/g
theorem AsC (g) : Continuous (As g) := by unfold As; /-> ⊢ Continuous fun r => if g = 0 then r else arcsin (g * r) / g -/ split_ifs <;> fun_prop
theorem AsD {g r : ℝ} (h : 0 < 1-(g*r)^2) : HasDerivAt (As g) (√(1-(g*r)^2))⁻¹ r := by
  unfold As; split_ifs with z
  --> z : g = 0  ⊢ HasDerivAt (fun r => r) (√(1 - (g * r) ^ 2))⁻¹ r
  · simpa [z] using hasDerivAt_id' r
  --> z : ¬g = 0  ⊢ HasDerivAt (fun r => arcsin (g * r) / g) (√(1 - (g * r) ^ 2))⁻¹ r
  · exact (((hasDerivAt_arcsin (x := g*r) (fun e => by simp [e] at h) (fun e => by simp [e] at h)).comp r ((hasDerivAt_id' r).const_mul g)).div_const g).congr_deriv (by field_simp)
theorem vvD {D U P G Z : ℝ} (d : 0 < D) (p : 0 < P) (h : 0 < D-v^2*U) (z : 0 < Z) (e : Z*D = P*(D-v^2*U)-v^2*G^2) :
    HasDerivAt (fun v => As G (v/√(D-v^2*U)*(√P)⁻¹)/√D) ((√Z)⁻¹/(D-v^2*U)) v := by
  have k : 1-(G*(v/√(D-v^2*U)*(√P)⁻¹))^2 = (√Z*√D/(√P*√(D-v^2*U)))^2 := by
    simp only [mul_pow, div_pow, inv_pow, sq_sqrt d.le, sq_sqrt p.le, sq_sqrt h.le, sq_sqrt z.le, e]; /-> ⊢ 1 - G ^ 2 * (v ^ 2 / (D - v ^ 2 * U) * P⁻¹) = (P * (D - v ^ 2 * U) - v ^ 2 * G ^ 2) / (P * (D - v ^ 2 * U)) -/ field_simp
  refine (((AsD (by rw [k]; positivity)).comp v ((p3D h).mul_const (√P)⁻¹)).div_const √D).congr_deriv ?_
  --> ⊢ (√(1 - (G * (v / √(D - v ^ 2 * U) * (√P)⁻¹)) ^ 2))⁻¹ * (D * p3 (D - v ^ 2 * U) * (√P)⁻¹) / √D = (√Z)⁻¹ / (D - v ^ 2 * U)
  rw [k, sqrt_sq (by positivity), p3]
  --> ⊢ (√Z * √D / (√P * √(D - v ^ 2 * U)))⁻¹ * (D * ((D - v ^ 2 * U) * √(D - v ^ 2 * U))⁻¹ * (√P)⁻¹) / √D = (√Z)⁻¹ / (D - v ^ 2 * U)
  have := sqrt_pos.2 d; have := sqrt_pos.2 p; have := sqrt_pos.2 h; have := sqrt_pos.2 z
  --> this✝² : 0 < √D;  this✝¹ : 0 < √P;  this✝ : 0 < √(D - v ^ 2 * U);  this : 0 < √Z
  field_simp; /-> ⊢ D = √D ^ 2 -/ rw [sq_sqrt d.le]
theorem coulI {o y : ℝ} (h : 0 < o) (p : 0 < y) : ∫ v in Set.Ioo 0 (√o)⁻¹, p3 (1-v^2*o)*exp (-(y^2/4)*(v^2/(1-v^2*o))) = √π/y := by
  have q {v} (m : v ∈ Set.Ioo 0 (√o)⁻¹) := sub_pos.2 (inL' h m)
  --> q : ∀ {v : ℝ}, v ∈ Set.Ioo 0 (√o)⁻¹ → 0 < 1 - v ^ 2 * o
  have im : (fun v => v/√(1-v^2*o)) '' Set.Ioo 0 (√o)⁻¹ = Set.Ioi 0 := by
    ext s; constructor
    --> s : ℝ  ⊢ s ∈ (fun v => v / √(1 - v ^ 2 * o)) '' Set.Ioo 0 (√o)⁻¹ → s ∈ Set.Ioi 0
    · rintro ⟨v, m, rfl⟩; /-> v : ℝ;  m : v ∈ Set.Ioo 0 (√o)⁻¹  ⊢ (fun v => v / √(1 - v ^ 2 * o)) v ∈ Set.Ioi 0 -/ exact div_pos m.1 (sqrt_pos.2 (q m))
    --> s : ℝ  ⊢ s ∈ Set.Ioi 0 → s ∈ (fun v => v / √(1 - v ^ 2 * o)) '' Set.Ioo 0 (√o)⁻¹
    · intro (s0 : 0 < s)
      --> s0 : 0 < s
      have a : 0 < 1+s^2*o := by positivity
      refine ⟨s/√(1+s^2*o), ⟨by positivity, lt_of_pow_lt_pow_left₀ 2 (by positivity) ?_⟩, ?_⟩
      --> ⊢ (s / √(1 + s ^ 2 * o)) ^ 2 < (√o)⁻¹ ^ 2
      · rw [div_pow, inv_pow, sq_sqrt a.le, sq_sqrt h.le]; field_simp; /-> ⊢ s ^ 2 * o < 1 + s ^ 2 * o -/ linarith
      --> ⊢ (fun v => v / √(1 - v ^ 2 * o)) (s / √(1 + s ^ 2 * o)) = s
      · have : 1-(s/√(1+s^2*o))^2*o = (1+s^2*o)⁻¹ := by rw [div_pow, sq_sqrt a.le]; field_simp; /-> ⊢ 1 + s ^ 2 * o - s ^ 2 * o = 1 -/ ring
        simp only [this, sqrt_inv]; /-> ⊢ s / √(1 + s ^ 2 * o) / (√(1 + s ^ 2 * o))⁻¹ = s -/ field_simp
  have := integral_image_eq_integral_abs_deriv_smul measurableSet_Ioo (fun v m => (p3D (q m)).hasDerivWithinAt) (fun a m b n e => by
    --> a : ℝ;  m : a ∈ Set.Ioo 0 (√o)⁻¹;  b : ℝ;  n : b ∈ Set.Ioo 0 (√o)⁻¹
    --> e : (fun v => v / √(1 - v ^ 2 * o)) a = (fun v => v / √(1 - v ^ 2 * o)) b  ⊢ a = b
    have e := congrArg (·^2) e; simp only [div_pow, sq_sqrt (q m).le, sq_sqrt (q n).le] at e
    --> e : a ^ 2 / (1 - a ^ 2 * o) = b ^ 2 / (1 - b ^ 2 * o)
    rw [div_eq_div_iff (q m).ne' (q n).ne'] at e
    --> e : a ^ 2 * (1 - b ^ 2 * o) = b ^ 2 * (1 - a ^ 2 * o)
    exact (sq_eq_sq₀ m.1.le n.1.le).1 (by linarith)) fun s => exp (-(y^2/4)*s^2)
  --> this : ∫ (x : ℝ) in (fun v => v / √(1 - v ^ 2 * o)) '' Set.Ioo 0 (√o)⁻¹, rexp (-(y ^ 2 / 4) * x ^ 2) = ∫ (x : ℝ) in Set.Ioo 0 (√o)⁻¹, |1 * p3 (1 - x ^ 2 * o)| • rexp (-(y ^ 2 / 4) * (x / √(1 - x ^ 2 * o)) ^ 2)
  rw [im, integral_gaussian_Ioi] at this
  --> this : √(π / (y ^ 2 / 4)) / 2 = …
  refine Eq.trans (setIntegral_congr_fun measurableSet_Ioo fun v m => ?_) (this.symm.trans ?_)
  --> v : ℝ;  m : v ∈ Set.Ioo 0 (√o)⁻¹
  --> ⊢ … = |1 * p3 (1 - v ^ 2 * o)| • rexp (-(y ^ 2 / 4) * (v / √(1 - v ^ 2 * o)) ^ 2)
  · have := q m; simp only [div_pow, sq_sqrt this.le, one_mul, smul_eq_mul]; /-> this : 0 < 1 - v ^ 2 * o  ⊢ … = |p3 (1 - v ^ 2 * o)| * rexp (-(y ^ 2 / 4) * (v ^ 2 / (1 - v ^ 2 * o))) -/ rw [abs_of_pos (by unfold p3; /-> ⊢ 0 < ((1 - v ^ 2 * o) * √(1 - v ^ 2 * o))⁻¹ -/ positivity)]
  --> ⊢ √(π / (y ^ 2 / 4)) / 2 = √π / y
  · rw [sqrt_div pi_pos.le, show y^2/4 = (y/2)^2 by ring, sqrt_sq (by positivity)]; /-> ⊢ √π / (y / 2) / 2 = √π / y -/ field_simp
end
end Z
end
end
section
open MeasureTheory Filter Topology Real
open scoped RealInnerProductSpace
noncomputable section
set_option maxHeartbeats 300000
namespace Z
open Numerics
open Finset (range mem_range sum_range_succ sum_range_zero sum_congr mul_sum sum_mul sum_add_distrib sum_sub_distrib sum_le_sum sum_nonneg sum_comm)
abbrev X9 := EuclideanSpace ℝ I9
def e9 (i : I9) : X9 := EuclideanSpace.single i 1
def Ct (f : X9 → ℝ) (k : X9) := ∫ x, cos ⟪k,x⟫*f x
def St (f : X9 → ℝ) (k : X9) := ∫ x, sin ⟪k,x⟫*f x
def L12 (f : X9 → ℝ) := Integrable f ∧ MemLp f 2
section
open scoped FourierTransform
variable {f g V : X9 → ℝ}
lemma four2 {f : X9 → ℂ} (a : Integrable f) (b : MemLp f 2) : (𝓕 (b.toLp f) : Lp ℂ 2 volume) =ᵐ[volume] 𝓕 f := …  -- left out, as it's proved elsewhere
lemma cosP (k : X9) : Pol fun x => cos ⟪k,x⟫ := .bdd (by fun_prop) 1 fun _ => abs_cos_le_one _
lemma sinP (k : X9) : Pol fun x => sin ⟪k,x⟫ := .bdd (by fun_prop) 1 fun _ => abs_sin_le_one _
theorem CtI (i : Integrable f) (k) : HI (fun x => cos ⟪k,x⟫*f x) (Ct f k) := ⟨i.bdd_mul (c := 1) (by fun_prop) (.of_forall fun _ => abs_cos_le_one _), rfl⟩
lemma StI (i : Integrable f) (k) : HI (fun x => sin ⟪k,x⟫*f x) (St f k) := ⟨i.bdd_mul (c := 1) (by fun_prop) (.of_forall fun _ => abs_sin_le_one _), rfl⟩
lemma fourE (i : Integrable f) (k : X9) : 𝓕 (fun x => (f x : ℂ)) k = Ct f ((-2*π)•k)+St f ((-2*π)•k)*Complex.I := by
  rw [fourier_eq', Ct, St, ← integral_complex_ofReal, ← integral_complex_ofReal, ← integral_mul_const, ← integral_add]
  --> ⊢ ∫ (v : X9), Complex.exp (↑(-2 * π * ⟪v, k⟫) * Complex.I) • ↑(f v) = ∫ (a : X9), ↑(cos ⟪(-2 * π) • k, a⟫ * f a) + ↑(sin ⟪(-2 * π) • k, a⟫ * f a) * Complex.I
  · congr 1; ext x; rw [Complex.exp_mul_I, real_inner_smul_left, real_inner_comm, smul_eq_mul]; push_cast; /-> x : X9  ⊢ (Complex.cos (-2 * ↑π * ↑⟪k, x⟫) + Complex.sin (-2 * ↑π * ↑⟪k, x⟫) * Complex.I) * ↑(f x) = Complex.cos (-2 * ↑π * ↑⟪k, x⟫) * ↑(f x) + Complex.sin (-2 * ↑π * ↑⟪k, x⟫) * ↑(f x) * Complex.I -/ ring
  --> ⊢ Integrable (fun x => ↑(cos ⟪(-2 * π) • k, x⟫ * f x)) volume
  · exact (CtI i _).i.ofReal
  --> ⊢ Integrable (fun a => ↑(sin ⟪(-2 * π) • k, a⟫ * f a) * Complex.I) volume
  · exact (StI i _).i.ofReal.mul_const _
def cP := (2*π)^9
lemma cP0 : 0 < cP := by unfold cP; /-> ⊢ 0 < (2 * π) ^ 9 -/ positivity
lemma pars (a : L12 f) (b : L12 g) : HI (fun k => Ct f k*Ct g k+St f k*St g k) (cP*∫ x, f x*g x) := by
  have A : MemLp (fun x => (f x : ℂ)) 2 := a.2.ofReal
  have B : MemLp (fun x => (g x : ℂ)) 2 := b.2.ofReal
  set F := fun k => Ct f k*Ct g k+St f k*St g k
  --> ⊢ HI F (cP * ∫ (x : X9), f x * g x)
  have h := congrArg RCLike.re (Lp.inner_fourier_eq A.toLp B.toLp)
  --> h : RCLike.re (inner ℂ (𝓕 (MemLp.toLp (fun x => ↑(f x)) A)) (𝓕 (MemLp.toLp (fun x => ↑(g x)) B))) = RCLike.re (inner ℂ (MemLp.toLp (fun x => ↑(f x)) A) (MemLp.toLp (fun x => ↑(g x)) B))
  rw [L2.inner_def, L2.inner_def, ← integral_re (L2.integrable_inner _ _), ← integral_re (L2.integrable_inner _ _)] at h
  --> h : ∫ (x : X9), RCLike.re (inner ℂ (↑↑… x) (↑↑… x)) = ∫ (x : X9), RCLike.re (inner ℂ (↑↑(MemLp.toLp (fun x => ↑(f x)) A) x) (↑↑(MemLp.toLp (fun x => ↑(g x)) B) x))
  have e : (fun k => RCLike.re (inner ℂ ((𝓕 A.toLp : Lp ℂ 2 volume) k) ((𝓕 B.toLp : Lp ℂ 2 volume) k))) =ᵐ[volume] fun k => F ((-2*π)•k) := by
    filter_upwards [four2 a.1.ofReal A, four2 b.1.ofReal B] with k u v
    --> k : X9;  u : ↑↑(𝓕 (MemLp.toLp (fun x => ↑(f x)) A)) k = 𝓕 (fun x => ↑(f x)) k
    --> v : ↑↑(𝓕 (MemLp.toLp (fun x => ↑(g x)) B)) k = 𝓕 (fun x => ↑(g x)) k  ⊢ … = F ((-2 * π) • k)
    erw [u, v, fourE a.1, fourE b.1]; simp [F]; /-> ⊢ Ct g (-((2 * π) • k)) * Ct f (-((2 * π) • k)) + St g (-((2 * π) • k)) * St f (-((2 * π) • k)) = Ct f (-((2 * π) • k)) * Ct g (-((2 * π) • k)) + St f (-((2 * π) • k)) * St g (-((2 * π) • k)) -/ ring
  have z : -2*π ≠ 0 := by simp
  refine ⟨(integrable_comp_smul_iff volume F z).1 ((L2.integrable_inner _ _).re.congr e), ?_⟩
  --> ⊢ ∫ (x : X9), F x = cP * ∫ (x : X9), f x * g x
  rw [integral_congr_ae e, Measure.integral_comp_smul] at h
  --> h : |((-2 * π) ^ Module.finrank ℝ X9)⁻¹| • ∫ (x : X9), F x = …
  replace h := h.trans (integral_congr_ae (g := fun x => f x*g x) (by filter_upwards [A.coeFn_toLp, B.coeFn_toLp] with x u v; rw [u, v]; /-> x : X9;  u : ↑↑(MemLp.toLp (fun x => ↑(f x)) A) x = ↑(f x);  v : ↑↑(MemLp.toLp (fun x => ↑(g x)) B) x = ↑(g x)  ⊢ RCLike.re (inner ℂ ↑(f x) ↑(g x)) = f x * g x -/ simp [mul_comm]))
  --> h : |((-2 * π) ^ Module.finrank ℝ X9)⁻¹| • ∫ (x : X9), F x = ∫ (a : X9), f a * g a
  rw [← h]; /-> ⊢ ∫ (x : X9), F x = cP * |((-2 * π) ^ Module.finrank ℝ X9)⁻¹| • ∫ (x : X9), F x -/ simp [cP, abs_of_pos pi_pos]
theorem Dec.l12 (h : Dec f) : L12 f := ⟨h.int, (memLp_two_iff_integrable_sq h.int.1).2 h.sq.int⟩
lemma ftD (n : Nice f) (v k) : Ct (fun x => fderiv ℝ f x v) k = ⟪k,v⟫*St f k ∧ St (fun x => fderiv ℝ f x v) k = -⟪k,v⟫*Ct f k := by
  have := cosP k; have := sinP k
  --> this✝ : Pol fun x => cos ⟪k, x⟫;  this : Pol fun x => sin ⟪k, x⟫
  have d (p : X9) (t : ℝ) : HasDerivAt (fun t : ℝ => ⟪k,p+t•v⟫) ⟪k,v⟫ t := lineD (innerSL ℝ k).hasFDerivAt
  have a : LD v (fun x => cos ⟪k,x⟫) fun x => -sin ⟪k,x⟫*⟪k,v⟫ := ⟨cosP k, by cl, .of_forall fun p t => (d p t).cos⟩
  have b : LD v (fun x => sin ⟪k,x⟫) fun x => cos ⟪k,x⟫*⟪k,v⟫ := ⟨sinP k, by cl, .of_forall fun p t => (d p t).sin⟩
  exact ⟨((CtI (n.f1 v).int k).eq ((a.ibp n).add ((StI n.f0.int k).mul _)) fun x => by ring).trans (zero_add (⟪k,v⟫*St f k)), ((StI (n.f1 v).int k).eq ((b.ibp n).add ((CtI n.f0.int k).mul _)) fun x => by ring).trans (zero_add (-⟪k,v⟫*Ct f k))⟩
lemma St0 (h : ∀ x, f (-x) = f x) (k) : St f k = 0 := by
  have := integral_neg_eq_self (fun x => sin ⟪k,x⟫*f x) volume
  --> this : ∫ (x : X9), sin ⟪k, -x⟫ * f (-x) = ∫ (x : X9), sin ⟪k, x⟫ * f x
  simp only [h, inner_neg_right, sin_neg, neg_mul, integral_neg] at this; unfold St; /-> this : -∫ (a : X9), sin ⟪k, a⟫ * f a = ∫ (x : X9), sin ⟪k, x⟫ * f x  ⊢ ∫ (x : X9), sin ⟪k, x⟫ * f x = 0 -/ linarith
def TB (f g : X9 → ℝ) := ∑ i, ∫ x, fderiv ℝ f x (e9 i)*fderiv ℝ g x (e9 i)
lemma TBI (n : Nice f) (m : Nice g) : HI (fun x => ∑ i, fderiv ℝ f x (e9 i)*fderiv ℝ g x (e9 i)) (TB f g) := HI.sum _ fun i _ => hi _ ((m.f1 _).pmul (n.f1 _).pol).int
lemma parsT (n : Nice f) (m : Nice g) : HI (fun k => ‖k‖^2*(Ct f k*Ct g k+St f k*St g k)) (cP*TB f g) := by
  refine (HI.sum Finset.univ fun i _ => pars (n.f1 (e9 i)).l12 (m.f1 (e9 i)).l12).cg (fun k => ?_) (mul_sum _ _ _)
  --> k : X9
  --> ⊢ … = ∑ i, (Ct (fun x => (fderiv ℝ f x) (e9 i)) k * Ct (fun x => (fderiv ℝ g x) (e9 i)) k + St (fun x => (fderiv ℝ f x) (e9 i)) k * St (fun x => (fderiv ℝ g x) (e9 i)) k)
  rw [EuclideanSpace.real_norm_sq_eq, sum_mul]; refine sum_congr rfl fun i _ => ?_
  --> i : I9;  x✝ : i ∈ Finset.univ  ⊢ k.ofLp i ^ 2 * (Ct f k * Ct g k + St f k * St g k) = … + …
  rw [(ftD n _ _).1, (ftD n _ _).2, (ftD m _ _).1, (ftD m _ _).2, show ⟪k,e9 i⟫ = k i by simp [e9, EuclideanSpace.inner_single_right]]; /-> ⊢ … = k.ofLp i * St f k * (k.ofLp i * St g k) + -k.ofLp i * Ct f k * (-k.ofLp i * Ct g k) -/ ring
def res (V f : X9 → ℝ) (k : X9) := ‖k‖^2*Ct f k+Ct (fun x => V x*f x) k
structure Trial (V f : X9 → ℝ) : Prop where
  n : Nice f
  s : Sg V
  l : L12 fun x => V x*f x
  e : ∀ x, f (-x) = f x
  v : ∀ x, V (-x) = V x
lemma Trial.bil (h : Trial V f) (m : Nice g) : HI (fun k => res V f k*Ct g k) (cP*(TB f g+∫ x, V x*f x*g x)) :=
  ((parsT h.n m).add (pars h.l m.f0.l12)).cg (fun k => by rw [St0 h.e, St0 (f := fun x => V x*f x) (by simp [h.e, h.v]), res]; ring) (by ring)
theorem Trial.en (h : Trial V f) : HI (fun k => res V f k*Ct f k) (cP*QQ e9 1 V f) :=
  (h.bil h.n).cg (fun _ => rfl) (congrArg _ ((h.n.Q e9 1 h.s).eq ((TBI h.n h.n).add (hi _ ((h.s.mulp h.n.f0.pol).int h.n.f0))) fun x => by simp only [pow_two]; /-> ⊢ 1 * ∑ x_1, (fderiv ℝ f x) (e9 x_1) * (fderiv ℝ f x) (e9 x_1) + V x * (f x * f x) = ∑ i, (fderiv ℝ f x) (e9 i) * (fderiv ℝ f x) (e9 i) + V x * f x * f x -/ ring))
theorem Trial.temple (h : Trial V f) {W : X9 → ℝ} {t γ a : ℝ} (t0 : 0 < t) (g0 : 0 < γ) (w : ∀ k, 1 ≤ (t*‖k‖^2+γ)*W k) (i : HI (fun k => W k*(res V f k*res V f k)-res V f k*Ct f k) a) (m : Nice g) (b : ℝ) :
    QQ e9 (1-t) (fun x => V x-γ) g+b^2*(-a/cP) ≤ QQ e9 1 V fun x => 1*g x+b*f x := by
  have n := h.n; have s := h.s
  --> n : Nice f;  s : Sg V
  have A := ((h.bil m).mul (-2*b)).le ((((i.add h.en).mul (b^2)).add ((parsT m m).mul t)).add ((pars m.f0.l12 m.f0.l12).mul γ)) fun k => by
    --> k : X9
    --> ⊢ -2 * b * (res V f k * Ct g k) ≤ b ^ 2 * (W k * (res V f k * res V f k) - res V f k * Ct f k + res V f k * Ct f k) + t * (‖k‖ ^ 2 * (Ct g k * Ct g k + St g k * St g k)) + γ * (Ct g k * Ct g k + St g k * St g k)
    have p : 0 < t*‖k‖^2+γ := by positivity
    refine le_of_mul_le_mul_left ?_ p
    --> ⊢ (t * ‖k‖ ^ 2 + γ) * (-2 * b * (res V f k * Ct g k)) ≤ (t * ‖k‖ ^ 2 + γ) * (… + …)
    linarith [mul_le_mul_of_nonneg_left (w k) (sq_nonneg (b*res V f k)), sq_nonneg (b*res V f k+(t*‖k‖^2+γ)*Ct g k), sq_nonneg ((t*‖k‖^2+γ)*St g k)]
  --> A : -2 * b * (cP * (TB f g + ∫ (x : X9), V x * f x * g x)) ≤ b ^ 2 * (a + cP * QQ e9 1 V f) + t * (cP * TB g g) + γ * (cP * ∫ (x : X9), g x * g x)
  have B := ((m.lin n 1 b).Q e9 1 s).eq (((((m.Q e9 (1-t) (s.sub (Pol.const γ).sg)).add ((n.Q e9 1 s).mul (b^2))).add (((TBI n m).add (hi _ ((s.mulp n.f0.pol).int m.f0))).mul (2*b))).add ((TBI m m).mul t)).add ((hi fun x => g x*g x).mul γ)) fun x => by
    --> x : X9
    --> ⊢ 1 * ∑ i, (fderiv ℝ (fun x => 1 * g x + b * f x) x) (e9 i) ^ 2 + V x * (1 * g x + b * f x) ^ 2 = (1 - t) * ∑ i, (fderiv ℝ g x) (e9 i) ^ 2 + (V x - γ) * g x ^ 2 + b ^ 2 * (1 * ∑ i, (fderiv ℝ f x) (e9 i) ^ 2 + V x * f x ^ 2) + 2 * b * (∑ i, (fderiv ℝ f x) (e9 i) * (fderiv ℝ g x) (e9 i) + V x * f x * g x) + t * ∑ i, (fderiv ℝ g x) (e9 i) * (fderiv ℝ g x) (e9 i) + γ * (g x * g x)
    simp only [m.dlin n, Fintype.sum_prod_type, Fin.sum_univ_three]; ring
  --> B : (QQ e9 1 V fun x => 1 * g x + b * f x) = QQ e9 (1 - t) (fun x => V x - γ) g + b ^ 2 * QQ e9 1 V f + 2 * b * (TB f g + ∫ (x : X9), V x * f x * g x) + t * TB g g + γ * ∫ (x : X9), g x * g x
  rw [B]; refine le_of_mul_le_mul_left ?_ cP0
  --> ⊢ cP * (QQ e9 (1 - t) (fun x => V x - γ) g + b ^ 2 * (-a / cP)) ≤ cP * (QQ e9 (1 - t) (fun x => V x - γ) g + b ^ 2 * QQ e9 1 V f + 2 * b * (TB f g + ∫ (x : X9), V x * f x * g x) + t * TB g g + γ * ∫ (x : X9), g x * g x)
  linear_combination A-b^2*a*mul_inv_cancel₀ cP0.ne'
end
end Z
end
end
section
open MeasureTheory Filter Topology Real
open scoped RealInnerProductSpace
noncomputable section
set_option maxHeartbeats 300000
namespace Z
open Numerics
open Finset (range mem_range sum_range_succ sum_range_zero sum_congr mul_sum sum_mul sum_add_distrib sum_sub_distrib sum_le_sum sum_nonneg sum_comm)
open Matrix
def cl9 (k : X9) (c : Fin 3) : V3 := fun i => k (i,c)
def qf (a : M3) (k : X9) := ∑ c, cl9 k c ⬝ᵥ a *ᵥ cl9 k c
def GA (a : M3) (k : X9) := exp (-qf a k)
def mv (B : M3) : X9 →ₗ[ℝ] X9 := toEuclideanLin (blockDiagonal fun _ => B)
def lw (w : V3) (x : X9) : Space := WithLp.toLp 2 fun c => w ⬝ᵥ cl9 x c
section
variable {a b N B : M3} {w w' : V3} {v : ℝ}
theorem mvc (B k c) : cl9 (mv B k) c = B *ᵥ cl9 k c := by
  ext i; /-> i : Fin 3  ⊢ cl9 ((mv B) k) c i = (B *ᵥ cl9 k c) i -/ simp [cl9, mv, toEuclideanLin_apply, mulVec, dotProduct, Fintype.sum_prod_type, blockDiagonal_apply]
lemma mvd (B) : LinearMap.det (mv B) = B.det^3 := by
  rw [mv, toEuclideanLin_eq_toLin_orthonormal, LinearMap.det_toLin]; /-> ⊢ (blockDiagonal fun x => B).det = det B ^ 3 -/ simp
lemma in9 (x y : X9) : ⟪x,y⟫ = ∑ c, cl9 x c ⬝ᵥ cl9 y c := by
  rw [real_inner_comm, PiLp.inner_apply, Fintype.sum_prod_type_right]; /-> ⊢ ∑ y_1, ∑ x_1, ⟪y.ofLp (x_1, y_1), x.ofLp (x_1, y_1)⟫ = ∑ c, cl9 x c ⬝ᵥ cl9 y c -/ rfl
theorem qfm (a B k) : qf a (mv B k) = qf (Bᵀ*a*B) k := by
  simp only [qf, mvc, ← mulVec_mulVec, dotProduct_mulVec _ Bᵀ, vecMul_transpose]
lemma qf1 (k) : qf 1 k = ‖k‖^2 := by rw [← real_inner_self_eq_norm_sq, in9]; /-> ⊢ qf 1 k = ∑ c, cl9 k c ⬝ᵥ cl9 k c -/ simp [qf]
lemma qfa (a b k) : qf (a+b) k = qf a k+qf b k := by simp [qf, add_mulVec, sum_add_distrib]
lemma qfs (s : ℝ) (a k) : qf (s•a) k = s*qf a k := by simp [qf, smul_mulVec, mul_sum]
theorem GAa (a b k) : GA (a+b) k = GA a k*GA b k := by simp only [GA, qfa, neg_add, exp_add]
theorem GA1 (s : ℝ) (k) : GA (s•1) k = exp (-s*‖k‖^2) := by simp [GA, qfs, qf1]
theorem GA0 (a k) : 0 ≤ GA a k := (exp_pos _).le
def mvE (z : B.det ≠ 0) : X9 ≃L[ℝ] X9 := (LinearMap.equivOfDetNeZero (mv B) (by simp [mvd, z])).toContinuousLinearEquiv
theorem mvI (z : B.det ≠ 0) (f : X9 → ℝ) : ∫ x, f (mv B x) = p3 (Bᵀ*B).det*∫ x, f x := by
  have := (mvE z).toHomeomorph.measurableEmbedding.integral_map (μ := volume) f
  --> this : ∫ (y : X9), f y ∂Measure.map (⇑(mvE z).toHomeomorph) volume = ∫ (x : X9), f ((mvE z).toHomeomorph x)
  refine this.symm.trans ?_
  --> ⊢ ∫ (y : X9), f y ∂Measure.map (⇑(mvE z).toHomeomorph) volume = p3 (Bᵀ * B).det * ∫ (x : X9), f x
  change ∫ x, f x ∂(Measure.map (mv B) volume) = _
  --> ⊢ ∫ (x : X9), f x ∂Measure.map (⇑(mv B)) volume = p3 (Bᵀ * B).det * ∫ (x : X9), f x
  rw [Measure.map_linearMap_addHaar_eq_smul_addHaar _ (by simp [mvd, z]), integral_smul_measure, ENNReal.toReal_ofReal (abs_nonneg _), mvd, p3, det_mul, det_transpose, sqrt_mul_self_eq_abs, ← abs_mul_abs_self B.det, abs_inv, abs_pow, smul_eq_mul]; /-> ⊢ (|det B| ^ 3)⁻¹ * ∫ (x : X9), f x ∂volume = (|det B| * |det B| * |det B|)⁻¹ * ∫ (x : X9), f x -/ ring
lemma GAB (B : M3) (k) : GA (Bᵀ*B) k = exp (-1*‖mv B k‖^2) := by rw [← qf1, qfm]; /-> ⊢ GA (Bᵀ * B) k = rexp (-1 * qf (Bᵀ * 1 * B) k) -/ simp [GA]
theorem PD.dec (h : PD a) : Dec (GA a) := by
  obtain ⟨B, rfl, z⟩ := h.fac; rw [funext (GAB B)]; /-> B : M3;  z : Matrix.det B ≠ 0;  h : PD (Bᵀ * B)  ⊢ Dec fun x => rexp (-1 * ‖(mv B) x‖ ^ 2) -/ exact (Dec.gauss one_pos).equiv (mvE z)
def kp := ∫ k : X9, exp (-1*‖k‖^2)
theorem kp0 : 0 < kp := integral_exp_pos (Dec.gauss one_pos).int
theorem PD.I0 (h : PD a) : HI (GA a) (kp*p3 a.det) := ⟨h.dec.int, by
  --> ⊢ ∫ (x : X9), GA a x = kp * p3 (Matrix.det a)
  obtain ⟨B, rfl, z⟩ := h.fac; rw [mul_comm, kp, ← mvI z]; /-> B : M3;  z : Matrix.det B ≠ 0;  h : PD (Bᵀ * B)  ⊢ ∫ (x : X9), GA (Bᵀ * B) x = ∫ (x : X9), rexp (-1 * ‖(mv B) x‖ ^ 2) -/ exact icg (GAB B)⟩
lemma qfi (a k) : qf a k = ⟪k,(mv a).toContinuousLinearMap k⟫ := by simp [in9, qf, mvc]
theorem GAs (a n) : ContDiff ℝ n (GA a) := by
  unfold GA; simp only [qfi]; /-> ⊢ ContDiff ℝ n fun k => rexp (-⟪k, (LinearMap.toContinuousLinearMap (mv a)) k⟫) -/ exact (contDiff_id.inner ℝ (ContinuousLinearMap.contDiff _)).neg.exp
theorem PD.nice (h : PD a) : Nice (GA a) := by
  have d := h.dec; have s := GAs a 1; unfold GA at *; simp only [qfi] at *
  --> d : Dec fun k => rexp (-⟪k, (LinearMap.toContinuousLinearMap (mv a)) k⟫)
  --> s : ContDiff ℝ 1 fun k => rexp (-⟪k, (LinearMap.toContinuousLinearMap (mv a)) k⟫)
  --> ⊢ Nice fun k => rexp (-⟪k, (LinearMap.toContinuousLinearMap (mv a)) k⟫)
  generalize (mv a).toContinuousLinearMap = L at *
  --> L : X9 →L[ℝ] X9;  d : Dec fun k => rexp (-⟪k, L k⟫);  s : ContDiff ℝ 1 fun k => rexp (-⟪k, L k⟫)
  --> ⊢ Nice fun k => rexp (-⟪k, L k⟫)
  refine .of s (fun x => ((hasFDerivAt_id x).inner ℝ L.hasFDerivAt).neg.exp) d fun v => ?_
  --> v : X9
  --> ⊢ Dec fun x => (rexp ((-fun t => ⟪id t, L t⟫) x) • -fderivInnerCLM ℝ (id x, L x) ∘SL (ContinuousLinearMap.id ℝ X9).prod L) v
  exact d.mulp (((Pol.clm ((innerSL ℝ).flip (L v))).add (Pol.clm (innerSL ℝ v ∘L L))).neg)
def k2 : ℝ := (π/(1/4))^(9/2 : ℝ)
def phi (a : M3) (x : X9) := p3 a.det/k2*GA ((1/4:ℝ)•a⁻¹) x
theorem PD.phi (h : PD a) : Nice (phi a) := by
  have p := h.pd.inv.smul (a := (1/4:ℝ)) (by simp)
  --> p : ((1 / 4) • a⁻¹).PosDef
  have n := PD.nice ⟨p.1, fun x z => p.dotProduct_mulVec_pos z⟩
  --> n : Nice (GA fun y x => star (((1 / 4) • a⁻¹)ᵀ x y))
  have := n.lin n (p3 a.det/k2) 0; simp only [zero_mul, add_zero] at this; /-> this : Nice fun x => p3 (Matrix.det a) / k2 * GA (fun y x => star (((1 / 4) • a⁻¹)ᵀ x y)) x -/ exact this
lemma gft (k : X9) : Ct (fun x => exp (-(1/4)*‖x‖^2)) k = k2*exp (-1*‖k‖^2) := by
  have p : 0 < ((1/4:ℝ):ℂ).re := by simp
  have := congrArg RCLike.re (GaussianFourier.integral_cexp_neg_mul_sq_norm_add p Complex.I k)
  --> this : RCLike.re (∫ (v : X9), Complex.exp (-↑(1 / 4) * ↑‖v‖ ^ 2 + Complex.I * ↑⟪k, v⟫)) = RCLike.re ((↑π / ↑(1 / 4)) ^ (↑(Module.finrank ℝ X9) / 2) * Complex.exp (Complex.I ^ 2 * ↑‖k‖ ^ 2 / (4 * ↑(1 / 4))))
  rw [← integral_re (GaussianFourier.integrable_cexp_neg_mul_sq_norm_add p _ _)] at this
  --> this : ∫ (x : X9), RCLike.re (Complex.exp (-↑(1 / 4) * ↑‖x‖ ^ 2 + Complex.I * ↑⟪k, x⟫)) = …
  refine Eq.trans (icg fun x => ?_) (this.trans ?_)
  --> x : X9  ⊢ cos ⟪k, x⟫ * … x = RCLike.re (Complex.exp (-↑(1 / 4) * ↑‖x‖ ^ 2 + Complex.I * ↑⟪k, x⟫))
  · simp [Complex.exp_re, ← Complex.ofReal_pow, mul_comm]
  --> ⊢ RCLike.re ((↑π / ↑(1 / 4)) ^ (↑(Module.finrank ℝ X9) / 2) * Complex.exp (Complex.I ^ 2 * ↑‖k‖ ^ 2 / (4 * ↑(1 / 4)))) = k2 * rexp (-1 * ‖k‖ ^ 2)
  · rw [← Complex.ofReal_re (k2*_)]; congr 1; rw [k2, Complex.ofReal_mul, Complex.ofReal_cpow (by positivity)]; /-> ⊢ … = (↑(π / (1 / 4)) ^ ↑(9 / 2) * ↑(rexp (-1 * ‖k‖ ^ 2))).re -/ simp
theorem PD.ft (h : PD a) (k) : Ct (Z.phi a) k = GA a k := by
  have d := h.det
  --> d : 0 < Matrix.det a
  obtain ⟨B, rfl, z⟩ := h.fac
  --> B : M3;  z : Matrix.det B ≠ 0;  h : PD (Bᵀ * B);  d : 0 < (Bᵀ * B).det
  --> ⊢ Ct (Z.phi (Bᵀ * B)) k = GA (Bᵀ * B) k
  have p : 0 < p3 (Bᵀ*B).det := by unfold p3; /-> ⊢ 0 < ((Bᵀ * B).det * √(Bᵀ * B).det)⁻¹ -/ positivity
  have k0 : 0 < k2 := by unfold k2; /-> ⊢ 0 < (π / (1 / 4)) ^ (9 / 2) -/ positivity
  have := mvI (B := Bᵀ) (by simpa) fun x => cos ⟪k,x⟫*GA ((1/4:ℝ)•(Bᵀ*B)⁻¹) x
  --> this : ∫ (x : X9), cos ⟪k, (mv Bᵀ) x⟫ * GA ((1 / 4) • (Bᵀ * B)⁻¹) ((mv Bᵀ) x) = p3 (Bᵀᵀ * Bᵀ).det * ∫ (x : X9), cos ⟪k, x⟫ * GA ((1 / 4) • (Bᵀ * B)⁻¹) x
  have e (x) : ⟪k,mv Bᵀ x⟫ = ⟪mv B k,x⟫ := by simp only [in9, mvc, dotProduct_mulVec, vecMul_transpose]
  have f (x) : GA ((1/4:ℝ)•(Bᵀ*B)⁻¹) (mv Bᵀ x) = exp (-(1/4)*‖x‖^2) := by rw [GA, qfs, qfm]; /-> ⊢ rexp (-(1 / 4 * qf (Bᵀᵀ * (Bᵀ * B)⁻¹ * Bᵀ) x)) = rexp (-(1 / 4) * ‖x‖ ^ 2) -/ simp [Matrix.mul_inv_rev, z, qf1]
  simp only [e, f] at this; rw [← Ct, gft, transpose_transpose, det_mul_comm] at this
  --> this : k2 * rexp (-1 * ‖(mv B) k‖ ^ 2) = p3 (Bᵀ * B).det * ∫ (x : X9), cos ⟪k, x⟫ * GA ((1 / 4) • (Bᵀ * B)⁻¹) x
  simp only [Ct, Z.phi, mul_left_comm (cos _), integral_const_mul]; rw [div_mul_eq_mul_div, ← this, GAB]; /-> ⊢ k2 * rexp (-1 * ‖(mv B) k‖ ^ 2) / k2 = rexp (-1 * ‖(mv B) k‖ ^ 2) -/ field_simp
lemma tonel {F : ℝ → X9 → ℝ} {g : ℝ → ℝ} {L : ℝ} (m : Measurable F.uncurry) (h : ∀ v ∈ Set.Ioo 0 L, HI (F v) (g v) ∧ ∀ k, 0 ≤ F v k) (i : IntegrableOn g (Set.Ioo 0 L)) :
    Integrable F.uncurry ((volume.restrict (Set.Ioo 0 L)).prod volume) ∧ HI (fun k => ∫ v in Set.Ioo 0 L, F v k) (∫ v in Set.Ioo 0 L, g v) := by
  have : Integrable F.uncurry ((volume.restrict (Set.Ioo 0 L)).prod volume) := (integrable_prod_iff m.aestronglyMeasurable).2
    ⟨ae_restrict_of_forall_mem measurableSet_Ioo fun v m => (h v m).1.i, i.congr_fun (fun v m => (h v m).1.e.symm.trans (icg fun k => (norm_of_nonneg ((h v m).2 k)).symm)) measurableSet_Ioo⟩
  exact ⟨this, this.integral_prod_right, (integral_integral_swap this).symm.trans (setIntegral_congr_fun measurableSet_Ioo fun v m => (h v m).1.e)⟩
def Co (a : M3) (w : V3) (k : X9) := ∫ v in Set.Ioo 0 (√(oo a w))⁻¹, GA (dn a (a *ᵥ w) v) k
lemma dnM (a u) : Measurable fun p : ℝ × X9 => GA (dn a u p.1) p.2 := by
  simp only [GA, qf, dnq]; simp only [cl9, dotProduct, mulVec]; /-> ⊢ Measurable fun p => rexp (-∑ x, (∑ i, p.2.ofLp (i, x) * ∑ i_1, a i i_1 * p.2.ofLp (i_1, x) - p.1 ^ 2 * (∑ i, p.2.ofLp (i, x) * u i) ^ 2)) -/ fun_prop
@[fun_prop] lemma GAM (a) : Measurable (GA a) := (GAs a 0).continuous.measurable
def lwL (w : V3) : X9 →L[ℝ] Space := LinearMap.toContinuousLinearMap ⟨⟨lw w, fun x y => by ext c; exact dotProduct_add w (cl9 x c) (cl9 y c)⟩, fun s x => by ext c; /-> c : Fin 3  ⊢ ({ toFun := lw w, map_add' := ⋯ }.toFun (s • x)).ofLp c = ((RingHom.id ℝ) s • { toFun := lw w, map_add' := ⋯ }.toFun x).ofLp c -/ exact dotProduct_smul s w (cl9 x c)⟩
lemma lwS (z : w ≠ 0) : Function.Surjective (lwL w) := fun y => ⟨WithLp.toLp 2 fun i => (y i.2/(w ⬝ᵥ w))*w i.1, by
  --> ⊢ (lwL w) (WithLp.toLp 2 fun i => y.ofLp i.2 / w ⬝ᵥ w * w i.1) = y
  ext c; /-> c : Fin 3  ⊢ ((lwL w) (WithLp.toLp 2 fun i => y.ofLp i.2 / w ⬝ᵥ w * w i.1)).ofLp c = y.ofLp c -/ exact (dotProduct_smul (y c/(w ⬝ᵥ w)) w w).trans (div_mul_cancel₀ _ (by simpa using z))⟩
theorem lw12 (z : w ≠ 0) {f} (d : Dec f) : L12 fun x => ‖lw w x‖⁻¹*f x := by
  have := (sg1.lin _ (lwS z)).int d
  --> this : Integrable (fun x => ‖(lwL w) x‖⁻¹ * f x) volume
  refine ⟨this, (memLp_two_iff_integrable_sq this.1).2 ?_⟩
  --> ⊢ Integrable (fun x => (‖(lwL w) x‖⁻¹ * f x) ^ 2) volume
  simp only [mul_pow, inv_pow]; /-> ⊢ Integrable (fun x => (‖(lwL w) x‖ ^ 2)⁻¹ * f x ^ 2) volume -/ exact (sg2.lin _ (lwS z)).int d.sq
theorem PD.ftC (h : PD a) (z : w ≠ 0) (k) : Ct (fun x => ‖lw w x‖⁻¹*Z.phi a x) k = Co a w k/√π := by
  have o : 0 < oo a w := h.p w z
  obtain ⟨F, hF⟩ : ∃ F : ℝ → X9 → ℝ, ∀ v x, F v x = p3 (1-v^2*oo a w)*exp (-(‖lwL w x‖^2/4)*(v^2/(1-v^2*oo a w)))*Z.phi a x := ⟨_, fun _ _ => rfl⟩
  have e {v} (m : v ∈ Set.Ioo 0 (√(oo a w))⁻¹) : F v = Z.phi (dn a (a *ᵥ w) v) := by
    ext x
    --> x : X9  ⊢ F v x = Z.phi (dn a (a *ᵥ w) v) x
    have q : qf (vecMulVec w w) x = ‖lwL w x‖^2 := by
      change _ = ‖lw w x‖^2; rw [EuclideanSpace.real_norm_sq_eq]; refine sum_congr rfl fun c _ => ?_; simp only [lw]; mx; /-> c : Fin 3;  x✝ : c ∈ Finset.univ  ⊢ cl9 x c 0 * (w 0 * w 0 * cl9 x c 0 + w 0 * w 1 * cl9 x c 1 + w 0 * w 2 * cl9 x c 2) + cl9 x c 1 * (w 1 * w 0 * cl9 x c 0 + w 1 * w 1 * cl9 x c 1 + w 1 * w 2 * cl9 x c 2) + cl9 x c 2 * (w 2 * w 0 * cl9 x c 0 + w 2 * w 1 * cl9 x c 1 + w 2 * w 2 * cl9 x c 2) = (w 0 * cl9 x c 0 + w 1 * cl9 x c 1 + w 2 * cl9 x c 2) ^ 2 -/ ring
    simp only [hF, Z.phi, h.dnI (inL' o m), dnd, adE, smul_add, GAa]
    --> ⊢ p3 (1 - v ^ 2 * oo a w) * rexp (-(‖(lwL w) x‖ ^ 2 / 4) * (v ^ 2 / (1 - v ^ 2 * oo a w))) * (p3 (Matrix.det a) / k2 * GA ((1 / 4) • a⁻¹) x) = p3 (Matrix.det a - v ^ 2 * (Matrix.det a * oo a w)) / k2 * (GA ((1 / 4) • a⁻¹) x * GA ((1 / 4) • (v ^ 2 / (1 - v ^ 2 * oo a w)) • vecMulVec w w) x)
    rw [show a.det-v^2*(a.det*oo a w) = a.det*(1-v^2*oo a w) by ring]
    --> ⊢ … = p3 (Matrix.det a * (1 - v ^ 2 * oo a w)) / k2 * …
    simp only [p3, sqrt_mul h.det.le, GA, qfs, q, mul_inv]; generalize 1-v^2*oo a w = r; /-> r : ℝ  ⊢ r⁻¹ * (√r)⁻¹ * rexp (-(‖(lwL w) x‖ ^ 2 / 4) * (v ^ 2 / r)) * ((Matrix.det a)⁻¹ * (√(Matrix.det a))⁻¹ / k2 * rexp (-(1 / 4 * qf a⁻¹ x))) = (Matrix.det a)⁻¹ * r⁻¹ * ((√(Matrix.det a))⁻¹ * (√r)⁻¹) / k2 * (rexp (-(1 / 4 * qf a⁻¹ x)) * rexp (-(1 / 4 * (v ^ 2 / r * ‖(lwL w) x‖ ^ 2)))) -/ ring_nf
  have i := (tonel (F := F) (g := fun _ => 1) (L := (√(oo a w))⁻¹) (by unfold Function.uncurry; simp only [hF]; unfold Z.phi p3; fun_prop) (fun v m => by
    --> v : ℝ;  m : v ∈ Set.Ioo 0 (√(oo a w))⁻¹  ⊢ HI (F v) 1 ∧ ∀ (k : X9), 0 ≤ F v k
    have p := h.dnD (inL' o m); rw [e m]
    --> p : PD (dn a (a *ᵥ w) v)
    --> ⊢ HI (Z.phi (dn a (a *ᵥ w) v)) 1 ∧ ∀ (k : X9), 0 ≤ Z.phi (dn a (a *ᵥ w) v) k
    refine ⟨(CtI p.phi.f0.int 0).cg (by simp) (by rw [p.ft]; simp [GA, qfi]), fun x => ?_⟩
    --> x : X9  ⊢ 0 ≤ Z.phi (dn a (a *ᵥ w) v) x
    have := p.det; unfold Z.phi p3 k2 GA; positivity) (by simp)).1
  --> i : Integrable (Function.uncurry F) ((volume.restrict (Set.Ioo 0 (√(oo a w))⁻¹)).prod volume)
  have c : Continuous fun p : ℝ × X9 => cos ⟪k,p.2⟫ := by fun_prop
  have j := i.bdd_mul (c := 1) c.measurable.aestronglyMeasurable (.of_forall fun p => by rw [Real.norm_eq_abs]; /-> p : ℝ × X9  ⊢ |cos ⟪k, p.2⟫| ≤ 1 -/ exact abs_cos_le_one _)
  --> j : Integrable (fun x => cos ⟪k, x.2⟫ * Function.uncurry F x) ((volume.restrict (Set.Ioo 0 (√(oo a w))⁻¹)).prod volume)
  have := integral_integral_swap (μ := volume.restrict (Set.Ioo 0 (√(oo a w))⁻¹)) (ν := volume) (f := fun (v : ℝ) (x : X9) => cos ⟪k,x⟫*F v x) j
  --> this : ∫ (x : ℝ) in Set.Ioo 0 (√(oo a w))⁻¹, ∫ (y : X9), cos ⟪k, y⟫ * F x y = ∫ (y : X9), ∫ (x : ℝ) in Set.Ioo 0 (√(oo a w))⁻¹, cos ⟪k, y⟫ * F x y
  rw [setIntegral_congr_fun (g := fun v => GA (dn a (a *ᵥ w) v) k) measurableSet_Ioo fun v m => by simp only [e m]; exact (h.dnD (inL' o m)).ft k] at this
  --> this : ∫ (x : ℝ) in Set.Ioo 0 (√(oo a w))⁻¹, GA (dn a (a *ᵥ w) x) k ∂volume = …
  rw [Co, this, ← integral_div]; apply integral_congr_ae
  --> ⊢ (fun a_1 => cos ⟪k, a_1⟫ * (fun x => ‖lw w x‖⁻¹ * Z.phi a x) a_1) =ᵐ[volume] fun a_1 => (∫ (x : ℝ) in Set.Ioo 0 (√(oo a w))⁻¹, cos ⟪k, a_1⟫ * F x a_1) / √π
  filter_upwards [(ae_comp_linearMap_mem_iff (lwL w).toLinearMap volume volume (lwS z) (measurableSet_singleton 0).compl).2 ae0] with x n
  --> x : X9;  n : ↑(lwL w) x ∈ {0}ᶜ
  --> ⊢ cos ⟪k, x⟫ * (‖lw w x‖⁻¹ * Z.phi a x) = (∫ (x_1 : ℝ) in Set.Ioo 0 (√(oo a w))⁻¹, cos ⟪k, x⟫ * F x_1 x) / √π
  simp only [hF, integral_const_mul, integral_mul_const]; rw [coulI (y := ‖lwL w x‖) o (norm_pos_iff.2 n), show lwL w x = lw w x from rfl]; /-> ⊢ cos ⟪k, x⟫ * (‖lw w x‖⁻¹ * Z.phi a x) = cos ⟪k, x⟫ * (√π / ‖lw w x‖ * Z.phi a x) / √π -/ field_simp
def PP (N a : M3) (w : V3) := oo a w*N.det-ad N (a *ᵥ w) (a *ᵥ w)
def rr (N a : M3) (w : V3) := (√(PP N a w))⁻¹
lemma PD.dnA (h : PD a) (k : PD b) (z : w ≠ 0) (m : v ∈ Set.Icc 0 (√(oo a w))⁻¹) : 0 < (b+a).det-v^2*ad (b+a) (a *ᵥ w) (a *ᵥ w) := by
  rw [← dnd, dn, add_sub_assoc]; /-> ⊢ 0 < Matrix.det (b + (a - v ^ 2 • vecMulVec (a *ᵥ w) (a *ᵥ w))) -/ exact (k.add (h.dnS (inL (h.p w z) m))).det
theorem PD.PP0 (h : PD a) (k : PD b) (z : w ≠ 0) : 0 < PP (b+a) a w := by
  have o : 0 < oo a w := h.p w z
  refine (mul_pos o (h.dnA k z ⟨by positivity, le_rfl⟩)).trans_eq ?_
  --> ⊢ oo a w * (Matrix.det (b + a) - (√(oo a w))⁻¹ ^ 2 * ad (b + a) (a *ᵥ w) (a *ᵥ w)) = PP (b + a) a w
  rw [inv_pow, sq_sqrt o.le, PP]; /-> ⊢ oo a w * (Matrix.det (b + a) - (oo a w)⁻¹ * ad (b + a) (a *ᵥ w) (a *ᵥ w)) = oo a w * Matrix.det (b + a) - ad (b + a) (a *ᵥ w) (a *ᵥ w) -/ field_simp
theorem PD.SV (h : PD a) (k : PD b) (z : w ≠ 0) : HI (fun x => GA b x*Co a w x) (kp*(rr (b+a) a w/(b+a).det)) := by
  have o : 0 < oo a w := h.p w z
  have D := (k.add h.ps).det
  --> D : 0 < Matrix.det (b + a)
  have d {v} (m) := ((p3D (h.dnA (v := v) k z m)).div_const (b+a).det).const_mul kp
  --> d : ∀ {v : ℝ}, v ∈ Set.Icc 0 (√(oo a w))⁻¹ → HasDerivAt (fun y => kp * (y / √(Matrix.det (b + a) - y ^ 2 * ad (b + a) (a *ᵥ w) (a *ᵥ w)) / Matrix.det (b + a))) (kp * (Matrix.det (b + a) * p3 (Matrix.det (b + a) - v ^ 2 * ad (b + a) (a *ᵥ w) (a *ᵥ w)) / Matrix.det (b + a))) v
  obtain ⟨i, e⟩ := ftc (by positivity) (fun v m => (d m).continuousAt) fun v m => ⟨d (Set.Ioo_subset_Icc_self m), by have := h.dnA k z (Set.Ioo_subset_Icc_self m); have := kp0; unfold p3; /-> v : ℝ;  m : v ∈ Set.Ioo 0 (√(oo a w))⁻¹;  this✝ : 0 < Matrix.det (b + a) - v ^ 2 * ad (b + a) (a *ᵥ w) (a *ᵥ w);  this : 0 < kp  ⊢ 0 ≤ kp * (Matrix.det (b + a) * ((Matrix.det (b + a) - v ^ 2 * ad (b + a) (a *ᵥ w) (a *ᵥ w)) * √(Matrix.det (b + a) - v ^ 2 * ad (b + a) (a *ᵥ w) (a *ᵥ w)))⁻¹ / Matrix.det (b + a)) -/ positivity⟩
  --> i : IntegrableOn (fun v => kp * (Matrix.det (b + a) * p3 (Matrix.det (b + a) - v ^ 2 * ad (b + a) (a *ᵥ w) (a *ᵥ w)) / Matrix.det (b + a))) (Set.Ioo 0 (√(oo a w))⁻¹) volume
  --> e : ∫ (v : ℝ) in Set.Ioo 0 (√(oo a w))⁻¹, kp * (Matrix.det (b + a) * p3 (Matrix.det (b + a) - v ^ 2 * ad (b + a) (a *ᵥ w) (a *ᵥ w)) / Matrix.det (b + a)) = kp * ((√(oo a w))⁻¹ / √(Matrix.det (b + a) - (√(oo a w))⁻¹ ^ 2 * ad (b + a) (a *ᵥ w) (a *ᵥ w)) / Matrix.det (b + a)) - kp * (0 / √(Matrix.det (b + a) - 0 ^ 2 * ad (b + a) (a *ᵥ w) (a *ᵥ w)) / Matrix.det (b + a))
  refine (tonel (F := fun v x => GA b x*GA (dn a (a *ᵥ w) v) x) (((GAM b).comp measurable_snd).mul (dnM _ _)) (fun v m => ⟨?_, fun _ => mul_nonneg (GA0 _ _) (GA0 _ _)⟩) i).2.cg (fun x => (integral_const_mul _ _).symm) ?_
  --> v : ℝ;  m : v ∈ Set.Ioo 0 (√(oo a w))⁻¹
  --> ⊢ HI (fun x => GA b x * GA (dn a (a *ᵥ w) v) x) (kp * (Matrix.det (b + a) * p3 (Matrix.det (b + a) - v ^ 2 * ad (b + a) (a *ᵥ w) (a *ᵥ w)) / Matrix.det (b + a)))
  · refine (k.add (h.dnD (inL' o m)).ps).I0.cg (fun x => (GAa _ _ _).symm) ?_
    --> ⊢ kp * … = kp * p3 (Matrix.det (b + dn a (a *ᵥ w) v))
    rw [mul_div_cancel_left₀ _ D.ne', ← dnd, dn, dn, add_sub_assoc]
  --> ⊢ kp * … = ∫ (v : ℝ) in Set.Ioo 0 (√(oo a w))⁻¹, kp * (Matrix.det (b + a) * p3 (Matrix.det (b + a) - v ^ 2 * ad (b + a) (a *ᵥ w) (a *ᵥ w)) / Matrix.det (b + a))
  · rw [e, endE o]; /-> ⊢ … = kp * ((√(oo a w * Matrix.det (b + a) - ad (b + a) (a *ᵥ w) (a *ᵥ w)))⁻¹ / Matrix.det (b + a)) - kp * (0 / √(Matrix.det (b + a) - 0 ^ 2 * ad (b + a) (a *ᵥ w) (a *ᵥ w)) / Matrix.det (b + a)) -/ simp [rr, PP]
theorem PD.VV (h : PD a) (k : PD b) (z : w ≠ 0) (z' : w' ≠ 0) (c : PS B) (n : N = a+b+B) : HI (fun x => Co a w x*(GA B x*Co b w' x)) (kp*(As (ad N (a *ᵥ w) (b *ᵥ w')) (rr N a w*rr N b w')/√N.det)) := by
  have o : 0 < oo a w := h.p w z
  have pN : PD N := n ▸ (h.add k.ps).add c
  have n1 : b+B+a = N := by rw [n]; /-> ⊢ b + B + a = a + b + B -/ abel
  have n2 : a+B+b = N := by rw [n]; /-> ⊢ a + B + b = a + b + B -/ abel
  have n3 (v) : dn a (a *ᵥ w) v+B+b = dn N (a *ᵥ w) v := by rw [n, dn, dn]; /-> ⊢ a - v ^ 2 • vecMulVec (a *ᵥ w) (a *ᵥ w) + B + b = a + b + B - v ^ 2 • vecMulVec (a *ᵥ w) (a *ᵥ w) -/ abel
  have A {v} (m) := h.dnA (v := v) (k.add c) z m
  --> A : ∀ {v : ℝ}, v ∈ Set.Icc 0 (√(oo a w))⁻¹ → 0 < Matrix.det (b + B + a) - v ^ 2 * ad (b + B + a) (a *ᵥ w) (a *ᵥ w)
  have P := k.PP0 (h.add c) z'
  --> P : 0 < PP (a + B + b) b w'
  have Q {v} (m) := k.PP0 ((h.dnD (inL' (v := v) o m)).add c) z'
  --> Q : ∀ {v : ℝ}, v ∈ Set.Ioo 0 (√(oo a w))⁻¹ → 0 < PP (dn a (a *ᵥ w) v + B + b) b w'
  simp only [n1, n2, n3] at A P Q
  --> A : ∀ {v : ℝ}, v ∈ Set.Icc 0 (√(oo a w))⁻¹ → 0 < Matrix.det N - v ^ 2 * ad N (a *ᵥ w) (a *ᵥ w)
  --> P : 0 < PP N b w';  Q : ∀ {v : ℝ}, v ∈ Set.Ioo 0 (√(oo a w))⁻¹ → 0 < PP (dn N (a *ᵥ w) v) b w'
  obtain ⟨i, e⟩ := ftc (L := (√(oo a w))⁻¹) (f := fun v => kp*(As (ad N (a *ᵥ w) (b *ᵥ w')) (v/√(N.det-v^2*ad N (a *ᵥ w) (a *ᵥ w))*rr N b w')/√N.det)) (g := fun v => kp*(rr (dn N (a *ᵥ w) v) b w'/(N.det-v^2*ad N (a *ᵥ w) (a *ᵥ w)))) (by positivity)
    (fun v m => (((AsC _).continuousAt.comp ((p3D (A m)).mul_const _).continuousAt).div_const _).const_mul _) fun v m => by
      --> v : ℝ;  m : v ∈ Set.Ioo 0 (√(oo a w))⁻¹
      --> ⊢ HasDerivAt (fun v => kp * (As (ad N (a *ᵥ w) (b *ᵥ w')) (v / √(Matrix.det N - v ^ 2 * ad N (a *ᵥ w) (a *ᵥ w)) * rr N b w') / √(Matrix.det N))) (kp * (rr (dn N (a *ᵥ w) v) b w' / (Matrix.det N - v ^ 2 * ad N (a *ᵥ w) (a *ᵥ w)))) v ∧ 0 ≤ kp * (rr (dn N (a *ᵥ w) v) b w' / (Matrix.det N - v ^ 2 * ad N (a *ᵥ w) (a *ᵥ w)))
      have p := A (Set.Ioo_subset_Icc_self m)
      --> p : 0 < Matrix.det N - v ^ 2 * ad N (a *ᵥ w) (a *ᵥ w)
      refine ⟨(vvD pN.det P p (Q m) ?_).const_mul kp, by have := kp0; unfold rr; /-> this : 0 < kp  ⊢ 0 ≤ kp * ((√(PP (dn N (a *ᵥ w) v) b w'))⁻¹ / (Matrix.det N - v ^ 2 * ad N (a *ᵥ w) (a *ᵥ w))) -/ positivity⟩
      --> ⊢ PP (dn N (a *ᵥ w) v) b w' * Matrix.det N = PP N b w' * … - v ^ 2 * ad N (a *ᵥ w) (b *ᵥ w') ^ 2
      simp only [PP, dnd]; /-> ⊢ (oo b w' * … - ad (dn N (a *ᵥ w) v) (b *ᵥ w') (b *ᵥ w')) * Matrix.det N = (oo b w' * Matrix.det N - ad N (b *ᵥ w') (b *ᵥ w')) * (Matrix.det N - v ^ 2 * ad N (a *ᵥ w) (a *ᵥ w)) - v ^ 2 * ad N (a *ᵥ w) (b *ᵥ w') ^ 2 -/ linear_combination -dna pN.s (a *ᵥ w) v (b *ᵥ w')
  --> i : IntegrableOn (fun v => kp * (rr (dn N (a *ᵥ w) v) b w' / (Matrix.det N - v ^ 2 * ad N (a *ᵥ w) (a *ᵥ w)))) (Set.Ioo 0 (√(oo a w))⁻¹) volume
  --> e : ∫ (v : ℝ) in Set.Ioo 0 (√(oo a w))⁻¹, kp * (rr (dn N (a *ᵥ w) v) b w' / (Matrix.det N - v ^ 2 * ad N (a *ᵥ w) (a *ᵥ w))) = kp * (As (ad N (a *ᵥ w) (b *ᵥ w')) ((√(oo a w))⁻¹ / √(Matrix.det N - (√(oo a w))⁻¹ ^ 2 * ad N (a *ᵥ w) (a *ᵥ w)) * rr N b w') / √(Matrix.det N)) - kp * (As (ad N (a *ᵥ w) (b *ᵥ w')) (0 / √(Matrix.det N - 0 ^ 2 * ad N (a *ᵥ w) (a *ᵥ w)) * rr N b w') / √(Matrix.det N))
  have cm : Measurable (Co b w') := (dnM _ _).stronglyMeasurable.integral_prod_left'.measurable
  refine (tonel (F := fun v x => GA (dn a (a *ᵥ w) v) x*(GA B x*Co b w' x)) ((dnM _ _).mul (((GAM B).mul cm).comp measurable_snd)) (fun v m => ⟨?_, fun _ => mul_nonneg (GA0 _ _) (mul_nonneg (GA0 _ _) (integral_nonneg fun _ => GA0 _ _))⟩) i).2.cg (fun x => (integral_mul_const _ _).symm) ?_
  --> v : ℝ;  m : v ∈ Set.Ioo 0 (√(oo a w))⁻¹
  --> ⊢ HI (fun x => GA (dn a (a *ᵥ w) v) x * (GA B x * Co b w' x)) (kp * (rr (dn N (a *ᵥ w) v) b w' / (Matrix.det N - v ^ 2 * ad N (a *ᵥ w) (a *ᵥ w))))
  · exact (k.SV ((h.dnD (inL' o m)).add c) z').cg (fun x => by rw [GAa, mul_assoc]) (by rw [n3, dnd])
  --> ⊢ kp * … = ∫ (v : ℝ) in Set.Ioo 0 (√(oo a w))⁻¹, kp * (rr (dn N (a *ᵥ w) v) b w' / (Matrix.det N - v ^ 2 * ad N (a *ᵥ w) (a *ᵥ w)))
  · rw [e, endE o]; /-> ⊢ … = kp * (As (ad N (a *ᵥ w) (b *ᵥ w')) ((√(oo a w * Matrix.det N - ad N (a *ᵥ w) (a *ᵥ w)))⁻¹ * rr N b w') / √(Matrix.det N)) - kp * (As (ad N (a *ᵥ w) (b *ᵥ w')) (0 / √(Matrix.det N - 0 ^ 2 * ad N (a *ᵥ w) (a *ᵥ w)) * rr N b w') / √(Matrix.det N)) -/ simp [rr, PP, show ∀ g, As g 0 = 0 by simp [As]]
lemma moment {h : X9 → ℝ} {F : M3 → ℝ} {d : ℝ} (m : Measurable h) (p : ∀ x, 0 ≤ h x) (i : ∀ b, PD b → HI (fun x => GA b x*h x) (kp*F b)) (k : PD b) (D : HasDerivAt (fun s : ℝ => F (b+s•1)) d 0) : HI (fun x => GA b x*(‖x‖^2*h x)) (kp* -d) := by
  let μ : Measure X9 := volume.withDensity fun x => (GA b x*h x).toNNReal
  have M : Measurable fun x => (GA b x*h x).toNNReal := by fun_prop
  have e (f : X9 → ℝ) (a) : HI (fun x => GA b x*h x*f x) a ↔ Integrable f μ ∧ ∫ x, f x ∂μ = a := by
    rw [integrable_withDensity_iff_integrable_smul M, integral_withDensity_eq_integral_smul M]
    --> ⊢ HI (fun x => GA b x * h x * f x) a ↔ Integrable (fun x => (GA b x * h x).toNNReal • f x) volume ∧ ∫ (x : X9), (GA b x * h x).toNNReal • f x ∂volume = a
    simp only [NNReal.smul_def, coe_toNNReal _ (mul_nonneg (GA0 _ _) (p _)), smul_eq_mul]; /-> ⊢ HI (fun x => GA b x * h x * f x) a ↔ Integrable (fun x => GA b x * h x * f x) volume ∧ ∫ (x : X9), GA b x * h x * f x ∂volume = a -/ exact ⟨fun h => ⟨h.1, h.2⟩, fun h => ⟨h.1, h.2⟩⟩
  have ev := k.ev.mono fun s q => (e (fun x => exp (s* -‖x‖^2)) _).1 ((i _ q).cg (fun x => by rw [GAa, GA1]; ring_nf) rfl)
  --> ev : ∀ᶠ (x : ℝ) in 𝓝 0, Integrable (fun x_1 => rexp (x * -‖x_1‖ ^ 2)) μ ∧ ∫ (x_1 : X9), rexp (x * -‖x_1‖ ^ 2) ∂μ = kp * F (b + x • 1)
  have z : 0 ∈ interior (ProbabilityTheory.integrableExpSet (fun x => -‖x‖^2) μ) := mem_interior_iff_mem_nhds.2 (ev.mono fun _ h => h.1)
  have u := (ProbabilityTheory.hasDerivAt_mgf z).unique ((D.const_mul kp).congr_of_eventuallyEq (ev.mono fun _ h => h.2))
  --> u : ∫ (x : X9), (fun ω => -‖ω‖ ^ 2 * rexp (0 * -‖ω‖ ^ 2)) x ∂μ = kp * d
  simp only [zero_mul, exp_zero, mul_one] at u
  --> u : ∫ (x : X9), -‖x‖ ^ 2 ∂μ = kp * d
  exact (((e _ _).2 ⟨ProbabilityTheory.integrable_of_mem_interior_integrableExpSet z, u⟩).mul (-1)).cg (fun x => by ring) (by ring)
lemma PD.p3d (h : PD N) : HasDerivAt (fun s : ℝ => p3 (N+s•1).det) (-(1.5*(dd N/N.det)*p3 N.det)) 0 := by
  have p := h.det
  --> p : 0 < Matrix.det N
  refine (((detD N).fun_mul ((detD N).sqrt (by simp [p.ne']))).fun_inv (by simp only [zero_smul, add_zero]; positivity)).congr_deriv ?_
  --> ⊢ -(dd N * √(Matrix.det (N + 0 • 1)) + Matrix.det (N + 0 • 1) * (dd N / (2 * √(Matrix.det (N + 0 • 1))))) / (Matrix.det (N + 0 • 1) * √(Matrix.det (N + 0 • 1))) ^ 2 = -…
  obtain ⟨s, p, e, k⟩ := sqE p
  --> s : ℝ;  p : 0 < s;  e : Matrix.det N = s ^ 2;  k : √(Matrix.det N) = s
  simp only [zero_smul, add_zero, p3, k]; rw [e]; field_simp; /-> ⊢ -(dd N * (2 + 1)) = -(dd N * 2 * 1.5) -/ ring
theorem PD.I1 (h : PD N) : HI (fun x => GA N x*‖x‖^2) (kp*(1.5*(dd N/N.det)*p3 N.det)) :=
  (moment (h := fun _ => 1) (F := fun b => p3 b.det) measurable_const (by simp) (fun b k => by simpa using k.I0) h h.p3d).cg (by simp) (by simp)
theorem PD.I2 (h : PD N) : HI (fun x => GA N x*(‖x‖^2*‖x‖^2)) (kp*((3.75*(dd N/N.det)^2-3*N.trace/N.det)*p3 N.det)) := by
  have p := h.det
  --> p : 0 < Matrix.det N
  refine (moment (F := fun N => 1.5*(dd N/N.det)*p3 N.det) (by fun_prop) (fun x => sq_nonneg ‖x‖) (fun b k => k.I1) h ((((ddD N).fun_div (detD N) (by simp [p.ne'])).const_mul 1.5).fun_mul h.p3d)).cg (fun _ => rfl) ?_
  --> ⊢ kp * … = kp * -(1.5 * ((2 * trace N * Matrix.det (N + 0 • 1) - dd (N + 0 • 1) * dd N) / Matrix.det (N + 0 • 1) ^ 2) * p3 (Matrix.det (N + 0 • 1)) + 1.5 * (dd (N + 0 • 1) / Matrix.det (N + 0 • 1)) * -(1.5 * (dd N / Matrix.det N) * p3 (Matrix.det N)))
  simp only [zero_smul, add_zero]; field_simp; /-> ⊢ kp * (3.75 * dd N ^ 2 - Matrix.det N * 3 * trace N) * p3 (Matrix.det N) = -(kp * p3 (Matrix.det N) * 1.5 * (Matrix.det N * trace N * 2 - dd N ^ 2 + -(dd N ^ 2 * 1.5))) -/ ring
theorem PD.SV1 (h : PD a) (k : PD b) (z : w ≠ 0) (n : b+a = N) : HI (fun x => GA b x*(‖x‖^2*Co a w x)) (kp*((dd N/N.det*rr N a w+rr N a w^3*(oo a w*dd N-ad1 N (a *ᵥ w))/2)/N.det)) := by
  have P := h.PP0 k z; have D := (k.add h.ps).det; rw [n] at P D
  --> P : 0 < PP N a w;  D : 0 < Matrix.det N
  have d : HasDerivAt (fun s : ℝ => PP (N+s•1) a w) _ 0 := ((detD N).const_mul (oo a w)).fun_sub (adD N (a *ᵥ w))
  --> d : HasDerivAt (fun s => PP (N + s • 1) a w) (oo a w * dd N - ad1 N (a *ᵥ w)) 0
  have := ((d.sqrt (by simp [P.ne'])).fun_inv (by simp only [zero_smul, add_zero]; positivity)).fun_div (detD N) (by simp [D.ne'])
  --> this : HasDerivAt (fun y => (√(PP (N + y • 1) a w))⁻¹ / Matrix.det (N + y • 1)) ((-((oo a w * dd N - ad1 N (a *ᵥ w)) / (2 * √(PP (N + 0 • 1) a w))) / √(PP (N + 0 • 1) a w) ^ 2 * Matrix.det (N + 0 • 1) - (√(PP (N + 0 • 1) a w))⁻¹ * dd N) / Matrix.det (N + 0 • 1) ^ 2) 0
  refine (moment (h := Co a w) (F := fun b => rr (b+a) a w/(b+a).det) (dnM _ _).stronglyMeasurable.integral_prod_left'.measurable (fun x => integral_nonneg fun _ => GA0 _ _) (fun b k => h.SV k z) k (this.congr_of_eventuallyEq (.of_forall fun s => by simp only [add_right_comm b _ a, n, rr]))).cg (fun _ => rfl) ?_
  --> ⊢ kp * … = kp * -((-((oo a w * dd N - ad1 N (a *ᵥ w)) / (2 * √(PP (N + 0 • 1) a w))) / √(PP (N + 0 • 1) a w) ^ 2 * Matrix.det (N + 0 • 1) - (√(PP (N + 0 • 1) a w))⁻¹ * dd N) / Matrix.det (N + 0 • 1) ^ 2)
  have := sqrt_pos.2 P
  --> this : 0 < √(PP N a w)
  simp only [zero_smul, add_zero, rr]; field_simp; /-> ⊢ kp * (dd N * √(PP N a w) ^ 2 * 2 + Matrix.det N * (dd N * oo a w - ad1 N (a *ᵥ w))) = -(kp * (-(Matrix.det N * (dd N * oo a w - ad1 N (a *ᵥ w))) - dd N * √(PP N a w) ^ 2 * 2)) -/ ring
end
end Z
end
end
section
open MeasureTheory Filter Topology Real
open scoped RealInnerProductSpace
noncomputable section
set_option maxHeartbeats 300000
namespace Z
open Numerics
open Finset (range mem_range sum_range_succ sum_range_zero sum_congr mul_sum sum_mul sum_add_distrib sum_sub_distrib sum_le_sum sum_nonneg sum_comm)
open Matrix
def am (i : ℕ) : M3 := Matrix.of fun k l => ga i k l
def wv (p : ℕ) : V3 := fun k => gW p k
lemma gaS (i k l) : ga i k l = ga i l k := by unfold ga; /-> ⊢ ((if k = 0 ∧ i % 2 = 1 then -1 else 1) * (gA (i / 2) k l + gA (i / 2) l k) * if l = 0 ∧ i % 2 = 1 then -1 else 1) = (if l = 0 ∧ i % 2 = 1 then -1 else 1) * (gA (i / 2) l k + gA (i / 2) k l) * if k = 0 ∧ i % 2 = 1 then -1 else 1 -/ ring
lemma amS (i) : (am i)ᵀ = am i := by ext k l; /-> k l : Fin 3  ⊢ (am i)ᵀ k l = am i k l -/ exact gaS _ _ _
lemma gUE (i p) : am i *ᵥ wv p = fun k : Fin 3 => gU i p k := by ext k; rw [gU, Finset.sum_range]; /-> k : Fin 3  ⊢ (am i *ᵥ wv p) k = ∑ i_1, ga i ↑k ↑i_1 * gW p ↑i_1 -/ rfl
lemma gOE (i p) : oo (am i) (wv p) = gO i p := by rw [oo, gUE, gO, Finset.sum_range]; /-> ⊢ (wv p ⬝ᵥ fun k => gU i p ↑k) = ∑ i_1, gW p ↑i_1 * gU i p ↑i_1 -/ rfl
lemma wv0 {p} (h : p ∈ range 6) : wv p ≠ 0 := fun e => by
  --> ⊢ False
  have a := congrFun e 0; have b := congrFun e 2; have c := jjj.2.1.ne'
  --> a : wv p 0 = 0 0;  b : wv p 2 = 0 2;  c : j3 ≠ 0
  rw [mem_range] at h; /-> h : p < 6 -/ interval_cases p <;> (have d := And.intro a b; norm_num [wv, gW, JM, c] at d)
def NM (i j : ℕ) (t : ℝ) := am i+am j+t•1
section
variable (z i j : ℕ) (t w h : ℝ)
macro "lg" : tactic => `(tactic| simp only [Lg.D, Lg.D1, Lg.t2, Lg.d0, Lg.d1, Lg.d2, Lg.a0, Lg.a1, Lg.a2, Lg.a3, Lg.a4, Lg.a5])
lemma NME : NM i j t = !![Lg.n0 z i j+t, Lg.n3 z i j, Lg.n4 z i j; Lg.n3 z i j, Lg.n1 z i j+t, Lg.n5 z i j; Lg.n4 z i j, Lg.n5 z i j, Lg.n2 z i j+t] := by
  ext k l; /-> k l : Fin 3  ⊢ NM i j t k l = … k l -/ fin_cases k <;> fin_cases l <;> simp [NM, am, Lg.n0, Lg.n1, Lg.n2, Lg.n3, Lg.n4, Lg.n5, gaS _ 1 0, gaS _ 2 0, gaS _ 2 1]
lemma lgD : Lg.D z i j t w h = (NM i j t).det := by rw [NME z]; mx; lg; ring
lemma lgD1 : Lg.D1 z i j t w h = dd (NM i j t) := by rw [NME z]; mx; lg; ring
lemma lgD2 : (NM i j t).trace = Lg.d2 z i j+3*t := by rw [NME z]; mx; lg; /-> ⊢ Lg.n0 z i j + t + (Lg.n1 z i j + t) + (Lg.n2 z i j + t) = Lg.n0 z i j + Lg.n1 z i j + Lg.n2 z i j + 3 * t -/ ring
lemma lgr (e p) : Lg.r z i j t w h e p = rr (NM i j t) (am (Lg.ij z i j e)) (wv p) := by
  rw [Lg.r, rr, PP, one_div, lgD, gOE, gUE]; congr 3; rw [NME z]; mx
  simp [Lg.P0, Lg.P1, Lg.qA, Lg.qN, gZ, gN, sum_range_succ]; lg; ring
lemma lgP (e p) : Lg.P1 z i j e p+Lg.t2 z i j t w h*gN (Lg.ij z i j e) p = ad1 (NM i j t) (am (Lg.ij z i j e) *ᵥ wv p) := by
  rw [gUE, NME z]; mx; simp [Lg.P1, Lg.qN, gZ, gN, sum_range_succ]; lg; ring
lemma lgG {p q} (a : p ∈ range 6) (b : q ∈ range 6) : (if p < 3 then Lg.G1 z i j t w h p q else Lg.G1 z i j t w h (p/5) q-Lg.G1 z i j t w h (p/2) q) = ad (NM i j t) (am i *ᵥ wv p) (am j *ᵥ wv q) := by
  have g (p q) : Lg.G z i j t w h p q = ad (NM i j t) (am i *ᵥ wv p) (am j *ᵥ wv q) := by
    rw [gUE, gUE, NME z]; mx; simp [Lg.G, Lg.Y, Lg.X, Lg.row]; lg; ring
  have s {p} (a : p ∈ range 6) (n : ¬p < 3) : wv p = wv (p/5)-wv (p/2) := by
    rw [mem_range] at a; ext k; simp only [wv, gW, Pi.sub_apply]; /-> a : p < 6;  k : Fin 3  ⊢ (if p < 3 then JM p ↑k else JM (p / 5) ↑k - JM (p / 2) ↑k) = (if p / 5 < 3 then JM (p / 5) ↑k else JM (p / 5 / 5) ↑k - JM (p / 5 / 2) ↑k) - if p / 2 < 3 then JM (p / 2) ↑k else JM (p / 2 / 5) ↑k - JM (p / 2 / 2) ↑k -/ rw [if_neg n, if_pos (by omega), if_pos (by omega)]
  have g1 (p) : Lg.G1 z i j t w h p q = ad (NM i j t) (am i *ᵥ wv p) (am j *ᵥ wv q) := by
    simp only [Lg.G1, g]; split_ifs with n; rfl; /-> n : ¬q < 3  ⊢ ad (NM i j t) (am i *ᵥ wv p) (am j *ᵥ wv (q / 5)) - ad (NM i j t) (am i *ᵥ wv p) (am j *ᵥ wv (q / 2)) = … -/ simp only [s b n, ad, mulVec_sub, dotProduct_sub]
  simp only [g1]; split_ifs with n; rfl; /-> n : ¬p < 3  ⊢ ad (NM i j t) (am i *ᵥ wv (p / 5)) (am j *ᵥ wv q) - ad (NM i j t) (am i *ᵥ wv (p / 2)) (am j *ᵥ wv q) = … -/ simp only [s a n, ad, mulVec_sub, sub_dotProduct]
def SM : M3 := diagonal ![-1,1,1]
lemma amW (i) : am (2*i+1) = SM*am (2*i)*SM := by
  ext k l; simp only [SM, mul_diagonal, diagonal_mul, am, of_apply, ga, show (2*i+1)/2 = i by omega]
  --> k l : Fin 3
  --> ⊢ ((if ↑k = 0 ∧ (2 * i + 1) % 2 = 1 then -1 else 1) * (gA i ↑k ↑l + gA i ↑l ↑k) * if ↑l = 0 ∧ (2 * i + 1) % 2 = 1 then -1 else 1) = ![-1, 1, 1] k * ((if ↑k = 0 ∧ 2 * i % 2 = 1 then -1 else 1) * (gA (2 * i / 2) ↑k ↑l + gA (2 * i / 2) ↑l ↑k) * if ↑l = 0 ∧ 2 * i % 2 = 1 then -1 else 1) * ![-1, 1, 1] l
  fin_cases k <;> fin_cases l <;> simp
lemma lgZ {p q} (a : p ∈ range 6) (b : q ∈ range 6) (c : j = i+1 ∧ i%2 = 0 ∧ p*q = 6 ∧ t = 0) : ad (NM i j t) (am i *ᵥ wv p) (am j *ᵥ wv q) = 0 := by
  obtain ⟨rfl, c, d, rfl⟩ := c; obtain ⟨i, rfl⟩ := Nat.dvd_of_mod_eq_zero c
  --> d : p * q = 6;  c : 2 * i % 2 = 0
  --> ⊢ ad (NM (2 * i) (2 * i + 1) 0) (am (2 * i) *ᵥ wv p) (am (2 * i + 1) *ᵥ wv q) = 0
  have : p = 2 ∧ q = 3 ∨ p = 3 ∧ q = 2 := by rw [mem_range] at a b; /-> a : p < 6;  b : q < 6 -/ interval_cases p <;> omega
  obtain ⟨s1, s2, s3⟩ := symE (amS (2*i))
  --> s1 : am (2 * i) 1 0 = am (2 * i) 0 1;  s2 : am (2 * i) 2 0 = am (2 * i) 0 2
  --> s3 : am (2 * i) 2 1 = am (2 * i) 1 2
  rw [NM, amW]; mx
  rcases this with ⟨rfl, rfl⟩ | ⟨rfl, rfl⟩ <;> simp [SM, wv, gW, JM, s1, s2, s3] <;> ring
lemma asqE (g r) : asq g r = As g r := by
  have this (x) : asn x = arcsin x := by
    have e : max (-1) (min 1 x) = Real.sin (Real.arcsin x) := by
      rw [← Real.arcsin_projIcc, Real.sin_arcsin' (Subtype.prop _)]; /-> ⊢ max (-1) (min 1 x) = ↑(Set.projIcc (-1) 1 ⋯ x) -/ rfl
    have l := Real.neg_pi_div_two_le_arcsin x
    --> l : -(π / 2) ≤ arcsin x
    have u := Real.arcsin_le_pi_div_two x
    --> u : arcsin x ≤ π / 2
    have p := Real.pi_pos
    --> p : 0 < π
    have k (t : ℝ) (l : -(Real.pi/2) ≤ 2*t) (u : 2*t ≤ Real.pi/2) : asnHalf (Real.sin (2*t)) = 2*t := by
      have c : 0 < Real.cos t := Real.cos_pos_of_mem_Ioo ⟨by linarith, by linarith⟩
      have q : Real.sin (2*t)/(1+Real.cos (2*t)) = Real.tan t := by
        rw [Real.sin_two_mul, Real.cos_two_mul, Real.tan_eq_sin_div_cos, add_sub_cancel]; /-> ⊢ 2 * sin t * cos t / (2 * cos t ^ 2) = sin t / cos t -/ field_simp
      unfold asnHalf
      --> ⊢ 2 * arctan (sin (2 * t) / (1 + √(1 - sin (2 * t) * sin (2 * t)))) = 2 * t
      rw [← pow_two, ← Real.cos_eq_sqrt_one_sub_sin_sq l u, q, Real.arctan_tan (by linarith) (by linarith)]
    have m := k (Real.arcsin x/2) (by linarith) (by linarith)
    --> m : asnHalf (sin (2 * (arcsin x / 2))) = 2 * (arcsin x / 2)
    rw [show 2*(Real.arcsin x/2) = Real.arcsin x by ring, ← e] at m
    --> m : asnHalf (max (-1) (min 1 x)) = arcsin x
    exact m
  simp only [asq, As, this]
end
def CS (a : M3) (k : X9) := ∑ p ∈ range 6, gQ p*Co a (wv p) k
def rH (E : ℝ) (a : M3) (k : X9) := (‖k‖^2-E)*GA a k+CS a k
lemma kernI (z) {i j t} (w h) (a : PD (am i)) (b : PD (am j)) (t0 : 0 ≤ t) : HI (fun k => exp (-t*‖k‖^2)*(w*(rH (gE z) (am i) k*rH (gE z) (am j) k)-h*((rH (gE z) (am i) k*GA (am j) k+rH (gE z) (am j) k*GA (am i) k)/2))) (kp*Lg.kern z i j t w h) := by
  have c := ps1 t0; have n : PD (NM i j t) := (a.add b.ps).add c
  --> c : PS (t • 1)
  have n1 : am j+t•1+am i = NM i j t := by unfold NM; /-> ⊢ am j + t • 1 + am i = am i + am j + t • 1 -/ abel
  have n2 : am i+t•1+am j = NM i j t := by unfold NM; /-> ⊢ am i + t • 1 + am j = am i + am j + t • 1 -/ abel
  have s0 {a b N} (x : PD a) (y : PD b) (e : b+a = N) : HI (fun k => GA b k*CS a k) (kp/N.det*∑ p ∈ range 6, gQ p*rr N a (wv p)) :=
    (HI.sum (range 6) fun p m => (x.SV y (wv0 m)).mul (gQ p)).cg (fun k => by rw [CS, mul_sum]; exact sum_congr rfl fun _ _ => by ring) (by rw [e, mul_sum]; /-> a b N : M3;  x : PD a;  y : PD b;  e : b + a = N  ⊢ ∑ i ∈ range 6, kp / det N * (gQ i * rr N a (wv i)) = ∑ i ∈ range 6, gQ i * (kp * (rr N a (wv i) / det N)) -/ exact sum_congr rfl fun _ _ => by ring)
  have s1 {a b N} (x : PD a) (y : PD b) (e : b+a = N) : HI (fun k => GA b k*‖k‖^2*CS a k) (kp*dd N/N.det^2*∑ p ∈ range 6, gQ p*rr N a (wv p)+kp/N.det/2*∑ p ∈ range 6, gQ p*(rr N a (wv p)*rr N a (wv p)*rr N a (wv p)*(oo a (wv p)*dd N-ad1 N (a *ᵥ wv p)))) :=
    (HI.sum (range 6) fun p m => (x.SV1 y (wv0 m) e).mul (gQ p)).cg (fun k => by rw [CS, mul_sum]; exact sum_congr rfl fun _ _ => by ring) (by rw [mul_sum, mul_sum, ← sum_add_distrib]; /-> a b N : M3;  x : PD a;  y : PD b;  e : b + a = N  ⊢ ∑ x ∈ range 6, (kp * dd N / det N ^ 2 * (gQ x * rr N a (wv x)) + kp / det N / 2 * (gQ x * (rr N a (wv x) * rr N a (wv x) * rr N a (wv x) * (oo a (wv x) * dd N - ad1 N (a *ᵥ wv x))))) = ∑ i ∈ range 6, gQ i * (kp * ((dd N / det N * rr N a (wv i) + rr N a (wv i) ^ 3 * (oo a (wv i) * dd N - ad1 N (a *ᵥ wv i)) / 2) / det N)) -/ exact sum_congr rfl fun _ _ => by ring)
  have s2 : HI (fun k => GA (t•1) k*(CS (am i) k*CS (am j) k)) (kp/√(NM i j t).det*∑ p ∈ range 6, gQ p*∑ q ∈ range 6, gQ q*asq (if j = i+1 ∧ i%2 = 0 ∧ p*q = 6 ∧ t = 0 then 0 else if p < 3 then Lg.G1 z i j t w h p q else Lg.G1 z i j t w h (p/5) q-Lg.G1 z i j t w h (p/2) q) (Lg.r z i j t w h 0 p*Lg.r z i j t w h 1 q)) := by
    refine (HI.sum (range 6) fun p m => HI.sum (range 6) fun q o => (a.VV (N := NM i j t) b (wv0 m) (wv0 o) c rfl).mul (gQ p*gQ q)).cg (fun k => ?_) ?_
    --> k : X9
    --> ⊢ … = ∑ i_1 ∈ range 6, ∑ i_2 ∈ range 6, gQ i_1 * gQ i_2 * (Co (am i) (wv i_1) k * (GA (t • 1) k * Co (am j) (wv i_2) k))
    · rw [CS, CS, Finset.sum_mul_sum]; simp only [mul_sum]; /-> ⊢ ∑ x ∈ range 6, ∑ i_1 ∈ range 6, GA (t • 1) k * (gQ x * Co (am i) (wv x) k * (gQ i_1 * Co (am j) (wv i_1) k)) = … -/ exact sum_congr rfl fun _ _ => sum_congr rfl fun _ _ => by ring
    --> ⊢ kp / √(det (NM i j t)) * … = ∑ i_1 ∈ range 6, ∑ i_2 ∈ range 6, gQ i_1 * gQ i_2 * (kp * (As (ad (NM i j t) (am i *ᵥ wv i_1) (am j *ᵥ wv i_2)) (rr (NM i j t) (am i) (wv i_1) * rr (NM i j t) (am j) (wv i_2)) / √(det (NM i j t))))
    simp only [mul_sum]; refine sum_congr rfl fun p m => sum_congr rfl fun q o => ?_
    --> p : ℕ;  m : p ∈ range 6;  q : ℕ;  o : q ∈ range 6
    --> ⊢ kp / √(det (NM i j t)) * (gQ p * (gQ q * …)) = gQ p * gQ q * (kp * (As (ad (NM i j t) (am i *ᵥ wv p) (am j *ᵥ wv q)) (rr (NM i j t) (am i) (wv p) * rr (NM i j t) (am j) (wv q)) / √(det (NM i j t))))
    rw [lgG z i j t w h m o, asqE, lgr, lgr, ite_eq_right_iff.2 fun c => (lgZ i j t m o c).symm]; simp only [Lg.ij, if_true, one_ne_zero, if_false]; /-> ⊢ kp / √(det (NM i j t)) * (gQ p * (gQ q * …)) = gQ p * gQ q * (kp * (As (ad (NM i j t) (am i *ᵥ wv p) (am j *ᵥ wv q)) (rr (NM i j t) (am i) (wv p) * rr (NM i j t) (am j) (wv q)) / √(det (NM i j t)))) -/ ring
  refine ((((((n.I2.mul w).add (n.I1.mul (-2*gE z*w-h))).add (n.I0.mul (gE z^2*w+h*gE z))).add (((s0 a (b.add c) n1).add (s0 b (a.add c) n2)).mul (-gE z*w-h/2))).add (((s1 a (b.add c) n1).add (s1 b (a.add c) n2)).mul w)).add (s2.mul w)).cg (fun k => by simp only [NM, GAa, GA1, rH]; ring) ?_
  have e (x : ℝ) : (if w = 0 then 0 else w*x) = w*x := by split_ifs with h <;> simp [h]
  have f (F : ℕ → ℝ) : ∑ e ∈ range 2, F e = F 0+F 1 := by simp [sum_range_succ]
  rw [Lg.kern, e]; generalize ∑ p ∈ range 6, gQ p*∑ q ∈ range 6, gQ q*asq _ _ = VV
  --> VV : ℝ  ⊢ (long)
  simp only [Lg.u, Lg.s, Lg.v, Lg.E, lgP, lgr, lgD, lgD1, lgD2 z]
  simp only [f, mul_add (gQ _), sum_add_distrib, Lg.ij, if_true, one_ne_zero, if_false, gOE, p3]
  obtain ⟨s, p, e, k⟩ := sqE n.det
  --> s : ℝ;  p : 0 < s;  e : det (NM i j t) = s ^ 2;  k : √(det (NM i j t)) = s  ⊢ (long)
  rw [k, e]; clear s0 s1 s2
  generalize ∑ p ∈ range 6, gQ p*rr (NM i j t) (am i) (wv p) = A1
  --> A1 : ℝ  ⊢ (long)
  generalize ∑ p ∈ range 6, gQ p*rr (NM i j t) (am j) (wv p) = A2
  --> A2 : ℝ  ⊢ (long)
  generalize Finset.sum (M := ℝ) (range 6) _ = A3
  --> A3 : ℝ  ⊢ (long)
  generalize Finset.sum (M := ℝ) (range 6) _ = A4
  --> A4 : ℝ  ⊢ (long)
  field_simp; ring
def JL0 : X9 →L[ℝ] C3 := ((lwL (wv 0)).prod (lwL (wv 1))).prod (lwL (wv 2))
lemma JL0E (x) : JL0 x = ((lw (wv 0) x,lw (wv 1) x),lw (wv 2) x) := rfl
lemma lwE (w x c) : lw w x c = w 0*x (0,c)+w 1*x (1,c)+w 2*x (2,c) := by simp [lw, cl9, dotProduct, Fin.sum_univ_three]
def JL : X9 ≃L[ℝ] C3 := (JL0.toLinearMap.linearEquivOfInjective ((injective_iff_map_eq_zero _).2 fun x (h : JL0 x = 0) => by
  --> ⊢ x = 0
  ext ⟨i, c⟩
  --> i c : Fin 3  ⊢ x.ofLp (i, c) = WithLp.ofLp 0 (i, c)
  have a := congrArg (·.1.1 c) h; have b := congrArg (·.1.2 c) h; have d := congrArg (·.2 c) h
  --> a : (JL0 x).1.1.ofLp c = 0.1.1.ofLp c;  b : (JL0 x).1.2.ofLp c = 0.1.2.ofLp c
  --> d : (JL0 x).2.ofLp c = 0.2.ofLp c
  simp [JL0E, lwE, wv, gW, JM] at a b d
  --> a : 2⁻¹ * x.ofLp (0, c) + j1 / 2 * x.ofLp (1, c) = 0
  --> b : -1 / 2 * x.ofLp (0, c) + j1 / 2 * x.ofLp (1, c) = 0
  --> d : j2 / 2 * x.ofLp (1, c) + j3 / 2 * x.ofLp (2, c) = 0
  have e : x (1,c) = 0 := mul_left_cancel₀ jjj.1.ne' (by linarith)
  have f : x (0,c) = 0 := by linarith
  have g : x (2,c) = 0 := by simpa [e, jjj.2.1.ne'] using d
  fin_cases i <;> assumption) (by simp)).toContinuousLinearEquiv
lemma JLE (x) : JL x = ((lw (wv 0) x,lw (wv 1) x),lw (wv 2) x) := rfl
lemma JLe (i) : JL (e9 i) = dv i := by
  obtain ⟨i, c⟩ := i
  --> i c : Fin 3  ⊢ JL (e9 (i, c)) = dv (i, c)
  have this (w) : lw w (e9 (i,c)) = w i•bv c := by ext k; /-> k : Fin 3  ⊢ (lw w (e9 (i, c))).ofLp k = (w i • bv c).ofLp k -/ by_cases h : k = c <;> simp [lw, dotProduct, cl9, e9, bv, h]
  simp [JLE, this, dv, em, wv, gW]
def VX (E : ℝ) (x : X9) := Vc E (JL x)
lemma VXE (E x) : VX E x = ∑ p ∈ range 6, gQ p*√π*‖lw (wv p) x‖⁻¹-E := by
  have s (p) (a : p < 6) (n : ¬p < 3) : lw (wv p) x = lw (wv (p/5)) x-lw (wv (p/2)) x := by
    ext k; simp only [lwE, wv, gW, PiLp.sub_apply, if_neg n, if_pos (show p/5 < 3 by omega), if_pos (show p/2 < 3 by omega)]; /-> k : Fin 3  ⊢ (JM (p / 5) ↑0 - JM (p / 2) ↑0) * x.ofLp (0, k) + (JM (p / 5) ↑1 - JM (p / 2) ↑1) * x.ofLp (1, k) + (JM (p / 5) ↑2 - JM (p / 2) ↑2) * x.ofLp (2, k) = JM (p / 5) ↑0 * x.ofLp (0, k) + JM (p / 5) ↑1 * x.ofLp (1, k) + JM (p / 5) ↑2 * x.ofLp (2, k) - (JM (p / 2) ↑0 * x.ofLp (0, k) + JM (p / 2) ↑1 * x.ofLp (1, k) + JM (p / 2) ↑2 * x.ofLp (2, k)) -/ ring
  have : √π ≠ 0 := by positivity
  simp [sum_range_succ, s 3, s 4, s 5, gQ, this, VX, Vc, JLE]; /-> ⊢ ‖lw (wv 2) x‖⁻¹ + ‖lw (wv 0) x - lw (wv 1) x‖⁻¹ - ‖lw (wv 0) x‖⁻¹ - ‖lw (wv 1) x‖⁻¹ - ‖lw (wv 0) x - lw (wv 2) x‖⁻¹ - ‖lw (wv 1) x - lw (wv 2) x‖⁻¹ = -‖lw (wv 0) x‖⁻¹ + -‖lw (wv 1) x‖⁻¹ + ‖lw (wv 2) x‖⁻¹ + ‖lw (wv 0) x - lw (wv 1) x‖⁻¹ + -‖lw (wv 0) x - lw (wv 2) x‖⁻¹ + -‖lw (wv 1) x - lw (wv 2) x‖⁻¹ -/ ring
lemma VXf (E) (f : X9 → ℝ) (x) : VX E x*f x = ∑ p ∈ range 6, gQ p*√π*(‖lw (wv p) x‖⁻¹*f x)-E*f x := by simp only [VXE, sub_mul, sum_mul, mul_assoc]
lemma VXS (E) : Sg (VX E) := (VcS E).lin JL.toContinuousLinearMap JL.surjective
lemma resE (E) {a} (h : PD a) (k) : res (VX E) (phi a) k = rH E a k := by
  have d := h.phi.f0; have : √π ≠ 0 := by positivity
  --> d : Dec (phi a)
  rw [res, (CtI ((VXS E).int d) k).eq ((HI.sum (range 6) fun p m => ((CtI (lw12 (wv0 m) d).1 k).mul (gQ p*√π)).cg (b := gQ p*Co a (wv p) k) (fun _ => rfl) (by rw [h.ftC (wv0 m)]; field_simp)).sub ((CtI d.int k).mul E)) fun x => by simp only [VXf, mul_sub, mul_sum, mul_left_comm (cos _)], h.ft, rH, CS]; /-> ⊢ ‖k‖ ^ 2 * GA a k + (∑ i ∈ range 6, gQ i * Co a (wv i) k - E * GA a k) = (‖k‖ ^ 2 - E) * GA a k + ∑ p ∈ range 6, gQ p * Co a (wv p) k -/ ring
lemma SMM : SM*SM = 1 := by ext i j; /-> i j : Fin 3  ⊢ (SM * SM) i j = 1 i j -/ fin_cases i <;> fin_cases j <;> simp [SM]
lemma SMT : SMᵀ = SM := diagonal_transpose _
lemma SMd : SM.det = -1 := by simp [SM, Fin.prod_univ_three]
lemma sgE (x i c) : mv SM x (i,c) = ![-1,1,1] i*x (i,c) := (congrFun (mvc SM x c) i).trans (mulVec_diagonal _ _ _)
lemma sgsg (x) : mv SM (mv SM x) = x := by ext ⟨i, c⟩; rw [sgE, sgE]; /-> i c : Fin 3  ⊢ ![-1, 1, 1] i * (![-1, 1, 1] i * x.ofLp (i, c)) = x.ofLp (i, c) -/ fin_cases i <;> simp
lemma sgin (k x) : ⟪mv SM k,mv SM x⟫ = ⟪k,x⟫ := by simp only [in9, mvc, dotProduct_mulVec, ← mulVec_transpose, SMT, mulVec_mulVec, SMM, one_mulVec]
def sgI : X9 ≃ₗᵢ[ℝ] X9 := (LinearEquiv.ofInvolutive (mv SM) sgsg).isometryOfInner sgin
lemma HI.sg {f : X9 → ℝ} {a} (h : HI f a) : HI (fun x => f (mv SM x)) a := ⟨(MeasureTheory.integrable_comp sgI f).2 h.i, (MeasureTheory.integral_comp sgI f).trans h.e⟩
lemma JLs (x) : JL (mv SM x) = (((JL x).1.2,(JL x).1.1),(JL x).2) := by
  simp only [JLE, Prod.mk.injEq]; /-> ⊢ (lw (wv 0) ((mv SM) x) = lw (wv 1) x ∧ lw (wv 1) ((mv SM) x) = lw (wv 0) x) ∧ lw (wv 2) ((mv SM) x) = lw (wv 2) x -/ refine ⟨⟨?_, ?_⟩, ?_⟩ <;> ext c <;> simp [lwE, sgE, wv, gW, JM] <;> ring
lemma phiW (i x) : phi (am (2*i+1)) x = phi (am (2*i)) (mv SM x) := by
  simp [amW, phi, SMd, GA, qfs, qfm, Matrix.mul_inv_rev, inv_eq_right_inv SMM, SMT, mul_assoc]
lemma CtW (f k) : Ct (fun x => f (mv SM x)) k = Ct f (mv SM k) := Eq.trans (icg fun x => by rw [← sgin]; rfl) (MeasureTheory.integral_comp sgI _)
lemma resW (E f k) : res (VX E) (fun x => f (mv SM x)) k = res (VX E) f (mv SM k) := by
  have this (x) : VX E (mv SM x) = VX E x := by simp only [VX, JLs, Vc, norm_sub_rev (JL x).1.2 (JL x).1.1]; /-> ⊢ ‖(JL x).2‖⁻¹ + ‖(JL x).1.1 - (JL x).1.2‖⁻¹ - ‖(JL x).1.2‖⁻¹ - ‖(JL x).1.1‖⁻¹ - ‖(JL x).1.2 - (JL x).2‖⁻¹ - ‖(JL x).1.1 - (JL x).2‖⁻¹ - E = ‖(JL x).2‖⁻¹ + ‖(JL x).1.1 - (JL x).1.2‖⁻¹ - ‖(JL x).1.1‖⁻¹ - ‖(JL x).1.2‖⁻¹ - ‖(JL x).1.1 - (JL x).2‖⁻¹ - ‖(JL x).1.2 - (JL x).2‖⁻¹ - E -/ ring
  simp only [res, ← CtW, this, show ‖mv SM k‖ = ‖k‖ from sgI.norm_map k]
def row9 (x : X9) (i : Fin 3) : Space := WithLp.toLp 2 fun c => x (i,c)
lemma rotX (R x) : ∃ y, JL y = r3 R (JL x) ∧ ∀ a, phi a y = phi a x := by
  obtain ⟨y, h⟩ : ∃ y, ∀ i, row9 y i = R (row9 x i) := ⟨WithLp.toLp 2 fun i => R (row9 x i.1) i.2, fun _ => rfl⟩
  have a (w x) : lw w x = w 0•row9 x 0+w 1•row9 x 1+w 2•row9 x 2 := by ext c; /-> c : Fin 3  ⊢ (lw w x).ofLp c = (w 0 • row9 x 0 + w 1 • row9 x 1 + w 2 • row9 x 2).ofLp c -/ exact lwE _ _ _
  have b (a x) : qf a x = ∑ i, ∑ j, a i j*⟪row9 x i,row9 x j⟫ := by simp only [qf, in3, row9, cl9, dotProduct, mulVec, Fin.sum_univ_three]; ring
  exact ⟨y, by simp [JLE, r3, a, h], fun a => by simp only [phi, GA, b, h, R.inner_map_map]⟩
def ph2 (i : ℕ) (x : X9) := 1*phi (am (2*i)) x+1*phi (am (2*i+1)) x
def PH (z : ℕ) (x : X9) := ∑ i ∈ range (gn z), gc (z*gn 0+i)*ph2 (z*gn 0+i) x
def WK (z : ℕ) (T : ℝ) := ∑ k ∈ range (gK z), kw z k*exp (-tau k*T)
def Bk (z : ℕ) (f g : X9 → ℝ) (k : X9) := WK z (‖k‖^2)*(res (VX (gE z)) f k*res (VX (gE z)) g k)-(res (VX (gE z)) f k*Ct g k+res (VX (gE z)) g k*Ct f k)/2
lemma resS (E) {s : Finset ℕ} {F : ℕ → X9 → ℝ} (h : ∀ i ∈ s, Nice (F i)) (c : ℕ → ℝ) : (Ct fun x => ∑ i ∈ s, c i*F i x) = (fun k => ∑ i ∈ s, c i*Ct (F i) k) ∧ (res (VX E) fun x => ∑ i ∈ s, c i*F i x) = fun k => ∑ i ∈ s, c i*res (VX E) (F i) k := by
  have a {F : ℕ → X9 → ℝ} (h : ∀ i ∈ s, Integrable (F i)) (k) : Ct (fun x => ∑ i ∈ s, c i*F i x) k = ∑ i ∈ s, c i*Ct (F i) k :=
    ((HI.sum s fun i m => (CtI (h i m) k).mul (c i)).cg (fun x => by simp only [mul_sum, mul_left_comm (cos _)]) rfl).e
  have b := a fun i m => (h i m).f0.int
  --> b : ∀ (k : X9), Ct (fun x => ∑ i ∈ s, c i * F i x) k = ∑ i ∈ s, c i * Ct (F i) k
  refine ⟨funext b, funext fun k => ?_⟩
  --> k : X9  ⊢ res (VX E) (fun x => ∑ i ∈ s, c i * F i x) k = ∑ i ∈ s, c i * res (VX E) (F i) k
  simp only [res, b, mul_sum, mul_left_comm _ (c _), a fun i m => (VXS E).int (h i m).f0, mul_add, sum_add_distrib]
def PC (z : ℕ) (p : C3) := PH z (JL.symm p)
theorem PCS (z) : Sy (PC z) := fun x y w => by
  --> ⊢ PC z ((x, y), w) = PC z ((y, x), w)
  have : JL.symm ((x,y),w) = mv SM (JL.symm ((y,x),w)) := JL.injective (by simp [JLs])
  simp only [PC, this, PH, ph2, phiW, sgsg]; /-> ⊢ ∑ x_1 ∈ range (gn z), gc (z * gn 0 + x_1) * (1 * phi (am (2 * (z * gn 0 + x_1))) ((mv SM) (JL.symm ((y, x), w))) + 1 * phi (am (2 * (z * gn 0 + x_1))) (JL.symm ((y, x), w))) = ∑ x_1 ∈ range (gn z), gc (z * gn 0 + x_1) * (1 * phi (am (2 * (z * gn 0 + x_1))) (JL.symm ((y, x), w)) + 1 * phi (am (2 * (z * gn 0 + x_1))) ((mv SM) (JL.symm ((y, x), w)))) -/ exact sum_congr rfl fun _ _ => by ring
theorem PCR (z) : Ro (PC z) := fun R p => by
  --> ⊢ PC z (r3 R p) = PC z p
  obtain ⟨y, a, b⟩ := rotX R (JL.symm p); rw [JL.apply_symm_apply] at a
  --> y : X9;  a : JL y = r3 R p;  b : ∀ (a : M3), phi a y = phi a (JL.symm p)
  simp only [PC, ← a, JL.symm_apply_apply, PH, ph2, b]
theorem PCD (z n) : ContDiff ℝ n (PC z) := by
  have := fun a => GAs a n; unfold PC PH ph2 phi; /-> this : ∀ (a : M3), ContDiff ℝ n (GA a)  ⊢ ContDiff ℝ n fun p => ∑ i ∈ range (gn z), gc (z * gn 0 + i) * (1 * (p3 (det (am (2 * (z * gn 0 + i)))) / k2 * GA ((1 / 4) • (am (2 * (z * gn 0 + i)))⁻¹) (JL.symm p)) + 1 * (p3 (det (am (2 * (z * gn 0 + i) + 1))) / k2 * GA ((1 / 4) • (am (2 * (z * gn 0 + i) + 1))⁻¹) (JL.symm p))) -/ fun_prop
lemma QJ : ∃ c : ℝ, 0 < c ∧ ∀ t E f, QQ dv t (Vc E) f = c*QQ e9 t (VX E) fun x => f (JL x) := by
  obtain ⟨c, p, h⟩ := Qequiv JL
  --> c : ℝ;  p : 0 < c
  --> h : ∀ (v : I9 → X9) (t : ℝ) (V f : C3 → ℝ), (QQ v t (fun x => V (JL x)) fun x => f (JL x)) = c * QQ (fun i => JL (v i)) t V f
  refine ⟨c⁻¹, by positivity, fun t E f => ?_⟩
  --> t E : ℝ;  f : C3 → ℝ  ⊢ QQ dv t (Vc E) f = c⁻¹ * QQ e9 t (VX E) fun x => f (JL x)
  unfold VX; rw [h]; /-> ⊢ QQ dv t (Vc E) f = c⁻¹ * (c * QQ (fun i => JL (e9 i)) t (Vc E) f) -/ simp [JLe, p.ne']
section
variable (H : Facts) {z : ℕ}
include H
lemma amP {i} (h : i < ng) : PD (am i) := ⟨amS i, fun x z => by
  --> ⊢ 0 < x ⬝ᵥ am i *ᵥ x
  refine (pd3p (H.2.2.2.2.2.2.2.2.2.1.2 i h) (x 0) (x 1) (x 2) fun e => z (by ext k; fin_cases k <;> simp [e])).trans_eq ?_
  --> ⊢ ga i 0 0 * x 0 ^ 2 + 2 * ga i 0 1 * x 0 * x 1 + 2 * ga i 0 2 * x 0 * x 2 + ga i 1 1 * x 1 ^ 2 + 2 * ga i 1 2 * x 1 * x 2 + ga i 2 2 * x 2 ^ 2 = x ⬝ᵥ am i *ᵥ x
  mx; simp [am, gaS _ 1 0, gaS _ 2 0, gaS _ 2 1]; /-> ⊢ … = x 0 * (ga i 0 0 * x 0 + ga i 0 1 * x 1 + ga i 0 2 * x 2) + x 1 * (ga i 0 1 * x 0 + ga i 1 1 * x 1 + ga i 1 2 * x 2) + x 2 * (ga i 0 2 * x 0 + ga i 1 2 * x 1 + ga i 2 2 * x 2) -/ ring⟩
lemma pairI (hz : z < 2) {i j} (a : i < ng) (b : j < ng) : HI (Bk z (phi (am i)) (phi (am j))) (kp*pair z i j) := by
  obtain ⟨-, -, -, t0, k0, k1, -, p, -⟩ := H.2.2.2.2.2.2.2.2.2.2.1
  --> t0 : tau 0 = 0;  k0 : 0 < gK 0;  k1 : gK 1 = 1;  p : ∀ k < gK 0, 0 ≤ tau k ∧ 0 ≤ kw 0 k
  have a := amP H a; have b := amP H b
  --> a : PD (am i);  b : PD (am j)
  have K : 0 < gK z := by interval_cases z <;> omega
  rw [pairE, mul_sum]
  --> ⊢ HI (Bk z (phi (am i)) (phi (am j))) (∑ i_1 ∈ range (gK z), kp * Lg.kern z i j (tau i_1) (kw z i_1) ↑(if i_1 = 0 then 1 else 0))
  refine (HI.sum _ fun k m => kernI z _ _ a b ?_).cg (fun x => ?_) rfl
  --> k : ℕ;  m : k ∈ range (gK z)  ⊢ 0 ≤ tau k
  · interval_cases z
    --> hz : 0 < 2;  K : 0 < gK 0;  m : k ∈ range (gK 0)
    · exact (p k (mem_range.1 m)).1
    --> hz : 1 < 2;  K : 0 < gK 1;  m : k ∈ range (gK 1)
    · simp [k1] at m; /-> m : k = 0 -/ simp [m, t0]
  --> x : X9
  --> ⊢ Bk z (phi (am i)) (phi (am j)) x = ∑ i_1 ∈ range (gK z), rexp (-tau i_1 * ‖x‖ ^ 2) * (kw z i_1 * (rH (gE z) (am i) x * rH (gE z) (am j) x) - ↑(if i_1 = 0 then 1 else 0) * ((rH (gE z) (am i) x * GA (am j) x + rH (gE z) (am j) x * GA (am i) x) / 2))
  simp only [Bk, resE _ a, resE _ b, a.ft, b.ft, mul_sub, sum_sub_distrib, WK, sum_mul]; congr 1
  --> ⊢ ∑ i_1 ∈ range (gK z), kw z i_1 * rexp (-tau i_1 * ‖x‖ ^ 2) * … = ∑ x_1 ∈ range (gK z), rexp (-tau x_1 * ‖x‖ ^ 2) * (kw z x_1 * (rH (gE z) (am i) x * rH (gE z) (am j) x))
  · exact sum_congr rfl fun _ _ => by ring
  --> ⊢ … / 2 = ∑ x_1 ∈ range (gK z), rexp (-tau x_1 * ‖x‖ ^ 2) * (↑(if x_1 = 0 then 1 else 0) * ((rH (gE z) (am i) x * GA (am j) x + rH (gE z) (am j) x * GA (am i) x) / 2))
  · simp [K, t0]
omit H in
lemma idx (hz : z < 2) {i} (h : i ∈ range (gn z)) : 2*(z*gn 0+i)+1 < ng := by rw [mem_range] at h; unfold ng; /-> h : i < gn z  ⊢ 2 * (z * gn 0 + i) + 1 < 2 * (gn 0 + gn 1) -/ interval_cases z <;> omega
lemma ph2N {i} (h : 2*i+1 < ng) : Nice (ph2 i) := (amP H (by omega)).phi.lin (amP H h).phi 1 1
lemma gtermI (hz : z < 2) {i j} (a : 2*i+1 < ng) (b : 2*j+1 < ng) : HI (fun k => gc i*gc j*Bk z (ph2 i) (ph2 j) k) (2*kp*gterm z i j) := by
  have u := (pairI H hz (i := 2*i) (j := 2*j) (by omega) (by omega)).add (pairI H hz (i := 2*i) (by omega) b)
  --> u : HI (fun x => Bk z (phi (am (2 * i))) (phi (am (2 * j))) x + Bk z (phi (am (2 * i))) (phi (am (2 * j + 1))) x) (kp * pair z (2 * i) (2 * j) + kp * pair z (2 * i) (2 * j + 1))
  refine ((u.add u.sg).mul (gc i*gc j)).cg (fun k => ?_) (by rw [gterm]; /-> ⊢ 2 * kp * (gc i * gc j * (pair z (2 * i) (2 * j) + pair z (2 * i) (2 * j + 1))) = gc i * gc j * (kp * pair z (2 * i) (2 * j) + kp * pair z (2 * i) (2 * j + 1) + (kp * pair z (2 * i) (2 * j) + kp * pair z (2 * i) (2 * j + 1))) -/ ring)
  --> k : X9
  --> ⊢ … = gc i * gc j * (Bk z (phi (am (2 * i))) (phi (am (2 * j))) k + Bk z (phi (am (2 * i))) (phi (am (2 * j + 1))) k + (Bk z (phi (am (2 * i))) (phi (am (2 * j))) ((mv SM) k) + Bk z (phi (am (2 * i))) (phi (am (2 * j + 1))) ((mv SM) k)))
  have s {i} (a : 2*i+1 < ng) := resS (gE z) (s := range 2) (F := fun e => phi (am (2*i+e))) (fun e m => (amP H (by rw [mem_range] at m; omega)).phi) fun _ => 1
  --> s : ∀ {i : ℕ}, 2 * i + 1 < ng → ((Ct fun x => ∑ i_1 ∈ range 2, 1 * phi (am (2 * i + i_1)) x) = fun k => ∑ i_1 ∈ range 2, 1 * Ct (phi (am (2 * i + i_1))) k) ∧ (res (VX (gE z)) fun x => ∑ i_1 ∈ range 2, 1 * phi (am (2 * i + i_1)) x) = fun k => ∑ i_1 ∈ range 2, 1 * res (VX (gE z)) (phi (am (2 * i + i_1))) k
  simp only [sum_range_succ, sum_range_zero, zero_add, add_zero] at s
  --> s : ∀ {i : ℕ}, 2 * i + 1 < ng → ((Ct fun x => 1 * phi (am (2 * i)) x + 1 * phi (am (2 * i + 1)) x) = fun k => 1 * Ct (phi (am (2 * i))) k + 1 * Ct (phi (am (2 * i + 1))) k) ∧ (res (VX (gE z)) fun x => 1 * phi (am (2 * i)) x + 1 * phi (am (2 * i + 1)) x) = fun k => 1 * res (VX (gE z)) (phi (am (2 * i))) k + 1 * res (VX (gE z)) (phi (am (2 * i + 1))) k
  unfold ph2 Bk; rw [(s a).1, (s a).2, (s b).1, (s b).2, funext (phiW i), funext (phiW j)]
  simp only [resW, CtW, sgsg, show ‖mv SM k‖ = ‖k‖ from sgI.norm_map k]; ring
lemma totalI (hz : z < 2) : HI (Bk z (PH z) (PH z)) (2*kp*total z) := by
  have g {i j} (a b) := gtermI H hz (idx (i := i) hz a) (idx (i := j) hz b)
  --> g : ∀ {i j : ℕ}, i ∈ range (gn z) → j ∈ range (gn z) → HI (fun k => gc (z * gn 0 + i) * gc (z * gn 0 + j) * Bk z (ph2 (z * gn 0 + i)) (ph2 (z * gn 0 + j)) k) (2 * kp * gterm z (z * gn 0 + i) (z * gn 0 + j))
  refine (HI.sum (range (gn z)) fun i a => HI.sum (range (gn z)) fun j b => hi _ (g a b).i).cg (fun k => ?_) ?_
  --> k : X9
  --> ⊢ Bk z (PH z) (PH z) k = ∑ i ∈ range (gn z), ∑ i_1 ∈ range (gn z), gc (z * gn 0 + i) * gc (z * gn 0 + i_1) * Bk z (ph2 (z * gn 0 + i)) (ph2 (z * gn 0 + i_1)) k
  · obtain ⟨a, b⟩ := resS (gE z) (fun i m => ph2N H (idx hz m)) fun i => gc (z*gn 0+i)
    --> a : (Ct fun x => ∑ i ∈ range (gn z), gc (z * gn 0 + i) * ph2 (z * gn 0 + i) x) = fun k => ∑ i ∈ range (gn z), gc (z * gn 0 + i) * Ct (ph2 (z * gn 0 + i)) k
    --> b : (res (VX (gE z)) fun x => ∑ i ∈ range (gn z), gc (z * gn 0 + i) * ph2 (z * gn 0 + i) x) = fun k => ∑ i ∈ range (gn z), gc (z * gn 0 + i) * res (VX (gE z)) (ph2 (z * gn 0 + i)) k
    unfold PH Bk; rw [a, b]; beta_reduce
    conv_lhs => arg 2; arg 1; arg 2; rw [mul_comm]
    simp only [Finset.sum_mul_sum]; simp only [mul_sum, ← sum_add_distrib, Finset.sum_div, ← sum_sub_distrib]
    exact sum_congr rfl fun _ _ => sum_congr rfl fun _ _ => by ring
  --> ⊢ 2 * kp * total z = ∑ i ∈ range (gn z), ∑ i_1 ∈ range (gn z), ∫ (x : X9), gc (z * gn 0 + i) * gc (z * gn 0 + i_1) * Bk z (ph2 (z * gn 0 + i)) (ph2 (z * gn 0 + i_1)) x
  rw [← tri _ fun i j => icg fun k => by unfold Bk; ring]; simp only [total, mul_sum]
  --> ⊢ ∑ x ∈ range (gn z), ∑ i ∈ range (x + 1), 2 * kp * (↑(if i = x then 1 else 2) * gterm z (z * gn 0 + x) (z * gn 0 + i)) = ∑ i ∈ range (gn z), ∑ j ∈ range (i + 1), ↑(if j = i then 1 else 2) * ∫ (x : X9), gc (z * gn 0 + i) * gc (z * gn 0 + j) * Bk z (ph2 (z * gn 0 + i)) (ph2 (z * gn 0 + j)) x
  refine sum_congr rfl fun i a => sum_congr rfl fun j b => ?_
  --> i : ℕ;  a : i ∈ range (gn z);  j : ℕ;  b : j ∈ range (i + 1)
  --> ⊢ 2 * kp * (↑(if j = i then 1 else 2) * gterm z (z * gn 0 + i) (z * gn 0 + j)) = …
  rw [(g a (by rw [mem_range] at *; omega)).e]; /-> ⊢ … = ↑(if j = i then 1 else 2) * (2 * kp * gterm z (z * gn 0 + i) (z * gn 0 + j)) -/ ring
lemma PHT (hz : z < 2) (E) : Trial (VX E) (PH z) := by
  have n : Nice (PH z) := Nice.sum (fun i m => ph2N H (idx hz m)) _
  refine ⟨n, VXS E, ⟨(VXS E).int n.f0, ?_⟩, by simp [PH, ph2, phi, GA, qfi], fun x => ?_⟩
  --> ⊢ MemLp (fun x => VX E x * PH z x) 2 volume
  · simp only [VXf]; /-> ⊢ MemLp (fun x => ∑ p ∈ range 6, gQ p * √π * (‖lw (wv p) x‖⁻¹ * PH z x) - E * PH z x) 2 volume -/ exact (memLp_finsetSum _ fun p m => (lw12 (wv0 m) n.f0).2.const_mul _).sub (n.f0.l12.2.const_mul E)
  --> x : X9  ⊢ VX E (-x) = VX E x
  · simp only [VXE, show ∀ w, lw w (-x) = -lw w x from fun w => (lwL w).map_neg x, norm_neg]
theorem PCN (hz : z < 2) : Nice (PC z) := (PHT H hz 0).n.equiv JL.symm
theorem trial1 : QQ dv 1 (Vc (gE 1)) (PC 1) < 0 := by
  obtain ⟨-, -, -, t0, k0, k1, w, -⟩ := H.2.2.2.2.2.2.2.2.2.2.1
  --> t0 : tau 0 = 0;  k0 : 0 < gK 0;  k1 : gK 1 = 1;  w : kw 1 0 = 0
  obtain ⟨c, p, h⟩ := QJ; rw [h]; simp only [PC, JL.symm_apply_apply]
  --> c : ℝ;  p : 0 < c
  --> h : ∀ (t E : ℝ) (f : C3 → ℝ), QQ dv t (Vc E) f = c * QQ e9 t (VX E) fun x => f (JL x)
  --> ⊢ (c * QQ e9 1 (VX (gE 1)) fun x => PH 1 x) < 0
  have := (totalI H one_lt_two).eq ((PHT H one_lt_two (gE 1)).en.mul (-1)) fun k => by simp [Bk, WK, k1, w]
  --> this : 2 * kp * total 1 = -1 * (cP * QQ e9 1 (VX (gE 1)) (PH 1))
  exact mul_neg_of_pos_of_neg p (neg_of_mul_neg_right (by linarith [mul_pos kp0 H.2.2.2.2.2.2.2.2.2.2.2.1.2.1]) cP0.le)
theorem trial0 : ∃ δ : ℝ, 0 < δ ∧ ∀ g, Nice g → ∀ b, QQ dv (1-tt) (Vc (rho/(1-tt))) g+b^2*δ ≤ QQ dv 1 (Vc (gE 0)) fun p => 1*g p+b*PC 0 p := by
  obtain ⟨t0, t1, g0, u0, k0, -, -, p, T0, T1, T2⟩ := H.2.2.2.2.2.2.2.2.2.2.1
  --> t0 : 0 < tt;  t1 : tt < 1;  g0 : 0 < gg;  u0 : tau 0 = 0;  k0 : 0 < gK 0
  --> p : ∀ k < gK 0, 0 ≤ tau k ∧ 0 ≤ kw 0 k;  T0 : Tg 0 = 0;  T1 : 1 ≤ (tt * Tg (size 6) + gg) * kw 0 0
  --> T2 : ∀ i < size 6, 1 ≤ (tt * Tg i + gg) * ∑ k ∈ range (gK 0), kw 0 k * rexp (-tau k * Tg (i + 1))
  obtain ⟨c, c0, h⟩ := QJ
  --> c : ℝ;  c0 : 0 < c
  --> h : ∀ (t E : ℝ) (f : C3 → ℝ), QQ dv t (Vc E) f = c * QQ e9 t (VX E) fun x => f (JL x)
  have W (T : ℝ) (q : 0 ≤ T) : 1 ≤ (tt*T+gg)*WK 0 T := by
    obtain ⟨i, l, a, b⟩ := divt (fun i => Tg i ≤ T) 0 (size 6) (T0.trans_le q)
    --> i : ℕ;  l : i ≤ size 6;  a : Tg (0 + i) ≤ T;  b : i < size 6 → ¬Tg (0 + i + 1) ≤ T
    rw [zero_add] at a b
    --> a : Tg i ≤ T;  b : i < size 6 → ¬Tg (i + 1) ≤ T
    have P (T : ℝ) (k) (m : k ∈ range (gK 0)) : 0 ≤ kw 0 k*exp (-tau k*T) := mul_nonneg (p k (mem_range.1 m)).2 (exp_pos _).le
    rcases l.eq_or_lt with rfl | l
    --> l : size 6 ≤ size 6;  a : Tg (size 6) ≤ T;  b : size 6 < size 6 → ¬Tg (size 6 + 1) ≤ T
    · exact T1.trans (mul_le_mul (by gcongr) (le_trans (by simp [u0]) (Finset.single_le_sum (P T) (mem_range.2 k0))) (p 0 k0).2 (by positivity))
    --> l : i < size 6
    · exact (T2 i l).trans (mul_le_mul (by gcongr) (sum_le_sum fun k m => mul_le_mul_of_nonneg_left (exp_le_exp.2 (mul_le_mul_of_nonpos_left (not_le.1 (b l)).le (neg_nonpos.2 (p k (mem_range.1 m)).1))) (p k (mem_range.1 m)).2) (sum_nonneg (P _)) (by positivity))
  refine ⟨c*(-(2*kp*total 0)/cP), mul_pos c0 (div_pos (by linarith [mul_neg_of_pos_of_neg kp0 H.2.2.2.2.2.2.2.2.2.2.2.1.1]) cP0), fun g n b => ?_⟩
  --> g : C3 → ℝ;  n : Nice g;  b : ℝ  ⊢ … + b ^ 2 * (c * (-(2 * kp * total 0) / cP)) ≤ …
  have := (PHT H two_pos (gE 0)).temple t0 g0 (fun k => W _ (sq_nonneg ‖k‖)) ((totalI H two_pos).cg (fun k => by unfold Bk; ring) rfl) (n.equiv JL) b
  --> this : (QQ e9 (1 - tt) (fun x => VX (gE 0) x - gg) fun x => g (JL x)) + b ^ 2 * (-(2 * kp * total 0) / cP) ≤ QQ e9 1 (VX (gE 0)) fun x => 1 * g (JL x) + b * PH 0 x
  rw [show (fun x => VX (gE 0) x-gg) = VX (rho/(1-tt)) by ext x; simp only [VXE, gg]; ring] at this
  --> this : (QQ e9 (1 - tt) (VX (rho / (1 - tt))) fun x => g (JL x)) + b ^ 2 * (-(2 * kp * total 0) / cP) ≤ …
  simp only [h, PC, JL.symm_apply_apply]; /-> ⊢ (c * QQ e9 (1 - tt) (VX (rho / (1 - tt))) fun x => g (JL x)) + … ≤ c * QQ e9 1 (VX (gE 0)) fun x => 1 * g (JL x) + b * PH 0 x -/ linarith [mul_le_mul_of_nonneg_left this c0.le]
end
end Z
end
end
section
open MeasureTheory Filter Topology Real
open scoped RealInnerProductSpace
noncomputable section
set_option maxHeartbeats 300000
namespace Z
open Numerics
open Finset (range mem_range sum_range_succ sum_range_zero sum_congr mul_sum sum_mul sum_add_distrib sum_sub_distrib sum_le_sum sum_nonneg sum_comm)
instance haarC3 : (volume : Measure C3).IsAddHaarMeasure := haarProd
instance haarC4 : (volume : Measure (Space × C3)).IsAddHaarMeasure := haarProd
theorem templeC {G Φ f : C3 → ℝ} {ρ s E δ : ℝ} (pG : Pol G) (gap : ∀ f, Nice f → Sy f → Ro f → 0 ≤ QQ dv 1 (Vc ρ) f+2*(∫ p, G p*f p)^2) (s0 : 0 < s) (d0 : 0 < δ) (n : Nice Φ) (sy : Sy Φ) (r : Ro Φ)
    (T : ∀ g, Nice g → ∀ b, QQ dv s (Vc (ρ/s)) g+b^2*δ ≤ QQ dv 1 (Vc E) fun p => 1*g p+b*Φ p) (m : Nice f) (sf : Sy f) (rf : Ro f) : 0 ≤ QQ dv 1 (Vc E) f := by
  obtain ⟨L, l⟩ : ∃ L : C3 ≃L[ℝ] C3, ∀ p, L p = s•p := ⟨(LinearEquiv.smulOfNeZero ℝ C3 s s0.ne').toContinuousLinearEquiv, fun _ => rfl⟩
  obtain ⟨c, c0, e⟩ := iequiv L
  --> c : ℝ;  c0 : 0 < c;  e : ∀ (f : C3 → ℝ), ∫ (x : C3), f (L x) = c * ∫ (x : C3), f x
  have k {g} (n : Nice g) (sy : Sy g) (r : Ro g) (z : ∫ p, G p*g (L p) = 0) : 0 ≤ QQ dv s (Vc (ρ/s)) g := by
    refine nonneg_of_mul_nonneg_right ((gap _ (n.equiv L) (fun x y z => by simp only [l]; exact sy _ _ _) fun R p => by simp only [l]; rw [← r R (s•p)]; simp [r3]).trans_eq ?_) (mul_pos c0 s0)
    --> ⊢ (QQ dv 1 (Vc ρ) fun x => g (L x)) + 2 * (∫ (p : C3), G p * g (L p)) ^ 2 = c * s * QQ dv s (Vc (ρ / s)) g
    rw [z, QQ, QQ, mul_assoc, ← integral_const_mul, ← e, zero_pow two_ne_zero, mul_zero, add_zero]; refine icg fun p => ?_
    --> p : C3
    --> ⊢ 1 * ∑ i, (fderiv ℝ (fun x => g (L x)) p) (dv i) ^ 2 + Vc ρ p * g (L p) ^ 2 = s * (s * ∑ i, (fderiv ℝ g (L p)) (dv i) ^ 2 + Vc (ρ / s) (L p) * g (L p) ^ 2)
    simp only [dequiv]; simp only [l, map_smul, smul_eq_mul, mul_pow, ← mul_sum, Vc, Prod.smul_fst, Prod.smul_snd, ← smul_sub, norm_smul, norm_of_nonneg s0.le, mul_inv]; /-> ⊢ 1 * (s ^ 2 * ∑ i, (fderiv ℝ g (s • p)) (dv i) ^ 2) + (‖p.2‖⁻¹ + ‖p.1.1 - p.1.2‖⁻¹ - ‖p.1.1‖⁻¹ - ‖p.1.2‖⁻¹ - ‖p.1.1 - p.2‖⁻¹ - ‖p.1.2 - p.2‖⁻¹ - ρ) * g (s • p) ^ 2 = s * (s * ∑ x, (fderiv ℝ g (s • p)) (dv x) ^ 2 + (s⁻¹ * ‖p.2‖⁻¹ + s⁻¹ * ‖p.1.1 - p.1.2‖⁻¹ - s⁻¹ * ‖p.1.1‖⁻¹ - s⁻¹ * ‖p.1.2‖⁻¹ - s⁻¹ * ‖p.1.1 - p.2‖⁻¹ - s⁻¹ * ‖p.1.2 - p.2‖⁻¹ - ρ / s) * g (s • p) ^ 2) -/ field_simp
  by_cases z : ∫ p, G p*Φ (L p) = 0
  --> z : ∫ (p : C3), G p * Φ (L p) = 0
  · have := T Φ n (-1); have h := k n sy r z
    --> this : QQ dv s (Vc (ρ / s)) Φ + (-1) ^ 2 * δ ≤ QQ dv 1 (Vc E) fun p => 1 * Φ p + -1 * Φ p
    --> h : 0 ≤ QQ dv s (Vc (ρ / s)) Φ
    rw [show QQ dv 1 (Vc E) (fun p => 1*Φ p+ -1*Φ p) = 0 by simp [QQ]] at this; /-> this : QQ dv s (Vc (ρ / s)) Φ + (-1) ^ 2 * δ ≤ 0 -/ linarith
  --> z : ¬∫ (p : C3), G p * Φ (L p) = 0
  set b := (∫ p, G p*f (L p))/∫ p, G p*Φ (L p)
  have := T _ (m.lin n 1 (-b)) b
  --> this : (QQ dv s (Vc (ρ / s)) fun x => 1 * f x + -b * Φ x) + b ^ 2 * δ ≤ QQ dv 1 (Vc E) fun p => 1 * (1 * f p + -b * Φ p) + b * Φ p
  have h := k (m.lin n 1 (-b)) (fun x y z => by simp only [sy x y, sf x y]) (fun R p => by simp only [r R, rf R]) (((hi _ (pG.sg.int (m.equiv L).f0)).sub ((hi _ (pG.sg.int (n.equiv L).f0)).mul b)).cg (fun p => by ring) (by simp [b, z])).e
  --> h : 0 ≤ QQ dv s (Vc (ρ / s)) fun x => 1 * f x + -b * Φ x
  rw [show (fun p => 1*(1*f p+ -b*Φ p)+b*Φ p) = f by ext; ring] at this
  --> this : (QQ dv s (Vc (ρ / s)) fun x => 1 * f x + -b * Φ x) + b ^ 2 * δ ≤ QQ dv 1 (Vc E) f
  exact le_trans (by positivity) this
abbrev P4 := Fin 4 → Space
def CM0 : P4 →ₗ[ℝ] Space × C3 where
  toFun r := ((273.132:ℝ)•r 0+(966.1:ℝ)•(r 1+r 2)+(5496.92154:ℝ)•r 3, ((966.1:ℝ)•(r 1-r 3), (966.1:ℝ)•(r 2-r 3)), (966.1:ℝ)•(r 0-r 3))
  map_add' x y := by simp only [Pi.add_apply, Prod.mk_add_mk, Prod.mk.injEq]; refine ⟨?_, ⟨?_, ?_⟩, ?_⟩ <;> module
  map_smul' c x := by simp only [Pi.smul_apply, Prod.smul_mk, Prod.mk.injEq, RingHom.id_apply]; /-> ⊢ 273.132 • c • x 0 + 966.1 • (c • x 1 + c • x 2) + 5496.92154 • c • x 3 = c • (273.132 • x 0 + 966.1 • (x 1 + x 2) + 5496.92154 • x 3) ∧ (966.1 • (c • x 1 - c • x 3) = c • 966.1 • (x 1 - x 3) ∧ 966.1 • (c • x 2 - c • x 3) = c • 966.1 • (x 2 - x 3)) ∧ 966.1 • (c • x 0 - c • x 3) = c • 966.1 • (x 0 - x 3) -/ refine ⟨?_, ⟨?_, ?_⟩, ?_⟩ <;> module
def CM : P4 ≃L[ℝ] Space × C3 := (CM0.linearEquivOfInjective ((injective_iff_map_eq_zero _).2 fun r h => by
  --> ⊢ r = 0
  simp only [CM0, LinearMap.coe_mk, AddHom.coe_mk, Prod.mk_eq_zero, smul_eq_zero, sub_eq_zero, show (966.1:ℝ) ≠ 0 by norm_num, false_or] at h
  --> h : 273.132 • r 0 + 966.1 • (r 1 + r 2) + 5496.92154 • r 3 = 0 ∧ (r 1 = r 3 ∧ r 2 = r 3) ∧ r 0 = r 3
  obtain ⟨h, ⟨a, b⟩, c⟩ := h; rw [a, b, c] at h
  --> h : 273.132 • r 3 + 966.1 • (r 3 + r 3) + 5496.92154 • r 3 = 0;  c : r 0 = r 3;  a : r 1 = r 3
  --> b : r 2 = r 3
  have : r 3 = 0 := by linear_combination (norm := module) (100000/770225354:ℝ)•h
  funext i; fin_cases i <;> simp [a, b, c, this]) (by simp [Module.finrank_pi_fintype])).toContinuousLinearEquiv
lemma CME (r) : CM r = ((273.132:ℝ)•r 0+(966.1:ℝ)•(r 1+r 2)+(5496.92154:ℝ)•r 3, ((966.1:ℝ)•(r 1-r 3), (966.1:ℝ)•(r 2-r 3)), (966.1:ℝ)•(r 0-r 3)) := rfl
lemma CMs (r : P4) : CM (r ∘ Equiv.swap 1 2) = ((CM r).1, ((CM r).2.1.2, (CM r).2.1.1), (CM r).2.2) := by simp [CME, Equiv.swap_apply_def, add_comm]
def eM : ℝ := 7702.25354/1932.2
def en (E : ℝ) (F : Space × C3 → ℝ) (q : Space × C3) := eM*∑ k, fderiv ℝ F q (bv k,0)^2+(1*∑ i, fderiv ℝ F q (0,dv i)^2+Vc E q.2*F q^2)
lemma enI (E) {F} (n : Nice F) : Integrable (en E F) :=
  (((HI.sum Finset.univ fun k _ => hi _ (n.f1 (bv k,0)).sq.int).mul eM).add (((HI.sum Finset.univ fun i _ => hi _ (n.f1 (0,dv i)).sq.int).mul 1).add (hi _ (((VcS E).lin (.snd ℝ Space C3) Prod.snd_surjective).int n.f0.sq)))).i
lemma kinCM (L : Space × C3 →L[ℝ] ℝ) : ∑ i, ∑ k, L (CM (Pi.single i (bv k)))^2/(2*particles.mass i) = 966.1*(eM*∑ k, L (bv k,0)^2+∑ i, L (0,dv i)^2) := by
  have := kinE (L ∘L .inr ℝ _ _)
  --> this : ∑ i, (L ∘SL ContinuousLinearMap.inr ℝ Space C3) (dv i) ^ 2 = (‖dX (L ∘SL ContinuousLinearMap.inr ℝ Space C3)‖ ^ 2 + ‖dY (L ∘SL ContinuousLinearMap.inr ℝ Space C3)‖ ^ 2) / 2 + tp * ‖dZ (L ∘SL ContinuousLinearMap.inr ℝ Space C3)‖ ^ 2 + iM / 2 * ‖dX (L ∘SL ContinuousLinearMap.inr ℝ Space C3) + dY (L ∘SL ContinuousLinearMap.inr ℝ Space C3) + dZ (L ∘SL ContinuousLinearMap.inr ℝ Space C3)‖ ^ 2
  obtain ⟨A, a⟩ : ∃ A : Space, ∀ r p, L (r,p) = ⟪r,A⟫+(L ∘L .inr ℝ _ _) p := ⟨_, fun r p => by rw [← clm3 (L ∘L .inl ℝ _ _) r]; /-> r : Space;  p : C3  ⊢ L (r, p) = (L ∘SL ContinuousLinearMap.inl ℝ Space C3) r + (L ∘SL ContinuousLinearMap.inr ℝ Space C3) p -/ simp [← map_add]⟩
  --> A : Space
  --> a : ∀ (r : Space) (p : C3), L (r, p) = ⟪r, A⟫ + (L ∘SL ContinuousLinearMap.inr ℝ Space C3) p
  generalize L ∘L .inr ℝ _ _ = M at *
  --> M : C3 →L[ℝ] ℝ
  --> this : ∑ i, M (dv i) ^ 2 = (‖dX M‖ ^ 2 + ‖dY M‖ ^ 2) / 2 + tp * ‖dZ M‖ ^ 2 + iM / 2 * ‖dX M + dY M + dZ M‖ ^ 2
  --> a : ∀ (r : Space) (p : C3), L (r, p) = ⟪r, A⟫ + M p
  simp only [CME, a, inner_zero_left, zero_add, this, map_zero]
  simp [dXYZ, Fin.sum_univ_four, real_inner_smul_left, inbv, particles, moving]
  simp only [Fin.sum_univ_three, eM, tp, mp, iM]; co; ring
lemma potCM (E r) : particles.potential r = 966.1*(Vc E (CM r).2+E) := by
  simp only [CME, Vc, ← smul_sub, sub_sub_sub_cancel_right, norm_smul, mul_inv, norm_of_nonneg (show (0:ℝ) ≤ 966.1 by norm_num)]
  --> ⊢ particles.potential r = 966.1 * (966.1⁻¹ * ‖r 0 - r 3‖⁻¹ + 966.1⁻¹ * ‖r 1 - r 2‖⁻¹ - 966.1⁻¹ * ‖r 1 - r 3‖⁻¹ - 966.1⁻¹ * ‖r 2 - r 3‖⁻¹ - 966.1⁻¹ * ‖r 1 - r 0‖⁻¹ - 966.1⁻¹ * ‖r 2 - r 0‖⁻¹ - E + E)
  simp [particles, moving, nuclearRepulsion, Fin.sum_univ_four, show Finset.Iio (0 : Fin 4) = ∅ by decide, show Finset.Iio (1 : Fin 4) = {0} by decide, show Finset.Iio (2 : Fin 4) = {0,1} by decide, show Finset.Iio (3 : Fin 4) = {0,1,2} by decide, norm_sub_rev (r 3), norm_sub_rev (r 2) (r 1)]; /-> ⊢ -1 / ‖r 1 - r 0‖ + (-1 / ‖r 2 - r 0‖ + ‖r 1 - r 2‖⁻¹) + (‖r 0 - r 3‖⁻¹ + (-1 / ‖r 1 - r 3‖ + -1 / ‖r 2 - r 3‖)) = 966.1 * (… - 966.1⁻¹ * ‖r 2 - r 0‖⁻¹) -/ ring
lemma enE : ∃ c : ℝ, 0 < c ∧ ∀ E F, Nice F → particles.energy (fun r => F (CM r)) = 966.1*E*(∫ r, F (CM r)^2)+c*∫ q, en E F q := by
  obtain ⟨c, p, e⟩ := iequiv CM
  --> c : ℝ;  p : 0 < c;  e : ∀ (f : Space × C3 → ℝ), ∫ (x : P4), f (CM x) = c * ∫ (x : Space × C3), f x
  refine ⟨966.1*c, by positivity, fun E F n => ?_⟩
  --> E : ℝ;  F : Space × C3 → ℝ;  n : Nice F  ⊢ … = … + 966.1 * c * ∫ (q : Space × C3), en E F q
  have := e fun q => 966.1*(en E F q+E*F q^2)
  --> this : ∫ (x : P4), 966.1 * (en E F (CM x) + E * F (CM x) ^ 2) = c * ∫ (x : Space × C3), 966.1 * (en E F x + E * F x ^ 2)
  rw [(((hi _ (enI E n)).add ((hi _ n.f0.sq.int).mul E)).mul _).e] at this
  --> this : … = c * (966.1 * ((∫ (x : Space × C3), en E F x) + E * ∫ (x : Space × C3), F x ^ 2))
  refine Eq.trans (icg fun r => ?_) (this.trans (by rw [e fun q => F q^2]; /-> ⊢ c * (966.1 * ((∫ (x : Space × C3), en E F x) + E * ∫ (x : Space × C3), F x ^ 2)) = 966.1 * E * (c * ∫ (x : Space × C3), F x ^ 2) + … -/ ring))
  --> r : Fin 4 → Space
  --> ⊢ kinetic particles.mass (fun r => F (CM r)) r + particles.potential r * (fun r => F (CM r)) r ^ 2 = 966.1 * (en E F (CM r) + E * F (CM r) ^ 2)
  have := kinCM (fderiv ℝ F (CM r)); simp only [kinetic, dequiv, potCM E, en, bv] at this ⊢; rw [this]; ring
theorem lowerCM {E} (h : ∀ f, Cc f → Sy f → 0 ≤ QQ dv 1 (Vc E) f) {ψ} (s : particles.IsState ψ) : 966.1*E ≤ particles.energy ψ := by
  obtain ⟨c, p, e⟩ := enE; obtain ⟨d, k, a, n⟩ := s
  --> c : ℝ;  p : 0 < c
  --> e : ∀ (E : ℝ) (F : Space × C3 → ℝ), Nice F → (particles.energy fun r => F (CM r)) = (966.1 * E * ∫ (r : P4), F (CM r) ^ 2) + c * ∫ (q : Space × C3), en E F q
  --> d : ContDiff ℝ (↑⊤) ψ;  k : HasCompactSupport ψ;  a : particles.Allowed ψ
  --> n : ∫ (x : Fin 4 → Space), ψ x ^ 2 = 1
  obtain ⟨F, C, rfl⟩ : ∃ F, Cc F ∧ ψ = fun r => F (CM r) := ⟨_, (Cc.mk (d.of_le (by simp)) k).equiv CM.symm, by simp⟩
  --> ⊢ 966.1 * E ≤ particles.energy fun r => F (CM r)
  rw [e E F C.nice, n, mul_one, le_add_iff_nonneg_right, ← (fub _ (enI E C.nice)).e]
  --> ⊢ 0 ≤ c * ∫ (x : Space) (z : C3), en E F (x, z)
  refine mul_nonneg p.le (integral_nonneg_of_ae ?_)
  --> ⊢ 0 ≤ᵐ[volume] fun x => ∫ (z : C3), en E F (x, z)
  filter_upwards [(enI E C.nice).prod_right_ae] with R i
  --> R : Space;  i : Integrable (fun y => en E F (R, y)) volume  ⊢ 0 R ≤ ∫ (z : C3), en E F (R, z)
  refine (h _ (C.sl R) fun x y z => ?_).trans (((C.sl R).nice.Q dv 1 (VcS E)).le (hi _ i) fun p => ?_)
  --> x y z : Space  ⊢ F (R, (x, y), z) = F (R, (y, x), z)
  · have := a 1 2 (by decide) rfl (CM.symm (R,(y,x),z)); /-> this : (fun r => F (CM r)) (CM.symm (R, (y, x), z) ∘ ⇑(Equiv.swap 1 2)) = if ![0, 1, 1, 2] 1 ∈ [1] then (fun r => F (CM r)) (CM.symm (R, (y, x), z)) else -(fun r => F (CM r)) (CM.symm (R, (y, x), z)) -/ simpa [CMs] using this
  --> p : C3
  --> ⊢ 1 * ∑ i, (fderiv ℝ (fun z => F (R, z)) p) (dv i) ^ 2 + Vc E p * F (R, p) ^ 2 ≤ en E F (R, p)
  · simp only [C.dsl, en, eM]; /-> ⊢ 1 * ∑ x, (fderiv ℝ F (R, p)) (0, dv x) ^ 2 + Vc E p * F (R, p) ^ 2 ≤ 7702.25354 / 1932.2 * ∑ k, (fderiv ℝ F (R, p)) (bv k, 0) ^ 2 + (1 * ∑ i, (fderiv ℝ F (R, p)) (0, dv i) ^ 2 + Vc E p * F (R, p) ^ 2) -/ exact le_add_of_nonneg_left (by positivity)
section
variable {E : Type} [NormedAddCommGroup E] [NormedSpace ℝ E] [FiniteDimensional ℝ E] [MeasureSpace E] [BorelSpace E] [(volume : Measure E).IsAddHaarMeasure] {f : E → ℝ}
lemma Cc.pos (h : Cc f) {x} (z : f x ≠ 0) : 0 < ∫ x, f x^2 := h.sq.d.continuous.integral_pos_of_hasCompactSupport_nonneg_nonzero (x := x) h.sq.c (fun _ => sq_nonneg _) (by simpa)
end
lemma flat (A : ℝ) {B : ℝ} (n : B < 0) : ∃ h : Space → ℝ, Cc h ∧ h 0 = 1 ∧ ContDiff ℝ (⊤:ℕ∞) h ∧ TT h*A+(∫ x, h x^2)*B < 0 := by
  obtain ⟨k, c, z, d⟩ := bump Space
  --> k : Space → ℝ;  c : Cc k;  z : k 0 = 1;  d : ContDiff ℝ (↑⊤) k
  have p := c.pos (x := 0) (by simp [z])
  --> p : 0 < ∫ (x : Space), k x ^ 2
  obtain ⟨s, l, s0⟩ := (((ContinuousAt.eventually_lt (x₀ := 0) (f := fun s : ℝ => s^2*TT k*A+(∫ x, k x^2)*B) (g := fun _ => 0) (by fun_prop) (by fun_prop) (by simpa using mul_neg_of_pos_of_neg p n)).filter_mono (nhdsWithin_le_nhds (s := {0}ᶜ))).and self_mem_nhdsWithin).exists
  --> s : ℝ;  l : s ^ 2 * TT k * A + (∫ (x : Space), k x ^ 2) * B < 0;  s0 : s ∉ {0}
  obtain ⟨L, e⟩ : ∃ L : Space ≃L[ℝ] Space, ∀ p, L p = s•p := ⟨(LinearEquiv.smulOfNeZero ℝ Space s s0).toContinuousLinearEquiv, fun _ => rfl⟩
  obtain ⟨a, a0, i⟩ := iequiv L
  --> a : ℝ;  a0 : 0 < a;  i : ∀ (f : Space → ℝ), ∫ (x : Space), f (L x) = a * ∫ (x : Space), f x
  refine ⟨_, c.equiv L, by simpa, d.comp L.contDiff, ?_⟩
  --> ⊢ (TT fun x => k (L x)) * A + (∫ (x : Space), k (L x) ^ 2) * B < 0
  have : TT (fun x => k (L x)) = a*(s^2*TT k) := by
    rw [TT, TT, ← integral_const_mul, ← i]; refine icg fun x => ?_
    --> x : Space  ⊢ ‖gr (fun x => k (L x)) x‖ ^ 2 = s ^ 2 * ‖gr k (L x)‖ ^ 2
    co; simp only [gr, dequiv]; simp only [e, map_smul, smul_eq_mul]; /-> ⊢ s * (fderiv ℝ k (s • x)) (bv 0) * (s * (fderiv ℝ k (s • x)) (bv 0)) + s * (fderiv ℝ k (s • x)) (bv 1) * (s * (fderiv ℝ k (s • x)) (bv 1)) + s * (fderiv ℝ k (s • x)) (bv 2) * (s * (fderiv ℝ k (s • x)) (bv 2)) = s ^ 2 * ((fderiv ℝ k (s • x)) (bv 0) * (fderiv ℝ k (s • x)) (bv 0) + (fderiv ℝ k (s • x)) (bv 1) * (fderiv ℝ k (s • x)) (bv 1) + (fderiv ℝ k (s • x)) (bv 2) * (fderiv ℝ k (s • x)) (bv 2)) -/ ring
  rw [this, i fun x => k x^2]; /-> ⊢ a * (s ^ 2 * TT k) * A + (a * ∫ (x : Space), k x ^ 2) * B < 0 -/ linarith [mul_neg_of_pos_of_neg a0 l]
theorem upperCM {E Φ} (n : Nice Φ) (sy : Sy Φ) (d : ContDiff ℝ (⊤:ℕ∞) Φ) (l : QQ dv 1 (Vc E) Φ < 0) : ∃ ψ, particles.IsState ψ ∧ particles.energy ψ < 966.1*E := by
  obtain ⟨f, c, sy, d, l⟩ : ∃ f, Cc f ∧ Sy f ∧ ContDiff ℝ (⊤:ℕ∞) f ∧ QQ dv 1 (Vc E) f < 0 := by
    obtain ⟨b, c, z, D⟩ := bump C3
    --> b : C3 → ℝ;  c : Cc b;  z : b 0 = 1;  D : ContDiff ℝ (↑⊤) b
    obtain ⟨k, c, z, s, q⟩ : ∃ k, Cc k ∧ k 0 = 1 ∧ Sy k ∧ ContDiff ℝ (⊤:ℕ∞) k := ⟨_, c.lin (c.equiv ((ContinuousLinearEquiv.prodComm ℝ Space Space).prodCongr (.refl ℝ Space))) (1/2) (1/2), by simp only [map_zero, z]; norm_num, fun x y z => add_comm _ _, by fun_prop⟩
    obtain ⟨e, l, e0⟩ := (((cutQ c z n dv 1 (VcS E)).eventually_lt_const l).and self_mem_nhdsWithin).exists
    --> e : ℝ;  l : QQ dv 1 (Vc E) (cut k Φ e) < 0;  e0 : e ∉ {0}
    exact ⟨_, c.cut n e0, fun x y z => by simp only [cut, Prod.smul_mk]; rw [s, sy], by unfold cut; fun_prop, l⟩
  obtain ⟨p, p0⟩ : ∃ p, f p ≠ 0 := by by_contra! h; /-> h : ∀ (p : C3), f p = 0  ⊢ False -/ simp [funext h, QQ] at l
  obtain ⟨h, ch, z, dh, L⟩ := flat (eM*∫ p, f p^2) l
  --> h : Space → ℝ;  ch : Cc h;  z : h 0 = 1;  dh : ContDiff ℝ (↑⊤) h
  --> L : TT h * (eM * ∫ (p : C3), f p ^ 2) + (∫ (x : Space), h x ^ 2) * QQ dv 1 (Vc E) f < 0
  have D (a : ℝ) : ContDiff ℝ (⊤:ℕ∞) fun q : Space × C3 => a*(h q.1*f q.2) := by fun_prop
  have C (a : ℝ) : Cc fun q : Space × C3 => a*(h q.1*f q.2) := ⟨(D a).of_le (by simp), .intro (IsCompact.prod ch.c c.c) fun q m => by
    --> a : ℝ;  q : Space × C3;  m : q ∉ tsupport h ×ˢ tsupport f  ⊢ a * (h q.1 * f q.2) = 0
    rcases not_and_or.1 m with m | m <;> simp [image_eq_zero_of_notMem_tsupport m]⟩
  have P := ((C 1).equiv CM).pos (x := CM.symm (0,p)) (by simp [z, p0]); simp only [one_mul] at P
  --> P : 0 < ∫ (x : P4), (h (CM x).1 * f (CM x).2) ^ 2
  obtain ⟨a, a0, N⟩ : ∃ a : ℝ, 0 < a ∧ ∫ r, (a*(h (CM r).1*f (CM r).2))^2 = 1 := ⟨_, inv_pos.2 (sqrt_pos.2 P), by simp only [mul_pow _⁻¹, integral_const_mul]; /-> ⊢ (√(∫ (x : P4), (h (CM x).1 * f (CM x).2) ^ 2))⁻¹ ^ 2 * ∫ (a : P4), (h (CM a).1 * f (CM a).2) ^ 2 = 1 -/ rw [inv_pow, sq_sqrt P.le, inv_mul_cancel₀ P.ne']⟩
  refine ⟨fun r => a*(h (CM r).1*f (CM r).2), ⟨(D a).comp CM.contDiff, ((C a).equiv CM).c, fun i j n e r => ?_, N⟩, ?_⟩
  --> i j : Fin 4;  n : i ≠ j;  e : ![0, 1, 1, 2] i = ![0, 1, 1, 2] j;  r : Fin 4 → Space
  --> ⊢ (fun r => a * (h (CM r).1 * f (CM r).2)) (r ∘ ⇑(Equiv.swap i j)) = if ![0, 1, 1, 2] i ∈ [1] then (fun r => a * (h (CM r).1 * f (CM r).2)) r else -(fun r => a * (h (CM r).1 * f (CM r).2)) r
  · have : Equiv.swap i j = Equiv.swap 1 2 ∧ ![0,1,1,2] i ∈ [1] := by revert i j; /-> n : Nice Φ  ⊢ ∀ (i j : Fin 4), i ≠ j → ![0, 1, 1, 2] i = ![0, 1, 1, 2] j → … -/ decide
    rw [this.1, if_pos this.2]; simp only [CMs]; /-> ⊢ a * (h (CM r).1 * f (((CM r).2.1.2, (CM r).2.1.1), (CM r).2.2)) = a * (h (CM r).1 * f (CM r).2) -/ rw [sy]
  --> ⊢ (particles.energy fun r => a * (h (CM r).1 * f (CM r).2)) < 966.1 * E
  obtain ⟨k, k0, e⟩ := enE
  --> k : ℝ;  k0 : 0 < k
  --> e : ∀ (E : ℝ) (F : Space × C3 → ℝ), Nice F → (particles.energy fun r => F (CM r)) = (966.1 * E * ∫ (r : P4), F (CM r) ^ 2) + k * ∫ (q : Space × C3), en E F q
  rw [e E _ (C a).nice, N, mul_one, add_lt_iff_neg_left]; refine mul_neg_of_pos_of_neg k0 ?_
  --> ⊢ ∫ (q : Space × C3), en E (fun q => a * (h q.1 * f q.2)) q < 0
  have pr {u : Space → ℝ} {v : C3 → ℝ} {x y} (i : HI u x) (j : HI v y) : HI (fun q : Space × C3 => u q.1*v q.2) (x*y) := ⟨i.i.mul_prod j.i, by rw [← i.e, ← j.e]; /-> u : Space → ℝ;  v : C3 → ℝ;  x y : ℝ;  i : HI u x;  j : HI v y  ⊢ ∫ (x : Space × C3), u x.1 * v x.2 = (∫ (x : Space), u x) * ∫ (x : C3), v x -/ exact integral_prod_mul u v⟩
  have df (q v : Space × C3) : fderiv ℝ (fun q : Space × C3 => a*(h q.1*f q.2)) q v = a*(h q.1*fderiv ℝ f q.2 v.2+f q.2*fderiv ℝ h q.1 v.1) :=
    congrArg (· v) ((((ch.nice.has q.1).comp q hasFDerivAt_fst).fun_mul ((c.nice.has q.2).comp q hasFDerivAt_snd)).const_mul a).fderiv
  rw [(hi _ (enI E (C a).nice)).eq ((((pr ch.nice.T (hi _ c.nice.f0.sq.int)).mul eM).add (pr (hi _ ch.nice.f0.sq.int) (c.nice.Q dv 1 (VcS E)))).mul (a^2)) fun q => by
    --> q : Space × C3
    --> ⊢ … = a ^ 2 * (eM * (‖gr h q.1‖ ^ 2 * f q.2 ^ 2) + h q.1 ^ 2 * (1 * ∑ i, (fderiv ℝ f q.2) (dv i) ^ 2 + Vc E q.2 * f q.2 ^ 2))
    simp only [en, df, map_zero, mul_zero, add_zero, zero_add, mul_pow, ← mul_sum, EuclideanSpace.real_norm_sq_eq, gr]; /-> ⊢ eM * (a ^ 2 * (f q.2 ^ 2 * ∑ i, (fderiv ℝ h q.1) (bv i) ^ 2)) + (1 * (a ^ 2 * (h q.1 ^ 2 * ∑ i, (fderiv ℝ f q.2) (dv i) ^ 2)) + Vc E q.2 * (a ^ 2 * (h q.1 ^ 2 * f q.2 ^ 2))) = a ^ 2 * (eM * ((∑ x, (fderiv ℝ h q.1) (bv x) ^ 2) * f q.2 ^ 2) + …) -/ ring]
  --> ⊢ a ^ 2 * (eM * (TT h * ∫ (x : C3), f x ^ 2) + (∫ (x : Space), h x ^ 2) * QQ dv 1 (Vc E) f) < 0
  exact mul_neg_of_pos_of_neg (by positivity) (by linarith)
end Z
end
end
section
open MeasureTheory Filter Topology Real
open scoped RealInnerProductSpace
noncomputable section
set_option maxHeartbeats 300000
namespace Z
open Numerics
open Finset (range mem_range sum_range_succ sum_range_zero sum_congr mul_sum sum_mul sum_add_distrib sum_sub_distrib sum_le_sum sum_nonneg sum_comm)
theorem final (H : Facts) : 966.1*gE 0 ≤ quantity ∧ quantity < 966.1*gE 1 := by
  obtain ⟨ψ, s, l⟩ := upperCM (PCN H one_lt_two) (PCS 1) (PCD 1 _) (trial1 H)
  --> ψ : (Fin 4 → Space) → ℝ;  s : particles.IsState ψ;  l : particles.energy ψ < 966.1 * gE 1
  obtain ⟨δ, d, T⟩ := trial0 H
  --> δ : ℝ;  d : 0 < δ
  --> T : ∀ (g : C3 → ℝ), Nice g → ∀ (b : ℝ), QQ dv (1 - tt) (Vc (rho / (1 - tt))) g + b ^ 2 * δ ≤ QQ dv 1 (Vc (gE 0)) fun p => 1 * g p + b * PC 0 p
  have b : ∀ e ∈ particles.energy '' {ψ | particles.IsState ψ}, 966.1*gE 0 ≤ e := by
    rintro _ ⟨ψ, s, rfl⟩
    --> s✝ : particles.IsState ψ✝;  l : particles.energy ψ✝ < 966.1 * gE 1;  s : ψ ∈ {ψ | particles.IsState ψ}
    --> ⊢ 966.1 * gE 0 ≤ particles.energy ψ
    exact lowerCM (fun f => haarW fun f c => templeC (GGP H) (fun f => gap H) (sub_pos.2 H.2.2.2.2.2.2.2.2.2.2.1.2.1) d (PCN H two_pos) (PCS 0) (PCR 0) T c.nice) s
  exact ⟨le_csInf ⟨_, ψ, s, rfl⟩ b, (csInf_le ⟨_, b⟩ ⟨ψ, s, rfl⟩).trans_lt l⟩
end Z
end
end
theorem main : Facts → Claim (-539.214709594) ∧ ¬Claim (-539.214193403) :=
  fun H => by
  --> ⊢ Claim (-539.214709594) ∧ ¬Claim (-539.214193403)
  have h := Z.final H
  --> h : 966.1 * Numerics.gE 0 ≤ quantity ∧ quantity < 966.1 * Numerics.gE 1
  have a := H.2.2.2.2.2.2.2.2.2.2.2.1.2.2
  --> a : -539.214709594 ≤ 966.1 * Numerics.gE 0 ∧ 966.1 * Numerics.gE 1 ≤ -539.214193403
  unfold Claim; constructor
  --> ⊢ -539.214709594 ≤ quantity
  · linarith [h.1, a.1]
  --> ⊢ ¬-539.214193403 ≤ quantity
  · intro c; /-> c : -539.214193403 ≤ quantity  ⊢ False -/ linarith [h.2, a.2]
```
